# AlBH₂O in a plasma: bounds proved in Lean

## Problem

I want rigorous lower and upper bounds on the ground-state energy of the molecule AlBH₂O (SMILES O[B]=[AlH]) in a plasma, in hartree. Between every two charges, 1/r becomes exp(−μr)/r, as in Debye's theory, with μ = 0.16 per bohr. Otherwise the Hamiltonian is the nonrelativistic Coulomb one, with fixed point nuclei, and the energy includes their repulsion. The Lean file below gives their positions in bohr.

## Result

The exact value is between -327.956082 and -321.047384. The bounds differ by 2.1% of the size of the lower one.

## The claim in Lean 4

```lean
import Mathlib

open MeasureTheory

abbrev Space := EuclideanSpace ℝ (Fin 3)

/-- `N` quantum particles: their masses, their potential energy, and a condition on their wave function. -/
structure Particles (N : ℕ) where
  mass : Fin N → ℝ
  potential : (Fin N → Space) → ℝ
  Allowed : ((Fin N → Space) → ℝ) → Prop

def Particles.IsState {N : ℕ} (S : Particles N) (ψ : (Fin N → Space) → ℝ) : Prop :=
  ContDiff ℝ (⊤ : ℕ∞) ψ ∧ HasCompactSupport ψ ∧ S.Allowed ψ ∧ ∫ x, ψ x ^ 2 = 1

noncomputable def kinetic {N : ℕ} (mass : Fin N → ℝ) (ψ : (Fin N → Space) → ℝ)
    (x : Fin N → Space) : ℝ :=
  ∑ i, ∑ k, fderiv ℝ ψ x (Pi.single i (EuclideanSpace.single k 1)) ^ 2 / (2 * mass i)

noncomputable def Particles.energy {N : ℕ} (S : Particles N) (ψ : (Fin N → Space) → ℝ) : ℝ :=
  ∫ x, (kinetic S.mass ψ x + S.potential x * ψ x ^ 2)

noncomputable def Particles.groundEnergy {N : ℕ} (S : Particles N) : ℝ :=
  sInf (S.energy '' {ψ | S.IsState ψ})

/-- The Pauli principle for electrons, of which the first `up` have spin up and the rest spin down. -/
def Pauli {N : ℕ} (up : ℕ) (ψ : (Fin N → Space) → ℝ) : Prop :=
  ∀ i j : Fin N, i ≠ j → (i.val < up ↔ j.val < up) → ∀ x, ψ (x ∘ Equiv.swap i j) = -ψ x

/-- The Coulomb energy of electrons at `x`, among nuclei given as (charge, position). -/
noncomputable def coulomb {N : ℕ} (nuclei : List (ℝ × Space)) (x : Fin N → Space) : ℝ :=
  ∑ i, ((∑ j ∈ Finset.Iio i, 1 / ‖x i - x j‖) - (nuclei.map fun n => n.1 / ‖x i - n.2‖).sum)

/-- The Coulomb repulsion of the nuclei, with each pair counted once. -/
noncomputable def nuclearRepulsion : List (ℝ × Space) → ℝ
  | [] => 0
  | n :: rest => (rest.map fun m => n.1 * m.1 / ‖n.2 - m.2‖).sum + nuclearRepulsion rest

/-- `N` electrons, `up` of them with spin up, among fixed nuclei. -/
noncomputable def molecule (N up : ℕ) (nuclei : List (ℝ × Space)) : Particles N where
  mass _ := 1
  potential x := coulomb nuclei x + nuclearRepulsion nuclei
  Allowed := Pauli up

/-- The same particles, with a further condition on their wave function. -/
def Particles.restrict {N : ℕ} (S : Particles N) (P : ((Fin N → Space) → ℝ) → Prop) : Particles N :=
  { S with Allowed := fun ψ => S.Allowed ψ ∧ P ψ }

/-- The same particles, with `V` added to their potential energy. -/
def Particles.perturb {N : ℕ} (S : Particles N) (V : (Fin N → Space) → ℝ) : Particles N :=
  { S with potential := fun x => S.potential x + V x }

/-- The energy levels, by the min-max principle. They are counted from 0, with multiplicity. -/
noncomputable def Particles.level {N : ℕ} (S : Particles N) (k : ℕ) : ℝ :=
  sInf {E | ∃ ψ : Fin (k + 1) → (Fin N → Space) → ℝ, ∀ c : Fin (k + 1) → ℝ, ∑ a, c a ^ 2 = 1 →
    S.IsState (∑ a, c a • ψ a) ∧ S.energy (∑ a, c a • ψ a) ≤ E}

noncomputable def mean {N : ℕ} (f ψ : (Fin N → Space) → ℝ) : ℝ :=
  ∫ x, f x * ψ x ^ 2

/-- The value of `A` in the ground state, or its least value if there are several: the lower limit of
`A ψ` as the energy of `ψ` tends to the lowest. -/
noncomputable def Particles.groundValue {N : ℕ} (S : Particles N) (A : ((Fin N → Space) → ℝ) → ℝ) : ℝ :=
  sSup {a | ∃ ε > 0, ∀ ψ, S.IsState ψ → S.energy ψ ≤ S.groundEnergy + ε → a ≤ A ψ}

/-- The repulsion of the nuclei, if two unit charges a distance `r` apart have the energy `v r`. -/
noncomputable def screenedRepulsion (v : ℝ → ℝ) : List (ℝ × Space) → ℝ
  | [] => 0
  | n :: rest => (rest.map fun m => n.1 * m.1 * v ‖n.2 - m.2‖).sum + screenedRepulsion v rest

/-- `molecule`, with `v r` in place of every `1 / r`. -/
noncomputable def screened (v : ℝ → ℝ) (N up : ℕ) (nuclei : List (ℝ × Space)) : Particles N where
  mass _ := 1
  potential x := screenedRepulsion v nuclei +
    ∑ i, ((∑ j ∈ Finset.Iio i, v ‖x i - x j‖) - (nuclei.map fun n => n.1 * v ‖x i - n.2‖).sum)
  Allowed := Pauli up

noncomputable def nuclei : List (ℝ × Space) :=
  [(8, !₂[0.179, -0.01, 3.606]), (5, !₂[0.05, -0.217, 1.123]), (13, !₂[-0.012, 0.238, -2.643]),
   (1, !₂[-1.415, 0.085, 4.515]), (1, !₂[-0.113, -2.019, -4.617])]

noncomputable def quantity : ℝ :=
  (screened (fun r => Real.exp (-0.16 * r) / r) 28 14 nuclei).groundEnergy

def Claim (bound : ℝ) : Prop :=
  bound ≤ quantity
```

## Numerical facts

These assertions were checked in ball arithmetic. The proof assumes them, as the proposition `Facts` about exact real numbers, with their definitions in the namespace `Numerics`. A body of `...` stands for an array in the certificate.

```python
# Left out here: 87 repetitive lines, which define qm_cell, qm_below_gaussian, qm_below_shell, qm_below_soft, qm_below_power, qm_below_poles, qm_gauss_derivative, qm_gauss_coefficient, qm_boys_down, qm_hermite_coulomb, qm_expansion, qm_product and more.

@table(80, 20)
def lamb(n: Nat, l: Nat) -> Real:
    return (4 * pi if l == 0 else 0) if n == 0 else (real(n - 1) * lamb(n - 2, l) + l * lamb(n - 1, l - 1)) / (real(n) + l + 1)

@table(20, 20)
def zc(l: Nat, i: Nat) -> Real:
    return ((real(1) if i == l else 0) - sum(lamb(l, m) * zc(m, i) for m in range(l))) / lamb(l, l)

@table(20)
def zone(l: Nat) -> Real:
    return sum(zc(l, i) for i in range(l + 1))

@table(20, 20, 20)
def Xi(a: Nat, b: Nat, c: Nat) -> Real:
    return sum(zc(a, i) * zc(b, j) * lamb(i + j, c) for i in range(a + 1) for j in range(b + 1))

@table(20, 2, 24, 24)
def planc(m: Nat, s: Nat, a: Nat, b: Nat) -> Real:
    return (real(1) if s + a + b == 0 else 0) if m == 0 else (0 if a == 0 else planc(m - 1, s, a - 1, b)) + (2 * real(s) - 1) * (0 if b == 0 else planc(m - 1, 1 - s, a, b - 1))

@table(20, 2, 20, 24, 24)
def rawc(m: Nat, s: Nat, j: Nat, a: Nat, b: Nat) -> Real:
    return prod(2 * real(i) + 1 for i in range(m)) * planc(m, s, a, b) if j == 0 else (2 * real(m) + 1) * rawc(m, s, j - 1, a, b) if j == 1 else ((2 * real(j) + 2 * real(m) - 1) * rawc(m, s, j - 1, a, b) - (real(j) + 2 * real(m) - 1) * ((0 if a < 2 else rawc(m, s, j - 2, a - 2, b)) + (0 if b < 2 else rawc(m, s, j - 2, a, b - 2)) + rawc(m, s, j - 2, a, b))) / j

def absm(l: Nat, k: Nat) -> Nat:
    return (k - l) + (l - k)

@table(20, 39, 3, 24, 24)
def hco(l: Nat, k: Nat, j: Nat, a: Nat, b: Nat) -> Real:
    return rawc(min(l, absm(l, k)), 0 if l <= k else 1, l - absm(l, k), a, b) if j == 0 else (0 if a < 2 else hco(l, k, j - 1, a - 2, b)) + (0 if b < 2 else hco(l, k, j - 1, a, b - 2)) + hco(l, k, j - 1, a, b)

@table(20, 39)
def hsc(l: Nat, k: Nat) -> Real:
    return sqrt((2 * real(l) + 1) * factorial(l - absm(l, k)) / ((real(4) if k == l else 2) * pi * factorial(l + absm(l, k))))

def nucZ(A: Nat) -> Real:
    return real(8) if A == 0 else real(5) if A == 1 else real(13) if A == 2 else real(1)

@table(5, 3)
def nucX(A: Nat, k: Nat) -> Real:
    return ((real(0.179) if k == 0 else real(-0.01) if k == 1 else real(3.606)) if A == 0 else
        (real(0.05) if k == 0 else real(-0.217) if k == 1 else real(1.123)) if A == 1 else
        (real(-0.012) if k == 0 else real(0.238) if k == 1 else real(-2.643)) if A == 2 else
        (real(-1.415) if k == 0 else real(0.085) if k == 1 else real(4.515)) if A == 3 else
        (real(-0.113) if k == 0 else real(-2.019) if k == 1 else real(-4.617)))

def siz(i: Nat) -> Nat: ...
def lex(e: Nat) -> Real: ...

@table(siz(0))
def ex(e: Nat) -> Real:
    return exp(lex(e))

def nL(A: Nat) -> Nat: ...
def npr(A: Nat, l: Nat) -> Nat: ...
def pe(A: Nat, l: Nat, p: Nat) -> Nat: ...
def pj(A: Nat, l: Nat, p: Nat) -> Nat: ...
def nk(A: Nat) -> Nat: ...
def xe(k: Nat) -> Nat: ...
def nn(A: Nat, L: Nat, k: Nat) -> Nat: ...
def nm(A: Nat, L: Nat) -> Nat: ...
def Xc(A: Nat, L: Nat, m: Nat, k: Nat, n: Nat) -> Real: ...

@table(130)
def dfac(n: Nat) -> Real:
    return prod(real(i) + 1 / 2 for i in range(n))

def gmo(n: Nat, a: Real) -> Real:
    return sqrt(pi / a) / 2 * dfac(n) / a ** n

def uw(i: Nat) -> Real: ...
def lw(i: Nat) -> Real: ...
def ue(i: Nat) -> Nat: ...
def par(i: Nat) -> Real: ...
nU = siz(18)

def yk(r: Real) -> Real:
    return exp(-0.16 * r) / r

def vlo(a: Real, r: Real) -> Real:
    return yk(a) * (1 - (0.16 + 1 / a) * (r - a))

def vhi(a: Real, b: Real, r: Real) -> Real:
    return yk(a) * (1 - (0.16 + 1 / a) * (r - a) + ((0.16 + 1 / a) * (b - a)) ** 2)

def glo(t: Real, a: Real, b: Real, r: Real) -> Real:
    return exp(-t * a ** 2) * (1 - 2 * t * a * (r - a) - t * (b - a) ** 2)

def ghi(t: Real, a: Real, b: Real, r: Real) -> Real:
    return exp(-t * a ** 2) * (1 - 2 * t * a * (r - a) + (2 * t * a * (b - a)) ** 2)

@table(50001)
def um(i: Nat) -> Real:
    return 0.00000001 * exp(i / 2000)

assert 0 <= par(0) and 0 <= par(1) and all(0 <= uw(i) and 0 <= lw(i) for i in range(nU))
assert yk(um(50000)) <= par(0) and all(vhi(um(i), um(i + 1), um(i + e)) <= sum(uw(k) * glo(ex(ue(k)), um(i), um(i + 1), um(i + e)) for k in range(nU)) + 0.00000001 / um(i + 1) ** 2 + par(0) for i in range(50000) for e in range(2))
assert sum(lw(k) for k in range(nU)) <= yk(um(0)) and sum(lw(k) * exp(-ex(ue(k)) * um(50000) ** 2) for k in range(nU)) <= par(1) and all(
    sum(lw(k) * ghi(ex(ue(k)), um(i), um(i + 1), um(i + e)) for k in range(nU)) <= vlo(um(i), um(i + e)) + par(1) for i in range(50000) for e in range(2))

def Dt(k: Nat, n: Nat, a: Real, s: Real) -> Real:
    return s ** n if k == 0 else (0 if n == 0 else n * Dt(k - 1, n - 1, a, s)) + a * Dt(k - 1, n, a, s)

def tlow(c: Real, n: Nat, a: Real, s: Real, t: Real, k: Nat) -> Real:
    return (c * Dt(k, n, -a, s) if k < 4 else -(abs(c) * Dt(4, n, a, t))) * exp(-a * s)

def zd(A: Nat, z: Nat) -> Real:
    return max(0, max(0 if z == 0 else z / 100 - 6.0005 - nucX(A, 2), 0 if z == 1299 else nucX(A, 2) - (z / 100 - 5.9905)))

Enuc = show(sum(nucZ(a) * nucZ(b) * yk(sqrt((nucX(a, 0) - nucX(b, 0)) ** 2 + (nucX(a, 1) - nucX(b, 1)) ** 2 + (nucX(a, 2) - nucX(b, 2)) ** 2)) for b in range(5) for a in range(b)))

def offX(c: Nat, k: Nat) -> Real: ...
def se(s: Nat) -> Nat: ...
def sk(s: Nat) -> Nat: ...
def sp(s: Nat) -> Nat: ...
def ge(k: Nat) -> Nat: ...
def ve(v: Nat) -> Nat: ...
def vp(v: Nat) -> Nat: ...
def vd(v: Nat) -> Real: ...
def vet(v: Nat) -> Real: ...
def hv(h: Nat) -> Nat: ...
def hx(h: Nat) -> Real: ...
def mon(m: Nat, k: Nat) -> Nat: ...
def tro(i: Nat, k: Nat) -> Nat: ...
def dg(w: Nat, s: Nat, t: Nat) -> Nat: ...
nV = siz(9)
nVT = siz(10)
nHa = siz(11)

@table(siz(12), 3)
def cx(c: Nat, k: Nat) -> Real:
    return nucX(c, k) if c < 5 else offX(c, k)

@table(siz(12), siz(12), 3)
def cd(c: Nat, d: Nat, k: Nat) -> Real:
    return cx(c, k) - cx(d, k)

@table(siz(12), siz(12))
def cd2(c: Nat, d: Nat) -> Real:
    return cd(c, d, 0) ** 2 + cd(c, d, 1) ** 2 + cd(c, d, 2) ** 2

@table(siz(13))
def sx(s: Nat) -> Real:
    return ex(se(s)) if sk(s) == 0 else max(0.000001, ex(se(s)) * (2 * ex(ge(sk(s) - 1))) / (2 * ex(ge(sk(s) - 1)) - ex(se(s))))

@table(nVT)
def vc(v: Nat) -> Real:
    return sum(hx(h) if hv(h) == v else 0 for h in range(nHa)) + vd(v)

@table(nVT + 1)
def ux(u: Nat) -> Real:
    return 0 if u == 0 else ex(ve(u - 1))

def gpp(s: Nat, t: Nat, u: Nat, v: Nat) -> Real:
    return sx(s) + sx(t) + ux(u) + ux(v)

def gdd(s: Nat, t: Nat, u: Nat, v: Nat, k: Nat, p: Real) -> Real:
    return (sx(t) * cd(sp(t), sp(s), k) + ux(u) * cd(vp(u - 1), sp(s), k) + ux(v) * cd(vp(v - 1), sp(s), k)) / p

def gee(s: Nat, t: Nat, u: Nat, v: Nat, p: Real) -> Real:
    return exp(p * (gdd(s, t, u, v, 0, p) ** 2 + gdd(s, t, u, v, 1, p) ** 2 + gdd(s, t, u, v, 2, p) ** 2) - sx(t) * cd2(sp(t), sp(s)) - ux(u) * cd2(vp(u - 1), sp(s)) - ux(v) * cd2(vp(v - 1), sp(s)))

def geo(s: Nat, t: Nat, u: Nat, v: Nat, k: Nat) -> Real:
    p = gpp(s, t, u, v)
    return gdd(s, t, u, v, k, p) if k < 3 else 0.5 / p if k == 3 else gee(s, t, u, v, p) * sqrt(pi / p) ** 3

def mrec(k: Nat, i: Real, x: Real, y: Real, d: Real, h: Real) -> Real:
    return d * y + i * x if k == 0 else mrec(k - 1, i + h, y, d * y + i * x, d, h)

def mm(z: Real, n: Nat, d: Real, h: Real) -> Real:
    return z if n == 0 else z * d if n == 1 else mrec(n - 2, h, z, z * d, d, h)

def gterm(s: Nat, t: Nat, u: Nat, v: Nat, a: Nat, b: Nat, c: Nat) -> Real:
    h = geo(s, t, u, v, 3)
    return mm(mm(mm(geo(s, t, u, v, 4), a, geo(s, t, u, v, 0), h), b, geo(s, t, u, v, 1), h), c, geo(s, t, u, v, 2), h)

@table(siz(14), siz(15), nVT, 5)
def geo1(s: Nat, t: Nat, v: Nat, k: Nat) -> Real:
    return geo(s, t, v + 1, 0, k)

@table(siz(15) * (siz(15) + 1) // 2, nV * (nV + 1) // 2, 5)
def geo2(i: Nat, j: Nat, k: Nat) -> Real:
    return geo(tro(i, 0), tro(i, 1), tro(j, 0) + 1, tro(j, 1) + 1, k)

def gterm1(s: Nat, t: Nat, v: Nat, a: Nat, b: Nat, c: Nat) -> Real:
    return mm(mm(mm(geo1(s, t, v, 4), a, geo1(s, t, v, 0), geo1(s, t, v, 3)), b, geo1(s, t, v, 1), geo1(s, t, v, 3)), c, geo1(s, t, v, 2), geo1(s, t, v, 3))

def gterm2(s: Nat, t: Nat, u: Nat, v: Nat, a: Nat, b: Nat, c: Nat) -> Real:
    i = s * (s + 1) // 2 + t
    j = u * (u + 1) // 2 + v
    return mm(mm(mm(geo2(i, j, 4), a, geo2(i, j, 0), geo2(i, j, 3)), b, geo2(i, j, 1), geo2(i, j, 3)), c, geo2(i, j, 2), geo2(i, j, 3)) if (
        tro(i, 0) == s and tro(i, 1) == t and tro(j, 0) == u and tro(j, 1) == v) else gterm(s, t, u + 1, v + 1, a, b, c)

@table(nVT)
def vc0(v: Nat) -> Real:
    return vc(v) if v < nV else (1 + vet(v)) * vc(v)

def Mom0(w: Nat, s: Nat, t: Nat, a: Nat, b: Nat, c: Nat) -> Real:
    return gterm(s, t, 0, 0, a, b, c) if w == 0 else sum(vc(v) * gterm1(s, t, v, a, b, c) for v in range(nV)) if w == 1 else sum(
        vc0(v) * gterm1(s, t, v, a, b, c) for v in range(nVT)) if w == 2 else sum(
        vc(u) * (vc(u) * gterm2(s, t, u, u, a, b, c) + 2 * sum(vc(v) * gterm2(s, t, u, v, a, b, c) for v in range(u))) for u in range(nV))

@table(siz(14), siz(14), siz(16))
def MomA(s: Nat, t: Nat, m: Nat) -> Real:
    return Mom0(0, s, t, mon(m, 0), mon(m, 1), mon(m, 2)) if m < dg(0, s, t) else 0

@table(siz(14), siz(15), 3, siz(17))
def MomB(s: Nat, t: Nat, w: Nat, m: Nat) -> Real:
    return Mom0(w + 1, s, t, mon(m, 0), mon(m, 1), mon(m, 2)) if m < dg(w + 1, s, t) else 0

def midx(a: Nat, b: Nat, c: Nat) -> Nat:
    return (a + b + c) * (a + b + c + 1) * (a + b + c + 2) // 6 + (a + b) * (a + b + 1) // 2 + a

def Mom(w: Nat, s: Nat, t: Nat, a: Nat, b: Nat, c: Nat) -> Real:
    m = midx(a, b, c)
    return (MomA(s, t, m) if w == 0 else MomB(s, t, w - 1, m)) if m < dg(w, s, t) and mon(m, 0) == a and mon(m, 1) == b and mon(m, 2) == c else Mom0(w, s, t, a, b, c)

@table(siz(12), siz(12), 3, 10, 10)
def shT(c: Nat, d: Nat, k: Nat, i: Nat, n: Nat) -> Real:
    return choose(i, n) * cd(c, d, k) ** (i - n)

def Hc(w: Nat, s: Nat, a: Nat, b: Nat, c: Nat, t: Nat, l: Nat, k: Nat, j: Nat) -> Real:
    return hsc(l, k) * sum(0 if hco(l, k, j, x, y) == 0 else hco(l, k, j, x, y) * sum(shT(sp(s), sp(t), 0, x, n0) * sum(shT(sp(s), sp(t), 1, y, n1) * sum(
        shT(sp(s), sp(t), 2, l + 2 * j - x - y, n2) * Mom(w, s, t, a + n0, b + n1, c + n2) for n2 in range(l + 2 * j - x - y + 1)) for n1 in range(y + 1)) for n0 in range(x + 1))
        for x in range(l + 2 * j + 1) for y in range(l + 2 * j + 1 - x))

def Mat(w: Nat, s: Nat, l: Nat, k: Nat, j: Nat, t: Nat, l2: Nat, k2: Nat, j2: Nat) -> Real:
    return hsc(l, k) * sum(0 if hco(l, k, j, x, y) == 0 else hco(l, k, j, x, y) * Hc(w, s, x, y, l + 2 * j - x - y, t, l2, k2, j2) for x in range(l + 2 * j + 1) for y in range(l + 2 * j + 1 - x))

def uA(s: Nat) -> Nat: ...
def ula(s: Nat) -> Real: ...
def fsh(f: Nat) -> Nat: ...
def fnc(f: Nat) -> Nat: ...
def fco(f: Nat, c: Nat) -> Real: ...
def fpw(f: Nat, c: Nat, k: Nat) -> Nat: ...
def ao0(x: Nat) -> Nat: ...
def aon(x: Nat) -> Nat: ...
def psl(i: Nat, k: Nat) -> Nat: ...
def pL(i: Nat) -> Nat: ...
def spi(s: Nat, t: Nat) -> Nat: ...
def hof(i: Nat) -> Nat: ...
def hde(h: Nat, k: Nat) -> Nat: ...
def rb1(i: Nat) -> Nat: ...
def rb2(L: Nat, j: Nat) -> Nat: ...
def umo(m: Nat, k: Nat) -> Nat: ...
def utr(i: Nat, k: Nat) -> Nat: ...
def C0(i: Nat, x: Nat) -> Real: ...
def msk(i: Nat, j: Nat) -> Nat: ...
def Td(i: Nat, j: Nat, a: Nat, b: Nat) -> Real: ...
def usz(i: Nat) -> Nat: ...
NM = usz(0)
NF = usz(1)
NP = usz(2)

def tet(L: Nat) -> Nat:
    return (L + 1) * (L + 2) * (L + 3) // 6

def uix(a: Nat, b: Nat, c: Nat) -> Nat:
    return (a + b + c) * (a + b + c + 1) * (a + b + c + 2) // 6 + (a + b) * (a + b + 1) // 2 + a

def pix(x: Nat, y: Nat) -> Nat:
    return max(x, y) * (max(x, y) + 1) // 2 + min(x, y)

@table(usz(3))
def ua(s: Nat) -> Real:
    return exp(ula(s))

@table(NP)
def pa(i: Nat) -> Real:
    return ua(psl(i, 0)) + ua(psl(i, 1))

@table(NP, 3)
def pc(i: Nat, k: Nat) -> Real:
    return (ua(psl(i, 0)) * nucX(uA(psl(i, 0)), k) + ua(psl(i, 1)) * nucX(uA(psl(i, 1)), k)) / pa(i)

def pid(f: Nat, g: Nat) -> Nat:
    return spi(fsh(f), fsh(g))

@table(84, 84)
def adm(m: Nat, n: Nat) -> Nat:
    return uix(umo(m, 0) + umo(n, 0), umo(m, 1) + umo(n, 1), umo(m, 2) + umo(n, 2))

@table(2 ** 21)
def rof(z: Nat) -> Nat:
    return rb1(z // NP) + rb2(pL(z // NP), z % NP) if z < NP * NP else usz(5)

def rfind(k: Nat, z: Nat, d: Nat, x: Nat) -> Nat:
    return z if k == 0 else rfind(k - 1, z + d if rof(z + d) <= x else z, d // 2, x)

assert 14 <= NM and all(ao0(x) + aon(x) <= NF for x in range(NM)) and all(utr(pix(x, y), 0) == x and utr(pix(x, y), 1) == y or utr(pix(x, y), 0) == y and utr(pix(x, y), 1) == x for x in range(NM) for y in range(NM))
assert all(pid(f, g) < NP and (psl(pid(f, g), 0) == fsh(f) and psl(pid(f, g), 1) == fsh(g) or psl(pid(f, g), 0) == fsh(g) and psl(pid(f, g), 1) == fsh(f)) and all(
    uix(t, u, v) < tet(pL(pid(f, g))) and umo(uix(t, u, v), 0) == t and umo(uix(t, u, v), 1) == u and umo(uix(t, u, v), 2) == v for c in range(fnc(f)) for d in range(fnc(g))
    for t in range(fpw(f, c, 0) + fpw(g, d, 0) + 1) for u in range(fpw(f, c, 1) + fpw(g, d, 1) + 1) for v in range(fpw(f, c, 2) + fpw(g, d, 2) + 1)) for f in range(NF) for g in range(NF))
assert all(hde(hof(i) + m, 0) == i and hde(hof(i) + m, 1) == m for i in range(NP) for m in range(tet(pL(i))))
assert all(all(rfind(21, 0, 1048576, rof(j + i * NP) + m) == j + i * NP for m in range(tet(pL(i) + pL(j)))) and all(adm(m, n) < tet(pL(i) + pL(j)) and all(
    umo(adm(m, n), k) == umo(m, k) + umo(n, k) for k in range(3)) for m in range(tet(pL(i))) for n in range(tet(pL(j)))) for i in range(NP) for j in range(NP))

def e1d(f: Nat, c: Nat, g: Nat, d: Nat, k: Nat, t: Nat) -> Real:
    return qm_product(ua(fsh(f)), nucX(uA(fsh(f)), k), fpw(f, c, k), ua(fsh(g)), nucX(uA(fsh(g)), k), fpw(g, d, k), t)

def o1d(f: Nat, c: Nat, g: Nat, d: Nat, k: Nat) -> Real:
    return qm_overlap(ua(fsh(f)), nucX(uA(fsh(f)), k), fpw(f, c, k), ua(fsh(g)), nucX(uA(fsh(g)), k), fpw(g, d, k))

def s1d(f: Nat, c: Nat, g: Nat, d: Nat, k: Nat) -> Real:
    return qm_slopes(ua(fsh(f)), nucX(uA(fsh(f)), k), fpw(f, c, k), ua(fsh(g)), nucX(uA(fsh(g)), k), fpw(g, d, k))

@table(NF, NF, 84)
def Ec(f: Nat, g: Nat, m: Nat) -> Real:
    return sum(fco(f, c) * fco(g, d) * (e1d(f, c, g, d, 0, t) * e1d(f, c, g, d, 1, u) * e1d(f, c, g, d, 2, v)) if uix(t, u, v) == m else 0 for c in range(fnc(f)) for d in range(fnc(g))
        for t in range(fpw(f, c, 0) + fpw(g, d, 0) + 1) for u in range(fpw(f, c, 1) + fpw(g, d, 1) + 1) for v in range(fpw(f, c, 2) + fpw(g, d, 2) + 1))

@table(NF, NF, 84)
def Es(f: Nat, g: Nat, m: Nat) -> Real:
    return Ec(f, g, m) * (-1) ** (umo(m, 0) + umo(m, 1) + umo(m, 2))

@table(NF, NF, 84)
def Ez(f: Nat, g: Nat, m: Nat) -> Nat:
    return sum(1 if uix(t, u, v) == m else 0 for c in range(fnc(f)) for d in range(fnc(g))
        for t in range(fpw(f, c, 0) + fpw(g, d, 0) + 1) for u in range(fpw(f, c, 1) + fpw(g, d, 1) + 1) for v in range(fpw(f, c, 2) + fpw(g, d, 2) + 1))

def hga(p: Real, m: Nat, x: Real, y: Real, z: Real) -> Real:
    return qm_gauss_derivative(umo(m, 0), p, x) * qm_gauss_derivative(umo(m, 1), p, y) * qm_gauss_derivative(umo(m, 2), p, z) * exp(-p * (x ** 2 + y ** 2 + z ** 2))

@table(NP, 84)
def VH(i: Nat, m: Nat) -> Real:
    return sum(-0.999997 * nucZ(A) * lw(k) * (sqrt(pi / (pa(i) + ex(ue(k)))) ** 3 * hga(pa(i) * ex(ue(k)) / (pa(i) + ex(ue(k))), m, pc(i, 0) - nucX(A, 0), pc(i, 1) - nucX(A, 1), pc(i, 2) - nucX(A, 2)))
        for A in range(5) for k in range(nU)) if m < tet(pL(i)) else 0

@table(NM, NM)
def aS(x: Nat, y: Nat) -> Real:
    return sum(fco(ao0(x) + p, c) * fco(ao0(y) + q, d) * (o1d(ao0(x) + p, c, ao0(y) + q, d, 0) * o1d(ao0(x) + p, c, ao0(y) + q, d, 1) * o1d(ao0(x) + p, c, ao0(y) + q, d, 2))
        for p in range(aon(x)) for q in range(aon(y)) for c in range(fnc(ao0(x) + p)) for d in range(fnc(ao0(y) + q)))

def kin(f: Nat, c: Nat, g: Nat, d: Nat) -> Real:
    return s1d(f, c, g, d, 0) * o1d(f, c, g, d, 1) * o1d(f, c, g, d, 2) + o1d(f, c, g, d, 0) * s1d(f, c, g, d, 1) * o1d(f, c, g, d, 2) + o1d(f, c, g, d, 0) * o1d(f, c, g, d, 1) * s1d(f, c, g, d, 2)

@table(NM, NM)
def aH(x: Nat, y: Nat) -> Real:
    return 1 / 2 * sum(fco(ao0(x) + p, c) * fco(ao0(y) + q, d) * kin(ao0(x) + p, c, ao0(y) + q, d) for p in range(aon(x)) for q in range(aon(y)) for c in range(fnc(ao0(x) + p)) for d in range(fnc(ao0(y) + q))) + sum(
        Ec(ao0(x) + p, ao0(y) + q, m) * VH(pid(ao0(x) + p, ao0(y) + q), m) for p in range(aon(x)) for q in range(aon(y)) for m in range(tet(pL(pid(ao0(x) + p, ao0(y) + q)))))

@table(NM, NM)
def mS(i: Nat, j: Nat) -> Real:
    return sum(C0(j, p) * sum(aS(p, q) * C0(i, q) for q in range(NM)) for p in range(NM))

@table(NM, NM)
def gW(i: Nat, j: Nat) -> Real:
    return mS(i, j) - sum(gW(k, j) * gW(k, i) / gW(k, k) for k in range(i))

@table(NM, NM)
def CM(i: Nat, p: Nat) -> Real:
    return (C0(i, p) - sum(gW(k, i) / sqrt(gW(k, k)) * CM(k, p) for k in range(i))) / sqrt(gW(i, i))

assert all(0 < gW(i, i) for i in range(NM))

def fnk(c: Real, p: Real, a: Real, n: Nat, d: Real) -> Real:
    b = p * a / (p + a)
    return c * sqrt(pi / (p + a)) ** 3 * (-2 * b) ** n * exp(-b * d)

def Fn0(i: Nat, j: Nat, n: Nat) -> Real:
    p = pa(i) * pa(j) / (pa(i) + pa(j))
    d = (pc(i, 0) - pc(j, 0)) ** 2 + (pc(i, 1) - pc(j, 1)) ** 2 + (pc(i, 2) - pc(j, 2)) ** 2
    return 0.999997 * sqrt(pi / (pa(i) + pa(j))) ** 3 * sum(fnk(uw(k), p, ex(ue(k)), n, d) for k in range(nU))

@table(NP, NP, 13)
def FnT(i: Nat, j: Nat, n: Nat) -> Real:
    return Fn0(i, j, n) if j <= i and n <= pL(i) + pL(j) else 0

def Fn(i: Nat, j: Nat, n: Nat) -> Real:
    return FnT(i, j, n) if j <= i and n <= pL(i) + pL(j) else FnT(j, i, n) if i <= j and n <= pL(j) + pL(i) else Fn0(i, j, n)

def Rz(v: Nat, n: Nat, z: Nat) -> Real:
    return Fn(z // NP, z % NP, n) if v == 0 else (pc(z // NP, 2) - pc(z % NP, 2)) * Rz(v - 1, n + 1, z) + (0 if v == 1 else (v - 1) * Rz(v - 2, n + 1, z))

def Ry(u: Nat, v: Nat, n: Nat, z: Nat) -> Real:
    return Rz(v, n, z) if u == 0 else (pc(z // NP, 1) - pc(z % NP, 1)) * Ry(u - 1, v, n + 1, z) + (0 if u == 1 else (u - 1) * Ry(u - 2, v, n + 1, z))

def Rx(t: Nat, u: Nat, v: Nat, n: Nat, z: Nat) -> Real:
    return Ry(u, v, n, z) if t == 0 else (pc(z // NP, 0) - pc(z % NP, 0)) * Rx(t - 1, u, v, n + 1, z) + (0 if t == 1 else (t - 1) * Rx(t - 2, u, v, n + 1, z))

def TT0(i: Nat, j: Nat, a: Nat, b: Nat) -> Real:
    return 0 if 14 <= i or 14 <= j or a < 14 or b < 14 or msk(i, j) + msk(j, i) == 0 else Td(i, j, a, b) + Td(j, i, b, a)

@table(14, 14)
def mk(i: Nat, j: Nat) -> Nat:
    return msk(i, j) + msk(j, i)

@table(14, 14, NM, NM)
def TT(i: Nat, j: Nat, a: Nat, b: Nat) -> Real:
    return TT0(i, j, a, b)

@table(14, 14, NM, NM)
def TU(i: Nat, j: Nat, a: Nat, b: Nat) -> Real:
    return 2 * TT(i, j, a, b) - TT(i, j, b, a)

unrm = show(1 + sum(TT(i, j, a, b) * TU(i, j, a, b) for i in range(14) for j in range(14) for a in range(NM) for b in range(NM)))

@table(NM, NM)
def dd(p: Nat, q: Nat) -> Real:
    return sum(TT(i, j, p, b) * TU(i, j, q, b) for i in range(14) for j in range(14) for b in range(NM)) - (
        sum(TT(q, j, a, b) * TU(p, j, a, b) for j in range(14) for a in range(NM) for b in range(NM)) if p < 14 and q < 14 else 0)

uE1 = show(sum(2 * sum(CM(p, x) * aH(x, y) * CM(q, y) for x in range(NM) for y in range(NM)) * (unrm * ((real(1) if p == q else 0) if p < 14 and q < 14 else 0) + dd(p, q)) for p in range(NM) for q in range(NM)))

def w4(x: Nat, y: Nat, z: Nat, w: Nat) -> Real:
    return 4 / (1 + (real(1) if y == x else 0) + (real(1) if z == x else 0) + (real(1) if w == x else 0))

def apl(n: Nat, k: Nat) -> Nat: ...
assert all(apl(n, 0) < 14 and apl(n, 1) < 14 for n in range(usz(6))) and all(mk(i, j) == 0 or sum(1 if apl(n, 0) == i and apl(n, 1) == j else 0 for n in range(usz(6))) == 1 for i in range(14) for j in range(14))

# The plain functions below are never run. uE2s repeats them as inner tables, so that their memory is freed.
def uR(x: Nat) -> Real:
    z = rfind(21, 0, 1048576, x)
    return Rx(umo(x - rof(z), 0), umo(x - rof(z), 1), umo(x - rof(z), 2), 0, z)

def uK(f: Nat, g: Nat, o: Nat, m: Nat) -> Real:
    return sum(0 if Ez(f, g, n) == 0 else Es(f, g, n) * uR(o + adm(m, n)) for n in range(tet(pL(pid(f, g)))))

def uT(h: Nat, k: Nat) -> Real:
    return sum(uK(ao0(utr(k, 0)) + p, ao0(utr(k, 1)) + q, rof(pid(ao0(utr(k, 0)) + p, ao0(utr(k, 1)) + q) + hde(h, 0) * NP), hde(h, 1)) for p in range(aon(utr(k, 0))) for q in range(aon(utr(k, 1))))

def uB(f: Nat, g: Nat, k: Nat) -> Real:
    o = hof(pid(f, g))
    return sum(0 if Ez(f, g, m) == 0 else Ec(f, g, m) * uT(o + m, k) for m in range(tet(pL(pid(f, g)))))

def uG(b: Nat, k: Nat) -> Real:
    return sum(uB(ao0(utr(b, 0)) + p, ao0(utr(b, 1)) + q, k) for p in range(aon(utr(b, 0))) for q in range(aon(utr(b, 1))))

def uQ(b: Nat, j: Nat, w: Nat) -> Real:
    return sum(CM(j, z) * uG(b, pix(z, w)) for z in range(NM))

def uJ1(b: Nat, i: Nat, j: Nat) -> Real:
    return sum(CM(j, w) * uQ(b, i, w) for w in range(NM))

def uJ2(i: Nat, j: Nat, x: Nat, b: Nat) -> Real:
    return sum(CM(b, y) * uJ1(pix(x, y), i, j) for y in range(NM))

def uJ(i: Nat, j: Nat, a: Nat, b: Nat) -> Real:
    return sum(CM(a, x) * uJ2(i, j, x, b) for x in range(NM))

def uX1(x: Nat, j: Nat, w: Nat, i: Nat) -> Real:
    return sum(CM(i, y) * uQ(pix(x, y), j, w) for y in range(NM))

def uX2(i: Nat, j: Nat, x: Nat, b: Nat) -> Real:
    return sum(CM(b, w) * uX1(x, j, w, i) for w in range(NM))

def uX(i: Nat, j: Nat, a: Nat, b: Nat) -> Real:
    return sum(CM(a, x) * uX2(i, j, x, b) for x in range(NM))

def uA1(i: Nat, j: Nat, z: Nat, a: Nat) -> Real:
    return sum(CM(b, z) * TT(i, j, a, b) for b in range(NM))

def uTA(x: Nat, z: Nat, i: Nat, j: Nat) -> Real:
    return sum(CM(a, x) * uA1(i, j, z, a) for a in range(NM))

def uUA(x: Nat, z: Nat, i: Nat, j: Nat) -> Real:
    return 2 * uTA(x, z, i, j) - uTA(x, z, j, i)

def uLad(x: Nat, y: Nat, z: Nat, w: Nat) -> Real:
    return sum(uTA(x, z, apl(n, 0), apl(n, 1)) * uUA(y, w, apl(n, 0), apl(n, 1)) for n in range(usz(6)))

def uL2(x: Nat, y: Nat) -> Real:
    return sum(w4(x, y, z, w) * (uLad(x, y, z, w) * uG(pix(x, y), pix(z, w))) if y <= x and z <= x and w <= x else 0 for z in range(NM) for w in range(NM))

def uRing(i: Nat, j: Nat) -> Real:
    return sum(2 * sum(0 if mk(i, k) * mk(j, k) == 0 else sum(TU(i, k, a, c) * TU(j, k, b, c) for c in range(NM)) for k in range(14)) * uX(i, j, a, b) - 2 * sum(
        0 if mk(i, k) * mk(j, k) == 0 else sum(TT(i, k, a, c) * TU(j, k, b, c) + TT(k, i, a, c) * TU(k, j, b, c) for c in range(NM)) for k in range(14)) * uJ(j, i, a, b) for a in range(NM) for b in range(NM))

def uRi(i: Nat, j: Nat) -> Real:
    return 2 * uRing(i, j) if j < i else uRing(i, j) if j == i else 0

def uE2(o2: Nat) -> Real:
    return show(unrm * sum(2 * uJ(j, j, i, i) - uJ(j, i, i, j) for i in range(14) for j in range(14))) + sum(4 * dd(a, b) * uJ(i, i, a, b) - 2 * dd(b, a) * uX(i, i, a, b) for i in range(14) for a in range(NM) for b in range(NM)) + show(2 * sum(
        TU(i, j, a, b) * uX(i, j, a, b) for i in range(14) for j in range(14) for a in range(NM) for b in range(NM))) + show(sum(uL2(x, y) for x in range(NM) for y in range(NM))) + show(sum(
        (0 if mk(p, r) * mk(q, s) == 0 else sum(TT(p, r, a, b) * TU(q, s, a, b) for a in range(NM) for b in range(NM))) * uJ(r, s, p, q) for p in range(14) for q in range(14) for r in range(14) for s in range(14))) + show(sum(uRi(i, j) for i in range(14) for j in range(14)))

def uE2s(o2: Nat) -> Real:
    @table(usz(5))
    def uRs(x: Nat) -> Real:
        z = rfind(21, 0, 1048576, x)
        return Rx(umo(x - rof(z), 0), umo(x - rof(z), 1), umo(x - rof(z), 2), 0, z)
    def uKs(f: Nat, g: Nat, o: Nat, m: Nat) -> Real:
        return sum(0 if Ez(f, g, n) == 0 else Es(f, g, n) * uRs(o + adm(m, n)) for n in range(tet(pL(pid(f, g)))))
    @table(usz(4), NM * (NM + 1) // 2)
    def uTs(h: Nat, k: Nat) -> Real:
        return sum(uKs(ao0(utr(k, 0)) + p, ao0(utr(k, 1)) + q, rof(pid(ao0(utr(k, 0)) + p, ao0(utr(k, 1)) + q) + hde(h, 0) * NP), hde(h, 1)) for p in range(aon(utr(k, 0))) for q in range(aon(utr(k, 1))))
    def uBs(f: Nat, g: Nat, k: Nat) -> Real:
        o = hof(pid(f, g))
        return sum(0 if Ez(f, g, m) == 0 else Ec(f, g, m) * uTs(o + m, k) for m in range(tet(pL(pid(f, g)))))
    @table(NM * (NM + 1) // 2, NM * (NM + 1) // 2)
    def uGs(b: Nat, k: Nat) -> Real:
        return sum(uBs(ao0(utr(b, 0)) + p, ao0(utr(b, 1)) + q, k) for p in range(aon(utr(b, 0))) for q in range(aon(utr(b, 1))))
    @table(NM * (NM + 1) // 2, 14, NM)
    def uQs(b: Nat, j: Nat, w: Nat) -> Real:
        return sum(CM(j, z) * uGs(b, pix(z, w)) for z in range(NM))
    @table(NM * (NM + 1) // 2, 14, 14)
    def uJ1s(b: Nat, i: Nat, j: Nat) -> Real:
        return sum(CM(j, w) * uQs(b, i, w) for w in range(NM))
    @table(14, 14, NM, NM)
    def uJ2s(i: Nat, j: Nat, x: Nat, b: Nat) -> Real:
        return sum(CM(b, y) * uJ1s(pix(x, y), i, j) for y in range(NM))
    @table(14, 14, NM, NM)
    def uJs(i: Nat, j: Nat, a: Nat, b: Nat) -> Real:
        return sum(CM(a, x) * uJ2s(i, j, x, b) for x in range(NM))
    @table(NM, 14, NM, 14)
    def uX1s(x: Nat, j: Nat, w: Nat, i: Nat) -> Real:
        return sum(CM(i, y) * uQs(pix(x, y), j, w) for y in range(NM))
    @table(14, 14, NM, NM)
    def uX2s(i: Nat, j: Nat, x: Nat, b: Nat) -> Real:
        return sum(CM(b, w) * uX1s(x, j, w, i) for w in range(NM))
    @table(14, 14, NM, NM)
    def uXs(i: Nat, j: Nat, a: Nat, b: Nat) -> Real:
        return sum(CM(a, x) * uX2s(i, j, x, b) for x in range(NM))
    @table(14, 14, NM, NM)
    def uA1s(i: Nat, j: Nat, z: Nat, a: Nat) -> Real:
        return sum(CM(b, z) * TT(i, j, a, b) for b in range(NM))
    @table(NM, NM, 14, 14)
    def uTAs(x: Nat, z: Nat, i: Nat, j: Nat) -> Real:
        return sum(CM(a, x) * uA1s(i, j, z, a) for a in range(NM))
    @table(NM, NM, 14, 14)
    def uUAs(x: Nat, z: Nat, i: Nat, j: Nat) -> Real:
        return 2 * uTAs(x, z, i, j) - uTAs(x, z, j, i)
    def uLads(x: Nat, y: Nat, z: Nat, w: Nat) -> Real:
        return sum(uTAs(x, z, apl(n, 0), apl(n, 1)) * uUAs(y, w, apl(n, 0), apl(n, 1)) for n in range(usz(6)))
    @table(NM, NM)
    def uL2s(x: Nat, y: Nat) -> Real:
        return sum(w4(x, y, z, w) * (uLads(x, y, z, w) * uGs(pix(x, y), pix(z, w))) if y <= x and z <= x and w <= x else 0 for z in range(NM) for w in range(NM))
    def uRings(i: Nat, j: Nat) -> Real:
        return sum(2 * sum(0 if mk(i, k) * mk(j, k) == 0 else sum(TU(i, k, a, c) * TU(j, k, b, c) for c in range(NM)) for k in range(14)) * uXs(i, j, a, b) - 2 * sum(
            0 if mk(i, k) * mk(j, k) == 0 else sum(TT(i, k, a, c) * TU(j, k, b, c) + TT(k, i, a, c) * TU(k, j, b, c) for c in range(NM)) for k in range(14)) * uJs(j, i, a, b) for a in range(NM) for b in range(NM))
    @table(14, 14)
    def uRis(i: Nat, j: Nat) -> Real:
        return 2 * uRings(i, j) if j < i else uRings(i, j) if j == i else 0
    return show(unrm * sum(2 * uJs(j, j, i, i) - uJs(j, i, i, j) for i in range(14) for j in range(14))) + sum(4 * dd(a, b) * uJs(i, i, a, b) - 2 * dd(b, a) * uXs(i, i, a, b) for i in range(14) for a in range(NM) for b in range(NM)) + show(2 * sum(
        TU(i, j, a, b) * uXs(i, j, a, b) for i in range(14) for j in range(14) for a in range(NM) for b in range(NM))) + show(sum(uL2s(x, y) for x in range(NM) for y in range(NM))) + show(sum(
        (0 if mk(p, r) * mk(q, s) == 0 else sum(TT(p, r, a, b) * TU(q, s, a, b) for a in range(NM) for b in range(NM))) * uJs(r, s, p, q) for p in range(14) for q in range(14) for r in range(14) for s in range(14))) + show(sum(uRis(i, j) for i in range(14) for j in range(14)))

Eup = show(Enuc + 378 * par(0) + 784 * par(1) + (uE1 + uE2s(0)) / (0.999997 * unrm))
assert 0 < unrm

def ns(A: Nat) -> Nat: ...
def nw(A: Nat) -> Nat: ...
def ol(A: Nat, w: Nat) -> Nat: ...
def oc(A: Nat, w: Nat, p: Nat) -> Real: ...
def nd(A: Nat, L: Nat) -> Nat: ...
def qi(A: Nat, L: Nat, s: Nat, q: Nat) -> Nat: ...
def bb(A: Nat, L: Nat, m: Nat, q: Nat) -> Real: ...
def pp(A: Nat, L: Nat, m: Nat) -> Real: ...
def th(A: Nat, L: Nat, m: Nat) -> Real: ...
def nJ(A: Nat) -> Nat: ...
def nJ0(A: Nat) -> Nat: ...
def fr(A: Nat, j: Nat, w: Nat) -> Real: ...
def fit(A: Nat, w: Nat, p: Nat) -> Real: ...
def eps(A: Nat, w: Nat) -> Real: ...
def mr(A: Nat, w: Nat, k: Nat) -> Nat: ...

assert all(ol(A, w) < nL(A) and 0 < eps(A, w) and all(pe(A, ol(A, w), p) < siz(1) and pj(A, ol(A, w), p) < mr(A, w, 0) for p in range(npr(A, ol(A, w)))) for A in range(5) for w in range(nw(A)))

def tri(a: Nat, b: Nat, c: Nat) -> Nat:
    return 1 if a <= b + c and b <= a + c and c <= a + b and (a + b + c) % 2 == 0 else 0

assert all(qi(A, L, s, q) < nw(A) and tri(L, ol(A, qi(A, L, 1 - s, q)), ol(A, qi(A, L, s, q))) == 1 and all(
    (L + ol(A, qi(A, L, 1 - s, q)) - ol(A, qi(A, L, s, q))) // 2 + pj(A, ol(A, qi(A, L, 1 - s, q)), p) + n < mr(A, qi(A, L, s, q), k + 1)
    for p in range(npr(A, ol(A, qi(A, L, 1 - s, q)))) for k in range(nk(A)) for n in range(nn(A, L, k)))
    for A in range(5) for L in range(nL(A)) for s in range(2) for q in range(nd(A, L)))
assert all(th(A, L, m) ** 2 <= pp(A, L, m) * (1 - pp(A, L, m)) for A in range(5) for L in range(nL(A)) for m in range(nm(A, L)))
assert all(w < ns(A) or tri(L, ol(A, v), ol(A, w)) == 0 or sum(1 if qi(A, L, 0, q) == v and qi(A, L, 1, q) == w else 0 for q in range(nd(A, L))) == 1
    for A in range(5) for L in range(nL(A)) for v in range(ns(A)) for w in range(nw(A)))

def fa(A: Nat, j: Nat, w: Nat) -> Real:
    return fr(A, j, w) if w < ns(A) else 0

def fb(A: Nat, j: Nat, w: Nat) -> Real:
    return 0 if w < ns(A) else fr(A, j, w)

@table(5, 20, siz(4), siz(5))
def fv(A: Nat, L: Nat, q: Nat, j: Nat) -> Real:
    return fa(A, j, qi(A, L, 0, q)) * fb(A, j, qi(A, L, 1, q))

assert all(psd(nd(A, L), lambda a, b: sum(fv(A, L, a, j) * fv(A, L, b, j) for j in range(nJ(A))) - sum(bb(A, L, m, a) * bb(A, L, m, b) for m in range(nm(A, L)))) for A in range(5) for L in range(nL(A)))

@table(5, 20, siz(3), siz(3))
def pS(A: Nat, l: Nat, p: Nat, q: Nat) -> Real:
    return gmo(l + 1 + (pj(A, l, p) + pj(A, l, q)), ex(pe(A, l, p)) + ex(pe(A, l, q)))

@table(5, siz(2), siz(2))
def oS(A: Nat, v: Nat, w: Nat) -> Real:
    return sum(oc(A, v, p) * sum(oc(A, w, q) * pS(A, ol(A, v), p, q) for q in range(npr(A, ol(A, v)))) for p in range(npr(A, ol(A, v)))) if ol(A, v) == ol(A, w) else 0

@table(5, siz(5))
def fna(A: Nat, j: Nat) -> Real:
    return sum(fa(A, j, v) * fa(A, j, w) * (zone(ol(A, v)) * oS(A, v, w)) if ol(A, v) == ol(A, w) else 0 for v in range(nw(A)) for w in range(nw(A)))

@table(5, siz(5))
def fnb(A: Nat, j: Nat) -> Real:
    return sum(fb(A, j, v) * fb(A, j, w) * (zone(ol(A, v)) * oS(A, v, w)) if ol(A, v) == ol(A, w) else 0 for v in range(nw(A)) for w in range(nw(A)))

def sg(s: Nat) -> Real:
    return 1 if s == 0 else -1

def cmt(A: Nat, L: Nat, s: Nat, a: Nat, b: Nat) -> Real:
    return sg(s) * sum(pp(A, L, m) * (bb(A, L, m, a) * bb(A, L, m, b)) for m in range(nm(A, L))) * (Xi(L, ol(A, qi(A, L, 1 - s, a)), ol(A, qi(A, L, s, a))) * oS(A, qi(A, L, 1 - s, a), qi(A, L, 1 - s, b)))

def Oc(A: Nat, v: Nat, w: Nat) -> Real:
    return sum(sum(cmt(A, L, s, a, b) if qi(A, L, s, b) == w else 0 for b in range(nd(A, L))) if qi(A, L, s, a) == v else 0 for L in range(nL(A)) for s in range(2) for a in range(nd(A, L)))

def Of(A: Nat, v: Nat, w: Nat) -> Real:
    return sum(-fna(A, j) * (fb(A, j, v) * fb(A, j, w)) if j < nJ0(A) else fnb(A, j) * (fa(A, j, v) * fa(A, j, w)) for j in range(nJ(A)))

@table(5, siz(2), siz(2))
def Ot(A: Nat, v: Nat, w: Nat) -> Real:
    return Of(A, v, w) - Oc(A, v, w) / 2 if ol(A, v) == ol(A, w) else 0

@table(5, 20, siz(4), siz(6), siz(7))
def Xh(A: Nat, L: Nat, q: Nat, k: Nat, n: Nat) -> Real:
    return sum(th(A, L, m) * bb(A, L, m, q) * Xc(A, L, m, k, n) for m in range(nm(A, L)))

@table(5, siz(2), 20, 2)
def cnt(A: Nat, w: Nat, L: Nat, s: Nat) -> Nat:
    return sum(1 if qi(A, L, s, q) == w else 0 for q in range(nd(A, L)))

def zin(A: Nat, L: Nat, q: Nat, v: Nat, sh: Nat, k: Nat, e: Nat, m: Nat) -> Real:
    return sum(oc(A, v, p) * sum(Xh(A, L, q, k, n) if sh + pj(A, ol(A, v), p) + n == m else 0 for n in range(nn(A, L, k))) if pe(A, ol(A, v), p) == e else 0 for p in range(npr(A, ol(A, v))))

def zco(A: Nat, w: Nat, k: Nat, e: Nat, m: Nat) -> Real:
    return sum((-fit(A, w, p) if pj(A, ol(A, w), p) == m else 0) if pe(A, ol(A, w), p) == e else 0 for p in range(npr(A, ol(A, w)))) if k == 0 else sum(
        0 if cnt(A, w, L, s) == 0 else sum(sg(s) * Xi(L, ol(A, qi(A, L, 1 - s, q)), ol(A, w)) * zin(A, L, q, qi(A, L, 1 - s, q), (L + ol(A, qi(A, L, 1 - s, q)) - ol(A, w)) // 2, k - 1, e, m)
        if qi(A, L, s, q) == w else 0 for q in range(nd(A, L))) for L in range(nL(A)) for s in range(2))

def qls(A: Nat, w: Nat, L: Nat, i: Nat) -> Nat: ...
def pls(A: Nat, l: Nat, e: Nat, i: Nat) -> Nat: ...
def plc(A: Nat, l: Nat, e: Nat) -> Nat: ...

assert all(all(qls(A, w, L, i) < nd(A, L) for i in range(cnt(A, w, L, s))) and all(qi(A, L, s, q) != w or sum(1 if qls(A, w, L, i) == q else 0 for i in range(cnt(A, w, L, s))) == 1 for q in range(nd(A, L)))
    for A in range(5) for w in range(nw(A)) for L in range(nL(A)) for s in range(2))
assert all(all(pls(A, l, e, i) < npr(A, l) for i in range(plc(A, l, e))) and all(pe(A, l, p) != e or sum(1 if pls(A, l, e, i) == p else 0 for i in range(plc(A, l, e))) == 1 for p in range(npr(A, l)))
    for A in range(5) for l in range(20) for e in range(siz(1)))

def zinP(A: Nat, L: Nat, q: Nat, v: Nat, sh: Nat, k: Nat, e: Nat, m: Nat, p: Nat) -> Real:
    return (oc(A, v, p) * Xh(A, L, q, k, m - (sh + pj(A, ol(A, v), p))) if sh + pj(A, ol(A, v), p) <= m and m - (sh + pj(A, ol(A, v), p)) < nn(A, L, k) else 0) if pe(A, ol(A, v), p) == e else 0

def zinF(A: Nat, L: Nat, q: Nat, v: Nat, sh: Nat, k: Nat, e: Nat, m: Nat) -> Real:
    return sum(zinP(A, L, q, v, sh, k, e, m, pls(A, ol(A, v), e, i)) for i in range(plc(A, ol(A, v), e))) if ol(A, v) < 20 else zin(A, L, q, v, sh, k, e, m)

def zcoQ(A: Nat, w: Nat, k: Nat, e: Nat, m: Nat, L: Nat, s: Nat, q: Nat) -> Real:
    return sg(s) * Xi(L, ol(A, qi(A, L, 1 - s, q)), ol(A, w)) * zinF(A, L, q, qi(A, L, 1 - s, q), (L + ol(A, qi(A, L, 1 - s, q)) - ol(A, w)) // 2, k - 1, e, m) if qi(A, L, s, q) == w else 0

def zcoF(A: Nat, w: Nat, k: Nat, e: Nat, m: Nat) -> Real:
    return sum(zcoQ(A, w, k, e, m, L, s, qls(A, w, L, i)) for L in range(nL(A)) for s in range(2) for i in range(cnt(A, w, L, s))) if k != 0 and e < siz(1) else zco(A, w, k, e, m)

def xt(k: Nat) -> Real:
    return 0 if k == 0 else ex(xe(k - 1))

@table(siz(6) + 1, siz(1), siz(6) + 1, siz(1), siz(8))
def gmT(k: Nat, e: Nat, k2: Nat, e2: Nat, n: Nat) -> Real:
    return gmo(n, (xt(k) + ex(e)) + (xt(k2) + ex(e2))) if k2 <= k else 0

@table(5, siz(2))
def res2(A: Nat, w: Nat) -> Real:
    lw1 = ol(A, w) + 1
    @table(nk(A) + 1, siz(1), 48)
    def c(k: Nat, e: Nat, m: Nat) -> Real:
        return zcoF(A, w, k, e, m) if m < mr(A, w, k) else 0
    @table(nk(A) + 1, siz(1))
    def z(k: Nat, e: Nat) -> Nat:
        return sum(0 if c(k, e, m) == 0 else 1 for m in range(mr(A, w, k)))
    def blk(k: Nat, k2: Nat) -> Real:
        return sum(0 if z(k, e) * z(k2, e2) == 0 else sum(c(k2, e2, m2) * sum(c(k, e, m) * gmT(k, e, k2, e2, lw1 + (m + m2)) for m in range(mr(A, w, k))) for m2 in range(mr(A, w, k2)))
            for e in range(siz(1)) for e2 in range(siz(1)))
    return sum(blk(k, k) + 2 * sum(blk(k, k2) for k2 in range(k)) for k in range(nk(A) + 1))

@table(5, siz(2), siz(3))
def eta(A: Nat, v: Nat, p: Nat) -> Real:
    return fit(A, v, p) - eps(A, v) * oc(A, v, p) + sum(Ot(A, v, w) * oc(A, w, p) for w in range(nw(A)))

@table(5, 20, siz(3), siz(3))
def om(A: Nat, l: Nat, p: Nat, q: Nat) -> Real:
    return sum(oc(A, w, p) * eta(A, w, q) if ol(A, w) == l else 0 for w in range(nw(A)))

@table(5)
def cAt(A: Nat) -> Real:
    return show(sum(0 if j < nJ0(A) else 8 * pi * fna(A, j) * fnb(A, j) for j in range(nJ(A)))) + show(sum((2 * real(ol(A, w)) + 1) * res2(A, w) / (2 * eps(A, w)) for w in range(nw(A))))

def gw(k: Nat) -> Real: ...
def nT(A: Nat) -> Nat: ...
def tw(A: Nat, k: Nat, h: Nat) -> Real: ...
def ty(A: Nat, k: Nat, n: Nat) -> Real: ...
def nLJ(A: Nat) -> Nat: ...
def js(A: Nat, k: Nat) -> Nat: ...
def hs(h: Nat) -> Nat: ...
def jG(A: Nat, L: Nat, k: Nat, k2: Nat) -> Real: ...
nG = siz(19)

@table(5, siz(6) - 8, 48)
def tp(A: Nat, k: Nat, n: Nat) -> Real:
    return sum(tw(A, k, h) if n < 2 * h + 2 else 0 for h in range(24)) * (2 * ex(xe(8 + k))) ** n / factorial(n)

@table(1024)
def dms(j: Nat) -> Real:
    return (j / 128) ** 2

@table(5, siz(6) - 8, 1024)
def Qf(A: Nat, k: Nat, j: Nat) -> Real:
    return exp(-(2 * ex(xe(8 + k)) * dms(j))) * sum(tp(A, k, n) * dms(j) ** n for n in range(48))

@table(2501)
def km(i: Nat) -> Real:
    return 0.001 * exp(i / 200)

@table(2500, 2, siz(6) - 8)
def kg(i: Nat, e: Nat, k: Nat) -> Real:
    return ghi(ex(xe(8 + k)), km(i), km(i + 1), km(i + e))

@table(5, 1300)
def zd2(A: Nat, z: Nat) -> Real:
    return zd(A, z) ** 2

@table(10)
def two(k: Nat) -> Nat:
    return 2 ** k

def srch(k: Nat, j: Nat, d: Real) -> Nat:
    return j if k == 0 else srch(k - 1, j + two(k - 1) if dms(j + two(k - 1)) <= d else j, d)

def Kv(A: Nat, i: Nat, e: Nat, j: Nat) -> Real:
    return sum(Qf(A, k, j) * kg(i, e, k) for k in range(nT(A)))

@table(2500, 2)
def Kg(i: Nat, e: Nat) -> Real:
    return vlo(km(i), km(i + e)) + par(2) - sum(gw(k) * ghi(ex(ge(k)), km(i), km(i + 1), km(i + e)) for k in range(nG))

@table(2500)
def km2(i: Nat) -> Real:
    return km(i + 1) ** 2 / 4

def Ktop(r: Real) -> Real:
    return sum(gw(k) * exp(-ex(ge(k)) * r ** 2) for k in range(nG)) + sum(Qf(A, k, 0) * exp(-ex(xe(8 + k)) * r ** 2) for A in range(5) for k in range(nT(A)))

assert all(0 < gw(k) for k in range(nG))
assert all(0 <= tw(A, k, h) for A in range(5) for k in range(nT(A)) for h in range(24))
assert 0 <= par(2) and Ktop(0) <= yk(km(0)) and Ktop(km(2500)) <= par(2) and all(
    sum(Kv(A, i, e, srch(min(10, 10 * nT(A)), 0, zd2(A, z) - km2(i))) for A in range(5)) <= Kg(i, e) for i in range(2500) for z in range(1300) for e in range(2))

def sb(s: Nat) -> Real:
    return 2 * ex(ge(sk(s) - 1))

def oks(s: Nat) -> Nat:
    return 1 if sk(s) != 0 and sk(s) - 1 < nG and ex(se(s)) < sb(s) and 0.000001 <= ex(se(s)) * sb(s) / (sb(s) - ex(se(s))) else 0

@table(siz(13), 5)
def jn(s: Nat, l: Nat) -> Real:
    return 1 / (sqrt(pi / (sx(s) + sb(s))) ** 3 * (sb(s) / (sx(s) + sb(s))) ** l)

def GJ(s: Nat, l: Nat, k: Nat, t: Nat, l2: Nat, k2: Nat) -> Real:
    return sqrt(pi / (sb(s) + sb(s))) ** 3 / gw(sk(s) - 1) * (jn(s, l) * jn(t, l2) * Mat(0, s, l, k, 0, t, l2, k2, 0)) if sk(s) - 1 == sk(t) - 1 else 0

def JM(A: Nat, L: Nat, M: Nat, k: Nat, A2: Nat, L2: Nat, M2: Nat, k2: Nat) -> Real:
    return (jG(A, L, k, k2) if A == A2 and L == L2 and M == M2 else 0) - (
        GJ(js(A, k), L, M, js(A2, k2), L2, M2) if L < nLJ(A) and M < 2 * L + 1 and L2 < nLJ(A2) and M2 < 2 * L2 + 1 else 0)

@table(5, 20, siz(6) - 8, 24)
def twt(A: Nat, L: Nat, k: Nat, n: Nat) -> Real:
    return tp(A, k, min(47, L + 2 * n)) * lamb(L + 2 * n, L)

def QX(A: Nat, L: Nat, a: Nat, b: Nat) -> Real:
    return (sum(Xc(A, L, a, k, 0) * jG(A, L, k, k2) * Xc(A, L, b, k2, 0) for k in range(8) for k2 in range(8)) if L < nLJ(A) else 0) + sum(
        Xc(A, L, a, 8 + k, n) * Xc(A, L, b, 8 + k, n) / twt(A, L, k, n) for k in range(nT(A)) for n in range(nn(A, L, 8 + k)))

assert all(oks(hs(h)) == 1 and se(hs(h)) == ve(hv(h)) and sp(hs(h)) == vp(hv(h)) for h in range(nHa))
assert all(nk(A) == 8 + nT(A) and nLJ(A) <= 5 and nLJ(A) <= nL(A) and 0 < nL(A) and nL(A) <= 48 and all(oks(js(A, k)) == 1 and se(js(A, k)) == xe(k) and sp(js(A, k)) == A for k in range(8)) for A in range(5))
assert psd(1800, lambda a, b: JM(a // 360, a // 72 % 5, a // 8 % 9, a % 8, b // 360, b // 72 % 5, b // 8 % 9, b % 8))
assert all(all(nn(A, L, k) == (1 if L < nLJ(A) else 0) for k in range(8)) and all(L + 2 * n < 48 and 0 < twt(A, L, k, n) for k in range(nT(A)) for n in range(nn(A, L, 8 + k)))
    and psd(nm(A, L), lambda a, b: (real(1) if a == b else 0) - QX(A, L, a, b)) for A in range(5) for L in range(nL(A)))

cHg = show(sum(hx(a) / hsc(0, 0) * GJ(hs(a), 0, 0, hs(b), 0, 0) * (hx(b) / hsc(0, 0)) for a in range(nHa) for b in range(nHa)))
cHa = show(sum(ty(A, k, n) ** 2 / twt(A, 0, k, n) for A in range(5) for k in range(nT(A)) for n in range(nn(A, 0, 8 + k))))

def vm(A: Nat, i: Nat) -> Real: ...
def nvm(A: Nat) -> Nat: ...
def dV(A: Nat) -> Real: ...
def wth(A: Nat, s: Nat) -> Real: ...
def wR(s: Nat) -> Real: ...
def kap(A: Nat) -> Real: ...
def nr(A: Nat, l: Nat) -> Nat: ...
def rr(A: Nat, l: Nat, i: Nat) -> Real: ...
def kk(A: Nat, l: Nat, i: Nat) -> Real: ...
def Fc(A: Nat, l: Nat, i: Nat) -> Real: ...
def Fm(A: Nat, l: Nat, i: Nat) -> Real: ...
def ehi(A: Nat, l: Nat) -> Nat: ...
def nch(A: Nat, l: Nat) -> Nat: ...
def nE(A: Nat, l: Nat) -> Nat: ...
def La(A: Nat, l: Nat, p: Nat, q: Nat) -> Real: ...
def pen(A: Nat, l: Nat, p: Nat) -> Real: ...
def npos(A: Nat, l: Nat) -> Nat: ...
def row(A: Nat, l: Nat, r: Nat, p: Nat) -> Real: ...

@table(2 * siz(0))
def rx(e: Nat) -> Real:
    return real(1 + e % 2) * ex(e // 2)

def at1(e: Nat, n: Nat, e0: Nat, n0: Nat, c: Real) -> Real:
    return c if e0 == e and n0 == n else 0

@table(5, 2, 2 * siz(0), 48)
def rc(A: Nat, c: Nat, e: Nat, n: Nat) -> Real:
    return sum(sum(at1(e, n, 2 * xe(8 + k), m, hsc(0, 0) * ty(A, k, m)) for m in range(nn(A, 0, 8 + k))) + sum(at1(e, n, 2 * xe(8 + k) + 1, m, -tp(A, k, m) / 2) for m in range(48)) for k in range(nT(A))) + sum(
        at1(e, n, 2 * ue(k), 0, -nucZ(A) * uw(k)) for k in range(nU)) + sum(at1(e, n, 2 * ve(v), 0, -vd(v) if vp(v) == A else 0) for v in range(nVT)) if c == 0 else sum(
        at1(e, n, 2 * ve(v), 0, (vc(v) if v < nV else (1 + 1 / vet(v)) * vc(v)) if vp(v) == A else 0) for v in range(nVT))

def low(A: Nat, c: Nat, a: Real, b: Real) -> Real:
    s = a ** 2
    t = b ** 2
    def d(k: Nat) -> Real:
        return sum(0 if rc(A, c, e, n) == 0 else tlow(rc(A, c, e, n), n, rx(e), s, t, k) for e in range(2 * siz(0)) for n in range(48 if c == 0 else 1))
    return d(0) + sum(min(0, d(k + 1)) * (t - s) ** (k + 1) / factorial(k + 1) for k in range(4))

def tail(A: Nat, c: Nat, R: Real) -> Real:
    return sum(abs(rc(A, c, e, n)) * (factorial(n + 2) / (rx(e) ** (n + 2) * R ** 4)) for e in range(2 * siz(0)) for n in range(48 if c == 0 else 1))

assert all(ue(k) < siz(0) for k in range(nU)) and all(ve(v) < siz(0) for v in range(nVT)) and all(xe(8 + k) < siz(0) and nn(A, 0, 8 + k) <= 48 for A in range(5) for k in range(nT(A)))
assert all(vm(A, 0) == 0 and 0 < nvm(A) and 0 < vm(A, nvm(A)) and tail(A, 0, vm(A, nvm(A))) <= dV(A) and all(0 <= vm(A, i) and -dV(A) <= low(A, 0, vm(A, i), vm(A, i + 1)) for i in range(nvm(A))) for A in range(5))

def wt(A: Nat, r: Real) -> Real:
    return wth(A, 0) + sum(wth(A, s + 1) if r <= wR(s) else 0 for s in range(siz(20)))

assert all(0 <= wth(A, s) for A in range(5) for s in range(siz(20) + 1))
assert all(sum(wt(A, zd(A, z)) for A in range(5)) <= 0.999997 for z in range(1300))

def FF(A: Nat, l: Nat, i: Nat, r: Real) -> Real:
    return Fc(A, l, i) * r ** 2 - Fm(A, l, i)

@table(5, 20, siz(21))
def wc(A: Nat, l: Nat, i: Nat) -> Real:
    return wt(A, rr(A, l, i + 1)) if i < nr(A, l) else wth(A, 0)

def cell(A: Nat, l: Nat, i: Nat, r: Real) -> Real:
    return (low(A, 1, rr(A, l, i), rr(A, l, i + 1)) + kap(A) + 2 * Fc(A, l, i)) * r ** 2 - (2 * real(l) + 1) * FF(A, l, i, r) - FF(A, l, i, r) ** 2 / (wc(A, l, i) / 2 - kk(A, l, i))

assert all(rr(A, l, 0) == 0 and 0 < rr(A, l, nr(A, l)) and tail(A, 1, rr(A, l, nr(A, l))) <= kap(A) and Fc(A, l, nr(A, l)) == 0 and Fm(A, l, nr(A, l)) == 0
    and all(pj(A, l, p) < 3 for p in range(npr(A, l))) and all(0 <= rr(A, l, i) and 0 < kk(A, l, i) and kk(A, l, i) < wc(A, l, i) / 2 for i in range(nr(A, l) + 1))
    and all(rr(A, l, i) < rr(A, l, i + 1) and 0 <= cell(A, l, i, rr(A, l, i)) and 0 <= cell(A, l, i, rr(A, l, i + 1)) for i in range(nr(A, l))) for A in range(5) for l in range(nL(A) + 1))

def inc(m: Nat, a: Real, r: Real) -> Real:
    return r ** (2 * m + 1) * boys(m, a * r ** 2)

@table(5, 20, siz(3), 3)
def sgc(A: Nat, l: Nat, p: Nat, t: Nat) -> Real:
    return factorial(pj(A, l, p)) / factorial(t) / (2 * ex(pe(A, l, p)) ** (pj(A, l, p) + 1 - t)) if t <= pj(A, l, p) else 0

@table(5, 20, siz(21), siz(1), 3)
def incT(A: Nat, l: Nat, i: Nat, e: Nat, t: Nat) -> Real:
    return inc(l + t, ex(e), rr(A, l, i)) if e < ehi(A, l) else 0

def incM(A: Nat, l: Nat, i: Nat, e: Nat, t: Nat) -> Real:
    return incT(A, l, i, e, t) if e < ehi(A, l) else inc(l + t, ex(e), rr(A, l, i))

def G2(A: Nat, l: Nat, m: Nat, a: Real) -> Real:
    return gmo(m, a) / kk(A, l, nr(A, l)) + sum(0 if kk(A, l, i) == kk(A, l, i + 1) else (1 / kk(A, l, i) - 1 / kk(A, l, i + 1)) * inc(m, a, rr(A, l, i + 1)) for i in range(nr(A, l)))

@table(5, 20, siz(1), siz(1), 5)
def G2T(A: Nat, l: Nat, e: Nat, f: Nat, t: Nat) -> Real:
    return G2(A, l, l + t, ex(e) + ex(f)) if f <= e and e < ehi(A, l) else 0

def G2M(A: Nat, l: Nat, e: Nat, f: Nat, t: Nat) -> Real:
    return G2T(A, l, e, f, t) if f <= e and e < ehi(A, l) else G2T(A, l, f, e, t) if e <= f and f < ehi(A, l) else G2(A, l, l + t, ex(e) + ex(f))

def gnn(A: Nat, l: Nat, i: Nat) -> Real:
    return (rr(A, l, i + 1) ** (2 * l + 1) - rr(A, l, i) ** (2 * l + 1)) / (2 * real(l) + 1) / kk(A, l, i)

def gnp(A: Nat, l: Nat, i: Nat, p: Nat) -> Real:
    return sum(sgc(A, l, p, t) * (incM(A, l, i + 1, pe(A, l, p), t) - incM(A, l, i, pe(A, l, p), t)) for t in range(3)) / kk(A, l, i)

def gpq(A: Nat, l: Nat, p: Nat, q: Nat) -> Real:
    return sum(sgc(A, l, p, t) * sgc(A, l, q, s) * G2M(A, l, pe(A, l, p), pe(A, l, q), t + s) for t in range(3) for s in range(3))

def Gam0(A: Nat, l: Nat, x: Nat, y: Nat) -> Real:
    n = nr(A, l)
    return ((gnn(A, l, x) if x == y else 0) if y < n else gnp(A, l, x, y - n)) if x < n else (gnp(A, l, y, x - n) if y < n else gpq(A, l, x - n, y - n))

@table(5, 20, siz(22), siz(22))
def Gam(A: Nat, l: Nat, x: Nat, y: Nat) -> Real:
    return Gam0(A, l, x, y) + (abs(Gam0(A, l, x, x)) / real(10) ** 21 if x == y else 0) if x < nr(A, l) + npr(A, l) and y < nr(A, l) + npr(A, l) else 0

@table(5, 20, siz(22), siz(21))
def Sm(A: Nat, l: Nat, x: Nat, j: Nat) -> Real:
    return sum(Gam(A, l, i, x) for i in range(j + 1))

def GG(A: Nat, l: Nat, i: Nat, r: Real) -> Real:
    return wc(A, l, i) * (real(l) + 1) / 2 + FF(A, l, i, r)

@table(5, 20, siz(22), siz(21))
def SN(A: Nat, l: Nat, x: Nat, j: Nat) -> Real:
    return (GG(A, l, j, rr(A, l, j + 1)) - GG(A, l, j + 1, rr(A, l, j + 1))) / rr(A, l, j + 1) ** (2 * l + 1) * Sm(A, l, x, j) if j < nr(A, l) else 0

def fal(l: Nat, a: Real) -> Real:
    return 0.999997 * a * (2 * real(l) + 3) + par(3)

def fbe(a: Real) -> Real:
    return 0.999997 * 2 * a ** 2

def fcc(A: Nat, l: Nat, c: Nat, p: Nat) -> Real:
    return (fal(l, ex(pe(A, l, c))) if c == p else 0) - (fbe(ex(pe(A, l, c))) if nch(A, l) + c == p else 0)

@table(5, 20, siz(3), siz(3))
def omP(A: Nat, l: Nat, p: Nat, q: Nat) -> Real:
    return om(A, l, p, q) + sum(pen(A, l, c) * (fcc(A, l, c, p) * fcc(A, l, c, q)) for c in range(nch(A, l)))

@table(5, 20, siz(22), siz(3))
def omG(A: Nat, l: Nat, y: Nat, p: Nat) -> Real:
    return sum(omP(A, l, p, q) * Gam(A, l, nr(A, l) + q, y) for q in range(npr(A, l)))

def RA(A: Nat, l: Nat, x: Nat, y: Nat) -> Real:
    return Gam(A, l, x, y) - sum(SN(A, l, x, j) * Sm(A, l, y, j) for j in range(nr(A, l))) + sum(Gam(A, l, nr(A, l) + p, x) * omG(A, l, y, p) for p in range(npr(A, l)))

def RCc(A: Nat, l: Nat, x: Nat, q: Nat) -> Real:
    return -sum(Gam(A, l, nr(A, l) + p, x) * ((om(A, l, p, q) + om(A, l, q, p)) / 2 + (La(A, l, p, q) if p < nE(A, l) else 0)) for p in range(npr(A, l)))

def RB(A: Nat, l: Nat, p: Nat, q: Nat) -> Real:
    return om(A, l, p, q) - (2 * sum(row(A, l, r, p) * row(A, l, r, q) for r in range(npos(A, l))) - sum(row(A, l, r, p) * row(A, l, r, q) for r in range(npr(A, l))))

def nz(A: Nat, l: Nat) -> Nat:
    return nr(A, l) + npr(A, l)

assert all(psd(nz(A, l), lambda x, y: Gam(A, l, x, y) - (1 / real(10) ** 250 if x == y else 0)) and psd(nz(A, l) + npr(A, l), lambda x, y:
    (RA(A, l, x, y) if y < nz(A, l) else RCc(A, l, x, y - nz(A, l))) if x < nz(A, l) else (RCc(A, l, y, x - nz(A, l)) if y < nz(A, l) else RB(A, l, x - nz(A, l), y - nz(A, l))))
    for A in range(5) for l in range(nL(A) + 1))

def iA(I: Nat) -> Nat: ...
def il(I: Nat) -> Nat: ...
def ik(I: Nat) -> Nat: ...
def ipp(I: Nat) -> Nat: ...
def psh(A: Nat, e: Nat) -> Nat: ...
def enc(A: Nat, l: Nat, k: Nat, p: Nat) -> Nat: ...
def bo(A: Nat, l: Nat) -> Nat: ...
def bd(i: Nat, c: Nat) -> Nat: ...
def hdg(s: Nat) -> Nat: ...
def Bf(b: Nat, a: Nat) -> Real: ...
def Ph(i: Nat, a: Nat) -> Real: ...
NC = siz(23)
NE = siz(24)
NH = siz(26)

def bi(A: Nat, l: Nat, k: Nat, p: Nat) -> Nat:
    return bo(A, l) + k * npr(A, l) + p

assert 0 < par(4) and par(4) + sum(kap(A) for A in range(5)) <= par(3) and NC + NC <= NE and nV <= nVT and all(hv(h) < nVT for h in range(nHa))
assert all((v < nV or vc(v) <= 0 and 0 < vet(v)) and (vp(v) < 5 or v < nV and vd(v) == 0 and 0 <= vc(v)) for v in range(nVT))
assert all(iA(I) < 5 and il(I) < nL(iA(I)) and ik(I) < 2 * il(I) + 1 and ipp(I) < nE(iA(I), il(I)) and enc(iA(I), il(I), ik(I), ipp(I)) == I for I in range(NE))
assert all(npr(A, nL(A)) == 0 and all(npos(A, l) <= npr(A, l) and nE(A, l) <= npr(A, l) and nch(A, l) + nch(A, l) <= nE(A, l) for l in range(nL(A))) for A in range(5))
assert all(enc(A, l, k, p) < NE and (nch(A, l) <= p or enc(A, l, k, p) < NC) and iA(enc(A, l, k, p)) == A and il(enc(A, l, k, p)) == l and ik(enc(A, l, k, p)) == k and ipp(enc(A, l, k, p)) == p
    for A in range(5) for l in range(nL(A)) for k in range(2 * l + 1) for p in range(nE(A, l)))
assert all(sk(psh(A, pe(A, l, p))) == 0 and se(psh(A, pe(A, l, p))) == pe(A, l, p) and sp(psh(A, pe(A, l, p))) == A
    and bd(bi(A, l, k, p), 0) == A and bd(bi(A, l, k, p), 1) == l and bd(bi(A, l, k, p), 2) == k and bd(bi(A, l, k, p), 3) == p
    for A in range(5) for l in range(nL(A)) for k in range(2 * l + 1) for p in range(npr(A, l)))
assert all(iA(NC + a) == iA(a) and il(NC + a) == il(a) and ik(NC + a) == ik(a) and ipp(NC + a) == nch(iA(a), il(a)) + ipp(a) and pj(iA(a), il(a), ipp(a)) == 0
    and pj(iA(a), il(a), nch(iA(a), il(a)) + ipp(a)) == 1 and pe(iA(a), il(a), nch(iA(a), il(a)) + ipp(a)) == pe(iA(a), il(a), ipp(a)) for a in range(NC))

def ish(I: Nat) -> Nat:
    return psh(iA(I), pe(iA(I), il(I), ipp(I)))

def ij(I: Nat) -> Nat:
    return pj(iA(I), il(I), ipp(I))

def EMat(w: Nat, I: Nat, J: Nat) -> Real:
    return Mat(w, ish(I), il(I), ik(I), ij(I), ish(J), il(J), ik(J), ij(J))

def ESym(w: Nat, I: Nat, J: Nat) -> Real:
    return EMat(w, I, J) if ish(J) <= ish(I) else EMat(w, J, I)

@table(NE, NE)
def S0(I: Nat, J: Nat) -> Real:
    return EMat(0, I, J) if J <= I else 0

@table(NE, NE)
def SS(I: Nat, J: Nat) -> Real:
    return S0(I, J) if J <= I else S0(J, I)

@table(NC, siz(27), siz(28))
def HcT(a: Nat, s: Nat, m: Nat) -> Real:
    return Hc(0, s, mon(m, 0), mon(m, 1), mon(m, 2), ish(a), il(a), ik(a), ij(a)) if m < hdg(s) else 0

def HcM(a: Nat, s: Nat, x: Nat, y: Nat, z: Nat) -> Real:
    m = midx(x, y, z)
    return HcT(a, s, m) if m < hdg(s) and mon(m, 0) == x and mon(m, 1) == y and mon(m, 2) == z else Hc(0, s, x, y, z, ish(a), il(a), ik(a), ij(a))

def Bdir(a: Nat, s: Nat, l: Nat, k: Nat, j: Nat) -> Real:
    return hsc(l, k) * sum(0 if hco(l, k, j, x, y) == 0 else hco(l, k, j, x, y) * HcM(a, s, x, y, l + 2 * j - x - y) for x in range(l + 2 * j + 1) for y in range(l + 2 * j + 1 - x))

@table(NC, siz(25))
def BT(a: Nat, i: Nat) -> Real:
    return Bdir(a, psh(bd(i, 0), pe(bd(i, 0), bd(i, 1), bd(i, 3))), bd(i, 1), bd(i, 2), pj(bd(i, 0), bd(i, 1), bd(i, 3)))

@table(NC, siz(25))
def RT(a: Nat, i: Nat) -> Real:
    return sum(row(bd(i, 0), bd(i, 1), bd(i, 3), p) * BT(a, bi(bd(i, 0), bd(i, 1), bd(i, 2), p)) for p in range(npr(bd(i, 0), bd(i, 1))))

def Rdot(a: Nat, b: Nat, o: Nat, n: Nat) -> Real:
    return sum(RT(a, o + r) * RT(b, o + r) for r in range(n))

def RW0(a: Nat, b: Nat) -> Real:
    return sum(2 * Rdot(a, b, bo(A, l) + k * npr(A, l), npos(A, l)) - Rdot(a, b, bo(A, l) + k * npr(A, l), npr(A, l)) for A in range(5) for l in range(nL(A)) for k in range(2 * l + 1))

@table(NC, NC)
def RW(a: Nat, b: Nat) -> Real:
    return RW0(a, b) if b <= a else 0

@table(NH, NC)
def hmat(i: Nat, a: Nat) -> Real:
    return sum(Ph(i, b) * SS(b, a) for b in range(NC))

@table(NC, NE)
def dm(a: Nat, I: Nat) -> Real:
    return sum(La(iA(I), il(I), ipp(I), q) * BT(a, bi(iA(I), il(I), ik(I), q)) for q in range(npr(iA(I), il(I)))) + (
        (Bf(I, a) * fal(il(I), ex(pe(iA(I), il(I), ipp(I)))) - sum(hmat(i, a) * Ph(i, I) for i in range(NH)) if I < NC else -Bf(I - NC, a) * fbe(ex(pe(iA(I - NC), il(I - NC), ipp(I - NC))))) if I < NC + NC else 0)

@table(NC, NE)
def Sd(a: Nat, I: Nat) -> Real:
    return sum(dm(a, J) * SS(I, J) for J in range(NE)) - 2 * EMat(1, I, a)

def EM(a: Nat, b: Nat) -> Real:
    return fal(il(a), ex(pe(iA(a), il(a), ipp(a)))) * SS(a, b) - fbe(ex(pe(iA(a), il(a), ipp(a)))) * SS(NC + a, b)

def VR(a: Nat, b: Nat) -> Real:
    return ESym(2, a, b) - 1 / par(4) * (ESym(3, a, b) + sum(dm(a, I) * Sd(b, I) for I in range(NE)))

@table(NC, NC)
def GM(a: Nat, b: Nat) -> Real:
    return EM(a, b) + VR(a, b) + sum(hmat(i, a) * hmat(i, b) for i in range(NH)) + (RW(a, b) if b <= a else RW(b, a))

Elow = show(Enuc - (cHg / 2 + cHa / 2 + 14 * sum(gw(k) for k in range(nG)) + 378 * par(2)) - 28 * (par(3) + sum(dV(A) + nucZ(A) * par(0) for A in range(5))) - sum(cAt(A) for A in range(5))
    - show(sum(2 * sum(Ph(i, a) * hmat(i, a) for a in range(NC)) for i in range(NH))))

assert psd(NC, lambda a, b: EM(a, b) - (1 / real(10) ** 250 if a == b else 0))
assert psd(NC, lambda a, b: GM(a, b))

assert -327.956082 <= Elow
assert Eup < -321.047384
```

The certificate's arrays, by value or by size: lex: 58; xe = [29, 5, 4, 28, 4, 27, 3, 2, 6, 7, 8, 9, 10, 11, 12, 13, 14, 15]; nL = [13, 10, 16, 3, 3]; npr: 5 × 20; pe: 5 × 20 × 72; pj: 5 × 20 × 72; nk = [17, 16, 18, 8, 8]; nn: 5 × 20 × 18; nm: 5 × 20; ns = [7, 6, 9, 0, 0]; nw = [241, 166, 329, 0, 0]; ol: 5 × 329; nd: 5 × 20; qi: 5 × 20 × 2 × 260; nJ = [306, 248, 402, 0, 0]; nJ0 = [294, 240, 386, 0, 0]; mr: 5 × 329 × 19; nT = [9, 8, 10, 0, 0]; nLJ = [5, 5, 5, 0, 0]; js: 5 × 8; nvm = [1123, 726, 1719, 400, 400]; nr: 5 × 20; ehi: 5 × 20; nch: 5 × 20; nE: 5 × 20; npos: 5 × 20; psh: 5 × 24; enc: 5 × 5 × 9 × 72; bo: 5 × 20; Xc: 5 × 20 × 28 × 18 × 24; oc: 5 × 329 × 72; bb: 5 × 20 × 28 × 260; pp: 5 × 20 × 28; th: 5 × 20 × 28; fr: 5 × 402 × 329; fit: 5 × 329 × 72; eps: 5 × 329; tw: 5 × 10 × 24; ty: 5 × 10 × 24; jG: 5 × 5 × 8 × 8; vm: 5 × 1720; dV = [2.066304726471401e-05, 2.0564938116266386e-05, 2.43925578264259e-05, 1e-06, 1e-06]; wth: 5 × 24; kap = [0.007999999992000002, 0.0019999999980000005, 0.025999999974000005, 0.0023999999976000003, 0.0015999999984000004]; rr: 5 × 20 × 189; kk: 5 × 20 × 189; Fc: 5 × 20 × 189; Fm: 5 × 20 × 189; La: 5 × 20 × 72 × 72; pen: 5 × 20 × 72; row: 5 × 20 × 72 × 72; wR: 23; offX: 22 × 3; ve: 298; vp: 298; vd: 298; vet: 298; hv: 96; hx: 96; hs: 96; sp: 232; se: 232; sk: 232; ge = [24, 25, 26, 0, 1, 2, 3, 4, 5]; gw: 9; uw: 55; lw: 55; ue: 55; par = [1.2879618487253828e-06, 1.5124503849577418e-06, 1.3628741170456371e-05, 0.115, 0.075]; mon: 4960 × 3; tro: 20100 × 2; dg: 4 × 232 × 232; hdg: 96; iA: 1794; il: 1794; ik: 1794; ipp: 1794; bd: 17061 × 4; Bf: 564 × 564; Ph: 13 × 564; ….

The calls to `show` printed:

```text
[34.01044270693021152915175 +/- 4.35e-24]
[1.090386786353789716486062 +/- 3.89e-25]
[-547.6126798529968571248921 +/- 4.59e-23]
[-0.1355257290367365330788025 +/- 1.87e-26]
[0.05785992057020402230401181 +/- 6.79e-28]
[0.06942099071190148228419304 +/- 2.59e-27]
[-1.260241541196743937447059 +/- 3.24e-25]
[161.6677791984111502195191 +/- 4.91e-25]
[-321.0473844711311942135342 +/- 4.03e-23]
[0.002232910320367603941190242 +/- 3.34e-21]
[35.78168676324328977920065 +/- 2.26e-24]
[0.0005157661905807535927063923 +/- 1.26e-23]
[10.98437564734879516242299 +/- 6.67e-25]
[0.01031280981877378173672962 +/- 8.96e-19]
[127.4405511094578547398535 +/- 1.09e-23]
0
0
0
0
[178.0365483749461807220487 +/- 4.76e-23]
[161.5076312541462529846866 +/- 3.93e-23]
[4.704769005995722115397964 +/- 2.84e-25]
[-327.9560814969723777315303 +/- 9.00e-19]
```

## Proof

Comments that start with `-->` or `/->` are Lean's own output: what is new in the first goal and its hypotheses before the next tactic, apart from very long entries. In them, … is a subterm that hasn't changed since that goal or hypothesis was last shown.

```lean
-- Left out here: 1263 repetitive declarations (Config, unit, unitOf, …, Y).
section
noncomputable section
namespace W
open QM Finset Real MeasureTheory Numerics
theorem kmem {l k : ℕ} (h : k < 2 * l + 1) : (k : ℤ) - l ∈ Icc (-l : ℤ) l := by
  simp only [mem_Icc]; omega
@[fun_prop] theorem Y_smooth (l k) : ContDiff ℝ (⊤ : ℕ∞) (Y l k) := contDiff_solidHarmonic ..
@[fun_prop] theorem Y_cont (l k) : Continuous (Y l k) := (Y_smooth l k).continuous
theorem Y_smul {l k} (h : k < 2 * l + 1) (t : ℝ) (x) : Y l k (t • x) = t ^ l * Y l k x :=
  solidHarmonic_smul (kmem h) t x
theorem Y_orth {l k l' k'} (h : k < 2 * l + 1) (h' : k' < 2 * l' + 1) :
    ∫ ω, Y l k ω * Y l' k' ω ∂solidAngle = if l = l' ∧ k = k' then 1 else 0 := by
  rw [Y, Y, solidHarmonic_orthonormal (kmem h) (kmem h')]
  exact if_congr (by omega) rfl rfl

theorem sph_sum {ι} (s : Finset ι) (f : ι → Space → ℝ) (h : ∀ i, Continuous (f i)) :
    ∫ ω, ∑ i ∈ s, f i ω ∂solidAngle = ∑ i ∈ s, ∫ ω, f i ω ∂solidAngle :=
  integral_finsetSum _ fun i _ => integrable_solidAngle (h i)
theorem sph_add (f g : Space → ℝ) (h : Continuous f) (h' : Continuous g) :
    ∫ ω, f ω + g ω ∂solidAngle = ∫ ω, f ω ∂solidAngle + ∫ ω, g ω ∂solidAngle :=
  integral_add (integrable_solidAngle h) (integrable_solidAngle h')
theorem sph_sub (f g : Space → ℝ) (h : Continuous f) (h' : Continuous g) :
    ∫ ω, f ω - g ω ∂solidAngle = ∫ ω, f ω ∂solidAngle - ∫ ω, g ω ∂solidAngle :=
  integral_sub (integrable_solidAngle h) (integrable_solidAngle h')

structure Harm (l : ℕ) (H : Space → ℝ) : Prop where
  smooth : ContDiff ℝ (⊤ : ℕ∞) H
  hom : ∀ (t : ℝ) x, H (t • x) = t ^ l * H x
  lap : ∀ x, lap H x = 0

theorem Y_harm {l k} (h : k < 2 * l + 1) : Harm l (Y l k) := ⟨Y_smooth l k, Y_smul h, lap_solidHarmonic _ _⟩

theorem Harm.const {H} (h : Harm 0 H) : ∃ c, H = fun _ => c :=
  ⟨H 0, funext fun x => by simpa using (h.hom 0 x).symm⟩

theorem Harm.der {l H} (h : Harm (l + 1) H) (v : Space) : Harm l (pd v H) := by
  have hs := h.smooth
  --> hs : ContDiff ℝ (↑⊤) H
  have hd : ∀ {f : Space → ℝ}, ContDiff ℝ (⊤ : ℕ∞) f → ∀ x, DifferentiableAt ℝ f x :=
    fun hf x => hf.differentiable (by simp) x
  refine ⟨Harmonic.smooth_pd hs v, fun t x => ?_, fun x => ?_⟩
  --> t : ℝ;  x : Space  ⊢ pd v H (t • x) = t ^ l * pd v H x
  · have hc := (Harmonic.smooth_pd hs v).continuous
    --> hc : Continuous (pd v H)
    have : (fun t : ℝ => pd v H (t • x)) = fun t => t ^ l * pd v H x := by
      refine Continuous.ext_on (dense_compl_singleton (0 : ℝ)) (by fun_prop) (by fun_prop) fun t ht => ?_
      --> ht : t ∈ {0}ᶜ  ⊢ pd v H (t • x) = t ^ l * pd v H x
      have e : pd v (fun y => H (t • y)) x = t * pd v H (t • x) := by
        simp only [pd]; rw [fderiv_comp_smul]; /-> ⊢ (t • fderiv ℝ H (t • x)) v = t * (fderiv ℝ H (t • x)) v -/ simp
      simp only [h.hom, pd_const_mul] at e
      --> e : t ^ (l + 1) * pd v H x = t * pd v H (t • x)
      exact mul_left_cancel₀ ht (by rw [← e]; /-> ⊢ t ^ (l + 1) * pd v H x = t * (t ^ l * pd v H x) -/ ring)
    exact congrFun this t
  --> x : Space  ⊢ QM.lap (pd v H) x = 0
  · have e : pd v (fun y => ∑ k, pd (unit k) (pd (unit k) H) y) x = 0 := by
      have := h.lap; simp only [QM.lap] at this; /-> this : ∀ (x : Space), ∑ k, pd (unit k) (pd (unit k) H) x = 0 -/ simp only [this, pd_const]
    rw [pd_sum _ fun k _ => hd (Harmonic.smooth_pd (Harmonic.smooth_pd hs _) _) x] at e
    --> e : ∑ i, pd v (pd (unit i) (pd (unit i) H)) x = 0
    rw [← e]; refine sum_congr rfl fun k _ => ?_
    --> k : Fin 3;  x✝ : k ∈ univ
    --> ⊢ pd (unit k) (pd (unit k) (pd v H)) x = pd v (pd (unit k) (pd (unit k) H)) x
    rw [pd_comm (Harmonic.smooth_pd hs (unit k)) (unit k) (v := v)]
    --> ⊢ pd (unit k) (pd (unit k) (pd v H)) x = pd (unit k) (pd v (pd (unit k) H)) x
    congr 1; /-> ⊢ pd (unit k) (pd v H) = pd v (pd (unit k) H) -/ exact funext fun y => pd_comm hs _

theorem area : ∫ _ω, (1 : ℝ) ∂solidAngle = 4 * π := by
  rw [integral_solidAngle continuous_const]; simp; ring

theorem lamb_succ (n l : ℕ) : lamb (n + 1) l = (n * lamb (n - 1) l + l * lamb n (l - 1)) / (n + l + 2) := by
  rw [lamb]; simp; congr 1; /-> ⊢ ↑n + 1 + ↑l + 1 = ↑n + ↑l + 2 -/ ring

theorem funk (n : ℕ) {x : Space} (hx : ‖x‖ = 1) : ∀ {l H}, Harm l H →
    ∫ ω, inner ℝ x ω ^ n * H ω ∂solidAngle = lamb n l * H x := by
  induction n using Nat.strong_induction_on with | _ n ih => ?_
  --> ih : ∀ m < n, ∀ {l : ℕ} {H : Space → ℝ}, Harm l H → ∫ (ω : Space), inner ℝ x ω ^ m * H ω ∂solidAngle = lamb m l * H x
  intro l H h
  --> l : ℕ;  H : Space → ℝ;  h : Harm l H
  have hc := h.smooth.continuous
  --> hc : Continuous H
  rcases n with _ | n
  --> ih : ∀ m < 0, ∀ {l : ℕ} {H : Space → ℝ}, Harm l H → ∫ (ω : Space), inner ℝ x ω ^ m * H ω ∂solidAngle = lamb m l * H x
  --> ⊢ ∫ (ω : Space), inner ℝ x ω ^ 0 * H ω ∂solidAngle = lamb 0 l * H x
  · rw [lamb]
    --> ⊢ … = (if 0 = 0 then if l = 0 then 4 * π else 0 else (↑(0 - 1) * lamb (0 - 2) l + ↑l * lamb (0 - 1) (l - 1)) / (↑0 + ↑l + 1)) * H x
    rcases l with _ | l
    --> h : Harm 0 H
    --> ⊢ … = (if 0 = 0 then if 0 = 0 then 4 * π else 0 else (↑(0 - 1) * lamb (0 - 2) 0 + ↑0 * lamb (0 - 1) (0 - 1)) / (↑0 + ↑0 + 1)) * H x
    · obtain ⟨c, rfl⟩ := h.const
      --> c : ℝ;  hc : Continuous fun x => c;  h : Harm 0 fun x => c
      --> ⊢ ∫ (ω : Space), inner ℝ x ω ^ 0 * (fun x => c) ω ∂solidAngle = … * (fun x => c) x
      simp only [pow_zero, integral_mul_const, area, if_true]
    --> h : Harm (l + 1) H
    --> ⊢ … = (if 0 = 0 then if l + 1 = 0 then 4 * π else 0 else (↑(0 - 1) * lamb (0 - 2) (l + 1) + ↑(l + 1) * lamb (0 - 1) (l + 1 - 1)) / (↑0 + ↑(l + 1) + 1)) * H x
    · have := Harmonic.eigen h.smooth h.hom h.lap (f := fun _ => 1) contDiff_const
      --> this : ∑ k, ∫ (ω : Space), Harmonic.tangent k H ω * Harmonic.tangent k (fun x => 1) ω ∂solidAngle = ↑(l + 1) * (↑(l + 1) + 1) * ∫ (ω : Space), H ω * 1 ∂solidAngle
      simp only [Harmonic.tangent, pd_const, mul_zero, sub_zero, integral_zero, sum_const_zero, mul_one] at this
      --> this : 0 = ↑(l + 1) * (↑(l + 1) + 1) * ∫ (ω : Space), H ω ∂solidAngle
      have e := (mul_eq_zero.1 this.symm).resolve_left (by positivity)
      --> e : ∫ (ω : Space), H ω ∂solidAngle = 0
      simp [e]
  --> ih : ∀ m < n + 1, …  ⊢ ∫ (ω : Space), inner ℝ x ω ^ (n + 1) * H ω ∂solidAngle = lamb (n + 1) l * H x
  · have hs : ContDiff ℝ (⊤ : ℕ∞) fun ω : Space => inner ℝ x ω := contDiff_const.inner ℝ contDiff_id
    have hi (v ω : Space) : pd v (fun ω => inner ℝ x ω) ω = inner ℝ x v := by
      have := (innerSL ℝ x).fderiv (x := ω)
      --> this : fderiv ℝ (⇑((innerSL ℝ) x)) ω = (innerSL ℝ) x
      exact congrArg (· v) this
    have hd (v ω : Space) : pd v (fun ω => inner ℝ x ω ^ n * H ω) ω =
        n * inner ℝ x ω ^ (n - 1) * inner ℝ x v * H ω + inner ℝ x ω ^ n * pd v H ω := by
      rw [pd_mul ((hs.pow n).differentiable (by simp) ω) (h.smooth.differentiable (by simp) ω),
        pd_comp (hasDerivAt_pow n _) (hs.differentiable (by simp) ω), hi]
    have p := solidAngle_by_parts ((hs.pow n).mul h.smooth) x
    --> p : ∫ (ω : Space), pd x (fun x_1 => inner ℝ x x_1 ^ n * H x_1) ω - inner ℝ x ω * (pd ω (fun x_1 => inner ℝ x x_1 ^ n * H x_1) ω + 2 * (inner ℝ x ω ^ n * H ω)) ∂solidAngle = 0
    have hc' := (Harmonic.smooth_pd h.smooth x).continuous
    --> hc' : Continuous (pd x H)
    have e1 : ∫ ω, inner ℝ x ω ^ n * pd x H ω ∂solidAngle = l * lamb n (l - 1) * H x := by
      rcases l with _ | l
      --> h : Harm 0 H  ⊢ ∫ (ω : Space), inner ℝ x ω ^ n * pd x H ω ∂solidAngle = ↑0 * lamb n (0 - 1) * H x
      · obtain ⟨c, rfl⟩ := h.const; simp [pd_const]
      --> h : Harm (l + 1) H
      --> ⊢ ∫ (ω : Space), inner ℝ x ω ^ n * pd x H ω ∂solidAngle = ↑(l + 1) * lamb n (l + 1 - 1) * H x
      · rw [ih n (by omega) (h.der x), Harmonic.euler h.smooth h.hom]; simp; /-> ⊢ lamb n l * ((↑l + 1) * H x) = (↑l + 1) * lamb n l * H x -/ ring
    rw [solidAngle_congr (g := fun ω => n * (inner ℝ x ω ^ (n - 1) * H ω) + inner ℝ x ω ^ n * pd x H ω -
      (n + l + 2) * (inner ℝ x ω ^ (n + 1) * H ω)) fun ω _ => by
        --> ω : Space;  x✝ : ‖ω‖ = 1
        --> ⊢ pd x (fun x_1 => inner ℝ x x_1 ^ n * H x_1) ω - inner ℝ x ω * (pd ω (fun x_1 => inner ℝ x x_1 ^ n * H x_1) ω + 2 * (inner ℝ x ω ^ n * H ω)) = ↑n * (inner ℝ x ω ^ (n - 1) * H ω) + inner ℝ x ω ^ n * pd x H ω - (↑n + ↑l + 2) * (inner ℝ x ω ^ (n + 1) * H ω)
        simp only [hd, Harmonic.euler h.smooth h.hom, real_inner_self_eq_norm_sq, hx]
        --> ⊢ ↑n * inner ℝ x ω ^ (n - 1) * 1 ^ 2 * H ω + inner ℝ x ω ^ n * pd x H ω - inner ℝ x ω * (↑n * inner ℝ x ω ^ (n - 1) * inner ℝ x ω * H ω + inner ℝ x ω ^ n * (↑l * H ω) + 2 * (inner ℝ x ω ^ n * H ω)) = …
        rcases n with _ | n <;> simp <;> ring] at p
    --> p : ∫ (ω : Space), ↑n * (inner ℝ x ω ^ (n - 1) * H ω) + inner ℝ x ω ^ n * pd x H ω - (↑n + ↑l + 2) * (inner ℝ x ω ^ (n + 1) * H ω) ∂solidAngle = 0
    rw [sph_sub _ _ (by fun_prop) (by fun_prop), sph_add _ _ (by fun_prop) (by fun_prop), integral_const_mul,
      integral_const_mul, e1, ih (n - 1) (by omega) h] at p
    --> p : ↑n * (lamb (n - 1) l * H x) + ↑l * lamb n (l - 1) * H x - (↑n + ↑l + 2) * ∫ (a : Space), inner ℝ x a ^ (n + 1) * H a ∂solidAngle = 0
    rw [lamb_succ]; field_simp; /-> ⊢ (∫ (ω : Space), inner ℝ x ω ^ (n + 1) * H ω ∂solidAngle) * (↑n + ↑l + 2) = (↑n * lamb (n - 1) l + ↑l * lamb n (l - 1)) * H x -/ linarith

theorem lamb_nonneg (n : ℕ) : ∀ l, 0 ≤ lamb n l := by
  induction n using Nat.strong_induction_on with | _ n ih => ?_
  --> ih : ∀ m < n, ∀ (l : ℕ), 0 ≤ lamb m l
  intro l; rcases n with _ | n
  --> l : ℕ;  ih : ∀ m < 0, ∀ (l : ℕ), 0 ≤ lamb m l  ⊢ 0 ≤ lamb 0 l
  · rw [lamb]; simp only [if_true]; /-> ⊢ 0 ≤ if l = 0 then 4 * π else 0 -/ split_ifs <;> positivity
  --> l : ℕ;  ih : ∀ m < n + 1, ∀ (l : ℕ), 0 ≤ lamb m l  ⊢ 0 ≤ lamb (n + 1) l
  · have := ih (n - 1) (by omega) l; have := ih n (by omega) (l - 1); rw [lamb_succ]; /-> this✝ : 0 ≤ lamb (n - 1) l;  this : 0 ≤ lamb n (l - 1)  ⊢ 0 ≤ (↑n * lamb (n - 1) l + ↑l * lamb n (l - 1)) / (↑n + ↑l + 2) -/ positivity
theorem lamb_zero (n : ℕ) : ∀ l, n < l → lamb n l = 0 := by
  induction n using Nat.strong_induction_on with | _ n ih => ?_
  intro l h; rcases n with _ | n
  · rw [lamb]; simp [h.ne']
  · rw [lamb_succ, ih (n - 1) (by omega) l (by omega), ih n (by omega) (l - 1) (by omega)]; simp
theorem lamb_pos (n : ℕ) : 0 < lamb n n := by
  induction n with
  | zero => rw [lamb]; simp [pi_pos]
  | succ n ih => have := lamb_nonneg (n - 1) (n + 1); rw [lamb_succ, Nat.add_sub_cancel]; positivity

def Zn (l : ℕ) (x y : Space) : ℝ := ∑ k ∈ range (2 * l + 1), Y l k x * Y l k y
@[fun_prop] theorem Zn_cont (l x) : Continuous (Zn l x) := by unfold Zn; /-> ⊢ Continuous fun y => ∑ k ∈ range (2 * l + 1), Y l k x * Y l k y -/ fun_prop
theorem Zn_comm (l x y) : Zn l x y = Zn l y x := by simp only [Zn, mul_comm]
theorem Zn_smul (l x y) (t : ℝ) : Zn l x (t • y) = t ^ l * Zn l x y := by
  simp only [Zn, mul_sum]; /-> ⊢ ∑ k ∈ range (2 * l + 1), Y l k x * Y l k (t • y) = ∑ i ∈ range (2 * l + 1), t ^ l * (Y l i x * Y l i y) -/ exact sum_congr rfl fun k hk => by rw [Y_smul (mem_range.1 hk)]; /-> k : ℕ;  hk : k ∈ range (2 * l + 1)  ⊢ Y l k x * (t ^ l * Y l k y) = t ^ l * (Y l k x * Y l k y) -/ ring
theorem Zn_int {l k} (h : k < 2 * l + 1) (L x) :
    ∫ ω, Zn L x ω * Y l k ω ∂solidAngle = if L = l then Y l k x else 0 := by
  simp only [Zn, sum_mul, mul_assoc]
  --> ⊢ ∫ (ω : Space), ∑ x_1 ∈ range (2 * L + 1), Y L x_1 x * (Y L x_1 ω * Y l k ω) ∂solidAngle = if L = l then Y l k x else 0
  rw [sph_sum _ _ (by fun_prop), sum_congr rfl fun j hj => by rw [integral_const_mul, Y_orth (mem_range.1 hj) h]]
  --> ⊢ (∑ j ∈ range (2 * L + 1), Y L j x * if L = l ∧ j = k then 1 else 0) = if L = l then Y l k x else 0
  by_cases e : L = l
  --> e : L = l
  · subst e; /-> h : k < 2 * L + 1  ⊢ (∑ j ∈ range (2 * L + 1), Y L j x * if L = L ∧ j = k then 1 else 0) = if L = L then Y L k x else 0 -/ simp only [true_and, mul_ite, mul_one, mul_zero, sum_ite_eq', mem_range, h]
  --> e : ¬L = l
  · simp [e]

theorem polar_ex (y : Space) : ∃ ω : Space, ‖ω‖ = 1 ∧ y = ‖y‖ • ω := by
  by_cases h : y = 0
  · exact ⟨unit 0, by simp [unit], by simp [h]⟩
  · exact ⟨‖y‖⁻¹ • y, by simp [norm_smul, h], by simp [smul_smul, h]⟩

theorem sph_zero {f : Space → ℝ} (hf : Continuous f) (h : f =ᵐ[solidAngle] 0) {y : Space} (hy : ‖y‖ = 1) : f y = 0 := by
  let g : Space → ℝ := fun z => f ((max ‖z‖ (1 / 2))⁻¹ • z) ^ 2 * max 0 (1 / 2 - |‖z‖ - 1|)
  have hg : Continuous g := by
    have : Continuous fun z : Space => (max ‖z‖ (1 / 2 : ℝ))⁻¹ := Continuous.inv₀ (by fun_prop) fun z => by positivity
    fun_prop
  have hk : HasCompactSupport g := HasCompactSupport.intro (isCompact_closedBall 0 2) fun z hz => by
    --> z : Space;  hz : z ∉ Metric.closedBall 0 2  ⊢ g z = 0
    simp only [Metric.mem_closedBall, dist_zero_right, not_le] at hz
    --> hz : 2 < ‖z‖
    simp only [g]; /-> ⊢ f ((max ‖z‖ (1 / 2))⁻¹ • z) ^ 2 * max 0 (1 / 2 - |‖z‖ - 1|) = 0 -/ rw [max_eq_left (a := (0 : ℝ)) (by linarith [le_abs_self (‖z‖ - 1)]), mul_zero]
  have i0 : ∫ z, g z = 0 := by
    rw [integral_radius_solidAngle (hg.integrable_of_hasCompactSupport hk)]
    --> ⊢ ∫ (r : ℝ) in Set.Ioi 0, r ^ 2 * ∫ (ω : Space), g (r • ω) ∂solidAngle = 0
    refine setIntegral_eq_zero_of_forall_eq_zero fun r hr => ?_
    --> r : ℝ;  hr : r ∈ Set.Ioi 0
    rw [integral_eq_zero_of_ae, mul_zero]
    --> ⊢ (fun ω => g (r • ω)) =ᵐ[solidAngle] 0
    filter_upwards [h, Sphere.ae_norm] with ω h1 h2
    --> ω : Space;  h1 : f ω = 0 ω;  h2 : ‖ω‖ = 1  ⊢ g (r • ω) = 0 ω
    have hr : 0 < r := hr
    simp only [g, norm_smul, h2, mul_one, Real.norm_of_nonneg hr.le, Pi.zero_apply] at h1 ⊢
    --> h1 : f ω = 0  ⊢ f ((max r (1 / 2))⁻¹ • r • ω) ^ 2 * max 0 (1 / 2 - |r - 1|) = 0
    rcases le_total r (1 / 2) with c | c
    --> c : r ≤ 1 / 2
    · rw [max_eq_left (a := (0 : ℝ)) (by linarith [neg_le_abs (r - 1)]), mul_zero]
    --> c : 1 / 2 ≤ r
    · rw [max_eq_left c, inv_smul_smul₀ hr.ne', h1]; /-> ⊢ 0 ^ 2 * max 0 (1 / 2 - |r - 1|) = 0 -/ simp
  by_contra ne
  --> ne : ¬f y = 0  ⊢ False
  refine (hg.integral_pos_of_hasCompactSupport_nonneg_nonzero (μ := volume) hk (fun z => by simp only [g, Pi.zero_apply]; positivity) (x := y) ?_).ne' i0
  --> ⊢ g y ≠ 0
  norm_num [g, hy, ne]

theorem pow_expand (n : ℕ) {m} (hm : n < m) {x y : Space} (hx : ‖x‖ = 1) (hy : ‖y‖ = 1) :
    inner ℝ x y ^ n = ∑ L ∈ range m, lamb n L * Zn L x y := by
  have hc : Continuous fun y : Space => inner ℝ x y ^ n - ∑ L ∈ range m, lamb n L * Zn L x y := by fun_prop
  refine sub_eq_zero.1 (sph_zero hc (solidHarmonic_basis.complete _ (Sphere.memLp hc) ?_) hy)
  --> ⊢ ∀ (i : (l : ℕ) × ↥(Icc (-↑l) ↑l)), ∫ (x_1 : Space), solidHarmonic i.fst (↑i.snd) x_1 * (inner ℝ x x_1 ^ n - ∑ L ∈ range m, lamb n L * Zn L x x_1) ∂solidAngle = 0
  rintro ⟨l, k, hk⟩
  --> l : ℕ;  k : ℤ;  hk : k ∈ Icc (-↑l) ↑l
  --> ⊢ ∫ (x_1 : Space), solidHarmonic ⟨l, ⟨k, hk⟩⟩.fst (↑⟨l, ⟨k, hk⟩⟩.snd) x_1 * … ∂solidAngle = 0
  obtain ⟨j, hj, rfl⟩ : ∃ j : ℕ, j < 2 * l + 1 ∧ k = (j : ℤ) - l := ⟨(k + l).toNat, by simp only [mem_Icc] at hk; /-> hk : -↑l ≤ k ∧ k ≤ ↑l  ⊢ (k + ↑l).toNat < 2 * l + 1 ∧ k = ↑(k + ↑l).toNat - ↑l -/ omega⟩
  --> ⊢ ∫ (x_1 : Space), solidHarmonic ⟨l, ⟨↑j - ↑l, hk⟩⟩.fst (↑⟨l, ⟨↑j - ↑l, hk⟩⟩.snd) x_1 * … ∂solidAngle = 0
  change ∫ ω, Y l j ω * _ ∂solidAngle = 0
  --> ⊢ ∫ (ω : Space), Y l j ω * (inner ℝ x ω ^ n - ∑ L ∈ range m, lamb n L * Zn L x ω) ∂solidAngle = 0
  simp only [mul_comm (Y l j _), sub_mul, sum_mul, mul_assoc]
  --> ⊢ ∫ (ω : Space), inner ℝ x ω ^ n * Y l j ω - ∑ x_1 ∈ range m, lamb n x_1 * (Zn x_1 x ω * Y l j ω) ∂solidAngle = 0
  rw [sph_sub _ _ (by fun_prop) (by fun_prop), sph_sum _ _ (by fun_prop), funk n hx (Y_harm hj)]
  --> ⊢ lamb n l * Y l j x - ∑ i ∈ range m, ∫ (ω : Space), lamb n i * (Zn i x ω * Y l j ω) ∂solidAngle = 0
  simp only [integral_const_mul, Zn_int hj, mul_ite, mul_zero, sum_ite_eq', mem_range]
  --> ⊢ (lamb n l * Y l j x - if l < m then lamb n l * Y l j x else 0) = 0
  split_ifs with c
  --> c : l < m  ⊢ lamb n l * Y l j x - lamb n l * Y l j x = 0
  · simp
  --> c : ¬l < m  ⊢ lamb n l * Y l j x - 0 = 0
  · simp [lamb_zero n l (by omega)]

theorem pow_expand' (n : ℕ) {m} (hm : n < m) (x y : Space) :
    inner ℝ x y ^ n = ∑ L ∈ range m, lamb n L * (‖x‖ ^ (n - L) * ‖y‖ ^ (n - L) * Zn L x y) := by
  obtain ⟨a, ha, ea⟩ := polar_ex x
  --> a : Space;  ha : ‖a‖ = 1;  ea : x = ‖x‖ • a
  obtain ⟨b, hb, eb⟩ := polar_ex y
  --> b : Space;  hb : ‖b‖ = 1;  eb : y = ‖y‖ • b
  generalize ‖x‖ = r at *; generalize ‖y‖ = s at *
  --> r : ℝ;  ea : x = r • a;  s : ℝ;  eb : y = s • b
  --> ⊢ inner ℝ x y ^ n = ∑ L ∈ range m, lamb n L * (r ^ (n - L) * s ^ (n - L) * Zn L x y)
  subst ea eb
  --> ⊢ inner ℝ (r • a) (s • b) ^ n = ∑ L ∈ range m, lamb n L * (r ^ (n - L) * s ^ (n - L) * Zn L (r • a) (s • b))
  rw [real_inner_smul_left, real_inner_smul_right, mul_pow, mul_pow, pow_expand n hm ha hb, mul_sum, mul_sum]
  --> ⊢ ∑ i ∈ range m, r ^ n * (s ^ n * (lamb n i * Zn i a b)) = …
  refine sum_congr rfl fun L _ => ?_
  --> L : ℕ;  x✝ : L ∈ range m
  --> ⊢ r ^ n * (s ^ n * (lamb n L * Zn L a b)) = lamb n L * (r ^ (n - L) * s ^ (n - L) * Zn L (r • a) (s • b))
  rcases lt_or_ge n L with c | c
  --> c : n < L
  · simp [lamb_zero n L c]
  --> c : L ≤ n
  · obtain ⟨d, rfl⟩ := Nat.exists_eq_add_of_le c
    --> d : ℕ;  hm : L + d < m;  c : L ≤ L + d
    --> ⊢ r ^ (L + d) * (s ^ (L + d) * (lamb (L + d) L * Zn L a b)) = lamb (L + d) L * (r ^ (L + d - L) * s ^ (L + d - L) * Zn L (r • a) (s • b))
    rw [Zn_smul, Zn_comm L (r • a), Zn_smul, Zn_comm L b, Nat.add_sub_cancel_left]; /-> ⊢ … = lamb (L + d) L * (r ^ d * s ^ d * (s ^ L * (r ^ L * Zn L a b))) -/ ring

theorem Zn_poly {x y : Space} (hx : ‖x‖ = 1) (hy : ‖y‖ = 1) {m} (l : ℕ) (h : l < m) :
    Zn l x y = ∑ i ∈ range m, zc l i * inner ℝ x y ^ i := by
  induction l using Nat.strong_induction_on with | _ l ih => ?_
  --> ih : ∀ m_1 < l, m_1 < m → Zn m_1 x y = ∑ i ∈ range m, zc m_1 i * inner ℝ x y ^ i
  have e := pow_expand l (Nat.lt_succ_self l) hx hy
  --> e : inner ℝ x y ^ l = ∑ L ∈ range l.succ, lamb l L * Zn L x y
  rw [sum_range_succ, sum_congr rfl fun L hL => by rw [ih L (mem_range.1 hL) ((mem_range.1 hL).trans h)]] at e
  --> e : inner ℝ x y ^ l = ∑ L ∈ range l, lamb l L * ∑ i ∈ range m, zc L i * inner ℝ x y ^ i + lamb l l * Zn l x y
  have z (i) : zc l i = ((if i = l then 1 else 0) - ∑ L ∈ range l, lamb l L * zc L i) / lamb l l := by rw [zc]
  simp only [z, div_mul_eq_mul_div, ← sum_div, sub_mul, sum_sub_distrib, ite_mul, one_mul, zero_mul, sum_ite_eq', mem_range, h, if_true, sum_mul]
  --> ⊢ Zn l x y = (inner ℝ x y ^ l - ∑ x_1 ∈ range m, ∑ i ∈ range l, lamb l i * zc i x_1 * inner ℝ x y ^ x_1) / lamb l l
  rw [sum_comm, eq_div_iff (lamb_pos l).ne']
  --> ⊢ Zn l x y * lamb l l = inner ℝ x y ^ l - ∑ y_1 ∈ range l, ∑ x_1 ∈ range m, lamb l y_1 * zc y_1 x_1 * inner ℝ x y ^ x_1
  simp only [mul_sum, mul_assoc] at e ⊢; /-> e : inner ℝ x y ^ l = ∑ x_1 ∈ range l, ∑ i ∈ range m, lamb l x_1 * (zc x_1 i * inner ℝ x y ^ i) + lamb l l * Zn l x y  ⊢ Zn l x y * lamb l l = inner ℝ x y ^ l - ∑ x_1 ∈ range l, ∑ x_2 ∈ range m, lamb l x_1 * (zc x_1 x_2 * inner ℝ x y ^ x_2) -/ linarith

theorem Zn_self {x : Space} (hx : ‖x‖ = 1) (l) : Zn l x x = zone l := by
  rw [Zn_poly hx hx l (Nat.lt_succ_self l), zone]; /-> ⊢ ∑ i ∈ range l.succ, zc l i * inner ℝ x x ^ i = ∑ i ∈ range (l + 1), zc l i -/ simp [hx]

def Ga (L M l k l' k' : ℕ) : ℝ := ∫ ω, Y L M ω * Y l k ω * Y l' k' ω ∂solidAngle
theorem Ga_swap (L M l k l' k') : Ga L M l k l' k' = Ga L M l' k' l k := by simp only [Ga, mul_right_comm]
theorem Ga_swap' (L M l k l' k') : Ga L M l k l' k' = Ga l k L M l' k' := by simp only [Ga, mul_comm]

theorem rule1 (L l) {l' k'} (h : k' < 2 * l' + 1) {x : Space} (hx : ‖x‖ = 1) :
    ∑ M ∈ range (2 * L + 1), ∑ k ∈ range (2 * l + 1), Ga L M l k l' k' * (Y L M x * Y l k x) = Xi L l l' * Y l' k' x := by
  trans ∫ ω, Zn L x ω * Zn l x ω * Y l' k' ω ∂solidAngle
  --> ⊢ … = ∫ (ω : Space), Zn L x ω * Zn l x ω * Y l' k' ω ∂solidAngle
  · simp only [Zn, sum_mul_sum]; simp only [sum_mul]
    --> ⊢ … = ∫ (ω : Space), ∑ x_1 ∈ range (2 * L + 1), ∑ i ∈ range (2 * l + 1), Y L x_1 x * Y L x_1 ω * (Y l i x * Y l i ω) * Y l' k' ω ∂solidAngle
    rw [sph_sum _ _ (by fun_prop)]; refine sum_congr rfl fun M _ => ?_
    --> M : ℕ;  x✝ : M ∈ range (2 * L + 1)
    --> ⊢ … = ∫ (ω : Space), ∑ i ∈ range (2 * l + 1), Y L M x * Y L M ω * (Y l i x * Y l i ω) * Y l' k' ω ∂solidAngle
    rw [sph_sum _ _ (by fun_prop)]; refine sum_congr rfl fun k _ => ?_
    --> k : ℕ;  x✝ : k ∈ range (2 * l + 1)
    --> ⊢ … = ∫ (ω : Space), Y L M x * Y L M ω * (Y l k x * Y l k ω) * Y l' k' ω ∂solidAngle
    rw [Ga, ← integral_mul_const]; congr 1; ext; /-> ⊢ Y L M x✝ * Y l k x✝ * Y l' k' x✝ * (Y L M x * Y l k x) = Y L M x * Y L M x✝ * (Y l k x * Y l k x✝) * Y l' k' x✝ -/ ring
  --> ⊢ ∫ (ω : Space), Zn L x ω * Zn l x ω * Y l' k' ω ∂solidAngle = Xi L l l' * Y l' k' x
  · rw [solidAngle_congr (g := fun ω => ∑ i ∈ range (L + 1), ∑ j ∈ range (l + 1), zc L i * zc l j * (inner ℝ x ω ^ (i + j) * Y l' k' ω))
      fun ω hω => by
        --> ω : Space;  hω : ‖ω‖ = 1
        --> ⊢ Zn L x ω * Zn l x ω * Y l' k' ω = ∑ i ∈ range (L + 1), ∑ j ∈ range (l + 1), zc L i * zc l j * (inner ℝ x ω ^ (i + j) * Y l' k' ω)
        rw [Zn_poly hx hω L (Nat.lt_succ_self L), Zn_poly hx hω l (Nat.lt_succ_self l), sum_mul_sum]
        --> ⊢ (∑ i ∈ range L.succ, ∑ j ∈ range l.succ, zc L i * inner ℝ x ω ^ i * (zc l j * inner ℝ x ω ^ j)) * Y l' k' ω = …
        simp only [sum_mul]; /-> ⊢ ∑ x_1 ∈ range L.succ, ∑ i ∈ range l.succ, zc L x_1 * inner ℝ x ω ^ x_1 * (zc l i * inner ℝ x ω ^ i) * Y l' k' ω = … -/ exact sum_congr rfl fun _ _ => sum_congr rfl fun _ _ => by ring]
    --> ⊢ ∫ (ω : Space), ∑ i ∈ range (L + 1), ∑ j ∈ range (l + 1), zc L i * zc l j * (inner ℝ x ω ^ (i + j) * Y l' k' ω) ∂solidAngle = Xi L l l' * Y l' k' x
    simp only [Xi, sum_mul]
    --> ⊢ … = ∑ x_1 ∈ range (L + 1), ∑ i ∈ range (l + 1), zc L x_1 * zc l i * lamb (x_1 + i) l' * Y l' k' x
    rw [sph_sum _ _ (by fun_prop)]; refine sum_congr rfl fun M _ => ?_
    --> M : ℕ;  x✝ : M ∈ range (L + 1)
    --> ⊢ ∫ (ω : Space), ∑ j ∈ range (l + 1), zc L M * zc l j * (inner ℝ x ω ^ (M + j) * Y l' k' ω) ∂solidAngle = ∑ i ∈ range (l + 1), zc L M * zc l i * lamb (M + i) l' * Y l' k' x
    rw [sph_sum _ _ (by fun_prop)]; refine sum_congr rfl fun k _ => ?_
    --> k : ℕ;  x✝ : k ∈ range (l + 1)
    --> ⊢ ∫ (ω : Space), zc L M * zc l k * (inner ℝ x ω ^ (M + k) * Y l' k' ω) ∂solidAngle = zc L M * zc l k * lamb (M + k) l' * Y l' k' x
    rw [integral_const_mul, funk _ hx (Y_harm h)]; /-> ⊢ zc L M * zc l k * (lamb (M + k) l' * Y l' k' x) = zc L M * zc l k * lamb (M + k) l' * Y l' k' x -/ ring

theorem rule2 (L l) {l' k' l'' k''} (h : k' < 2 * l' + 1) (h' : k'' < 2 * l'' + 1) :
    ∑ M ∈ range (2 * L + 1), ∑ k ∈ range (2 * l + 1), Ga L M l k l' k' * Ga L M l k l'' k'' =
      if l' = l'' ∧ k' = k'' then Xi L l l' else 0 := by
  trans ∫ ω, Xi L l l' * (Y l' k' ω * Y l'' k'' ω) ∂solidAngle
  --> ⊢ … = ∫ (ω : Space), Xi L l l' * (Y l' k' ω * Y l'' k'' ω) ∂solidAngle
  · rw [solidAngle_congr fun ω hω => by rw [← mul_assoc, ← rule1 L l h hω]]
    --> ⊢ … = ∫ (ω : Space), (∑ M ∈ range (2 * L + 1), ∑ k ∈ range (2 * l + 1), Ga L M l k l' k' * (Y L M ω * Y l k ω)) * Y l'' k'' ω ∂solidAngle
    simp only [sum_mul]
    --> ⊢ … = ∫ (ω : Space), ∑ x ∈ range (2 * L + 1), ∑ i ∈ range (2 * l + 1), Ga L x l i l' k' * (Y L x ω * Y l i ω) * Y l'' k'' ω ∂solidAngle
    rw [sph_sum _ _ (by fun_prop)]; refine sum_congr rfl fun M _ => ?_
    --> M : ℕ;  x✝ : M ∈ range (2 * L + 1)
    --> ⊢ … = ∫ (ω : Space), ∑ i ∈ range (2 * l + 1), Ga L M l i l' k' * (Y L M ω * Y l i ω) * Y l'' k'' ω ∂solidAngle
    rw [sph_sum _ _ (by fun_prop)]; refine sum_congr rfl fun k _ => ?_
    --> k : ℕ;  x✝ : k ∈ range (2 * l + 1)
    --> ⊢ … = ∫ (ω : Space), Ga L M l k l' k' * (Y L M ω * Y l k ω) * Y l'' k'' ω ∂solidAngle
    simp only [mul_assoc (Ga ..), integral_const_mul]; /-> ⊢ … = Ga L M l k l' k' * ∫ (a : Space), Y L M a * Y l k a * Y l'' k'' a ∂solidAngle -/ rfl
  --> ⊢ ∫ (ω : Space), Xi L l l' * (Y l' k' ω * Y l'' k'' ω) ∂solidAngle = …
  · rw [integral_const_mul, Y_orth h h']; /-> ⊢ (Xi L l l' * if l' = l'' ∧ k' = k'' then 1 else 0) = if l' = l'' ∧ k' = k'' then Xi L l l' else 0 -/ simp

def Tri (a b c : ℕ) : Prop := a ≤ b + c ∧ b ≤ a + c ∧ c ≤ a + b ∧ (a + b + c) % 2 = 0

theorem Ga_zero {L M l k l' k'} (h0 : M < 2 * L + 1) (h1 : k < 2 * l + 1) (h2 : k' < 2 * l' + 1) (h : ¬Tri L l l') :
    Ga L M l k l' k' = 0 := by
  have key {L M l k l' k'} (h0 : M < 2 * L + 1) (h1 : k < 2 * l + 1) (h2 : k' < 2 * l' + 1) (h : Xi L l l' = 0) : Ga L M l k l' k' = 0 := by
    have e := rule2 L l h2 h2
    --> e : ∑ M ∈ range (2 * L + 1), ∑ k ∈ range (2 * l + 1), Ga L M l k l' k' * Ga L M l k l' k' = if l' = l' ∧ k' = k' then Xi L l l' else 0
    rw [h, ite_self] at e
    --> e : ∑ M ∈ range (2 * L + 1), ∑ k ∈ range (2 * l + 1), Ga L M l k l' k' * Ga L M l k l' k' = 0
    exact mul_self_eq_zero.1 ((sum_eq_zero_iff_of_nonneg fun _ _ => mul_self_nonneg _).1
      ((sum_eq_zero_iff_of_nonneg fun _ _ => sum_nonneg fun _ _ => mul_self_nonneg _).1 e M (mem_range.2 h0)) k (mem_range.2 h1))
  have big {a b c} (h : a + b < c) : Xi a b c = 0 := sum_eq_zero fun i hi => sum_eq_zero fun j hj => by
    --> a b c : ℕ;  h : a + b < c;  i : ℕ;  hi : i ∈ range (a + 1);  j : ℕ;  hj : j ∈ range (b + 1)
    --> ⊢ zc a i * zc b j * lamb (i + j) c = 0
    rw [lamb_zero _ _ (by simp only [mem_range] at hi hj; omega), mul_zero]
  have : L + l < l' ∨ L + l' < l ∨ l + l' < L ∨ (L + l + l') % 2 = 1 := by unfold Tri at h; /-> h : ¬(L ≤ l + l' ∧ l ≤ L + l' ∧ l' ≤ L + l ∧ (L + l + l') % 2 = 0) -/ omega
  rcases this with c | c | c | c
  --> c : L + l < l'
  · exact key h0 h1 h2 (big c)
  --> c : L + l' < l
  · rw [Ga_swap]; /-> ⊢ Ga L M l' k' l k = 0 -/ exact key h0 h2 h1 (big c)
  --> c : l + l' < L
  · rw [Ga_swap', Ga_swap]; /-> ⊢ Ga l k l' k' L M = 0 -/ exact key h1 h2 h0 (big c)
  --> c : (L + l + l') % 2 = 1
  · refine key h0 h1 h2 ?_
    --> ⊢ Xi L l l' = 0
    have z : ∫ ω, Xi L l l' * (Y l' k' ω * Y l' k' ω) ∂solidAngle = ∫ _ω, 0 ∂solidAngle := solidAngle_congr fun x hx => by
      --> x : Space;  hx : ‖x‖ = 1  ⊢ Xi L l l' * (Y l' k' x * Y l' k' x) = 0
      have a := rule1 L l h2 (x := (-1 : ℝ) • x) (by simpa using hx)
      --> a : ∑ M ∈ range (2 * L + 1), ∑ k ∈ range (2 * l + 1), Ga L M l k l' k' * (Y L M (-1 • x) * Y l k (-1 • x)) = Xi L l l' * Y l' k' (-1 • x)
      rw [sum_congr rfl fun M hM => sum_congr rfl fun k hk => show _ = (-1) ^ (L + l) * (Ga L M l k l' k' * (Y L M x * Y l k x)) by
        rw [Y_smul (mem_range.1 hM), Y_smul (mem_range.1 hk)]; ring] at a
      --> a : ∑ M ∈ range (2 * L + 1), ∑ k ∈ range (2 * l + 1), (-1) ^ (L + l) * (Ga L M l k l' k' * (Y L M x * Y l k x)) = Xi L l l' * Y l' k' (-1 • x)
      simp only [← mul_sum] at a
      --> a : (-1) ^ (L + l) * ∑ i ∈ range (2 * L + 1), ∑ i_1 ∈ range (2 * l + 1), Ga L i l i_1 l' k' * (Y L i x * Y l i_1 x) = Xi L l l' * Y l' k' (-1 • x)
      have s : (-1 : ℝ) ^ (L + l) = (-1) ^ (l' + 1) := by
        rw [neg_one_pow_eq_pow_mod_two, neg_one_pow_eq_pow_mod_two (n := l' + 1)]; congr 1; /-> ⊢ (L + l) % 2 = (l' + 1) % 2 -/ omega
      rw [rule1 L l h2 hx, Y_smul h2, s] at a
      --> a : (-1) ^ (l' + 1) * (Xi L l l' * Y l' k' x) = Xi L l l' * ((-1) ^ l' * Y l' k' x)
      refine mul_left_cancel₀ (show (-1 : ℝ) ^ l' ≠ 0 by simp) ?_
      --> ⊢ (-1) ^ l' * (Xi L l l' * (Y l' k' x * Y l' k' x)) = (-1) ^ l' * 0
      linear_combination (-Y l' k' x / 2) * a
    rw [integral_const_mul, Y_orth h2 h2] at z; /-> z : (Xi L l l' * if l' = l' ∧ k' = k' then 1 else 0) = ∫ (_ω : Space), 0 ∂solidAngle -/ simpa using z

theorem rule3 {L l l' k'} (h : k' < 2 * l' + 1) (t : l' ≤ L + l) (x : Space) :
    ∑ M ∈ range (2 * L + 1), ∑ k ∈ range (2 * l + 1), Ga L M l k l' k' * (Y L M x * Y l k x) =
      Xi L l l' * ‖x‖ ^ (L + l - l') * Y l' k' x := by
  obtain ⟨a, ha, ea⟩ := polar_ex x
  --> a : Space;  ha : ‖a‖ = 1;  ea : x = ‖x‖ • a
  generalize ‖x‖ = r at *; subst ea
  --> r : ℝ
  --> ⊢ ∑ M ∈ range (2 * L + 1), ∑ k ∈ range (2 * l + 1), Ga L M l k l' k' * (Y L M (r • a) * Y l k (r • a)) = Xi L l l' * r ^ (L + l - l') * Y l' k' (r • a)
  rw [sum_congr rfl fun M hM => sum_congr rfl fun k hk => show _ = r ^ (L + l) * (Ga L M l k l' k' * (Y L M a * Y l k a)) by
    rw [Y_smul (mem_range.1 hM), Y_smul (mem_range.1 hk)]; /-> ⊢ Ga L M l k l' k' * (r ^ L * Y L M a * (r ^ l * Y l k a)) = … -/ ring]
  --> ⊢ ∑ M ∈ range (2 * L + 1), ∑ k ∈ range (2 * l + 1), r ^ (L + l) * (Ga L M l k l' k' * (Y L M a * Y l k a)) = …
  simp only [← mul_sum]
  --> ⊢ r ^ (L + l) * ∑ i ∈ range (2 * L + 1), ∑ i_1 ∈ range (2 * l + 1), Ga L i l i_1 l' k' * (Y L i a * Y l i_1 a) = …
  rw [rule1 L l h ha, Y_smul h, ← pow_sub_mul_pow r t]; /-> ⊢ r ^ (L + l - l') * r ^ l' * (Xi L l l' * Y l' k' a) = Xi L l l' * r ^ (L + l - l') * (r ^ l' * Y l' k' a) -/ ring

structure Rep (d : ℕ) (c : ℕ → ℕ → ℝ) (f : Space → ℝ) : Prop where
  zero : ∀ a b, d < a + b → c a b = 0
  eq : ∀ x n m, d < n → d < m → f x = ∑ a ∈ range n, ∑ b ∈ range m, c a b * (x 0 ^ a * x 1 ^ b * x 2 ^ (d - a - b))

namespace Rep
variable {d : ℕ} {c c' : ℕ → ℕ → ℝ} {f f' : Space → ℝ}
theorem congr {d'} (h : Rep d c f) (e0 : d' = d) (e : ∀ a b, c' a b = c a b) (e' : ∀ x, f' x = f x) : Rep d' c' f' := by
  rwa [e0, funext₂ e, funext e']
theorem add (h : Rep d c f) (h' : Rep d c' f') : Rep d (fun a b => c a b + c' a b) fun x => f x + f' x :=
  ⟨fun a b e => by simp [h.zero a b e, h'.zero a b e], fun x n m hn hm => by
    --> ⊢ f x + f' x = ∑ a ∈ range n, ∑ b ∈ range m, (c a b + c' a b) * (x.ofLp 0 ^ a * x.ofLp 1 ^ b * x.ofLp 2 ^ (d - a - b))
    simp only [h.eq x n m hn hm, h'.eq x n m hn hm, add_mul, sum_add_distrib]⟩
theorem mul (h : Rep d c f) (t : ℝ) : Rep d (fun a b => t * c a b) fun x => t * f x :=
  ⟨fun a b e => by simp [h.zero a b e], fun x n m hn hm => by simp only [h.eq x n m hn hm, mul_sum, mul_assoc]⟩
theorem mz (h : Rep d c f) : Rep (d + 1) c fun x => x 2 * f x :=
  ⟨fun a b e => h.zero a b (by omega), fun x n m hn hm => by
    --> ⊢ x.ofLp 2 * f x = ∑ a ∈ range n, ∑ b ∈ range m, c a b * (x.ofLp 0 ^ a * x.ofLp 1 ^ b * x.ofLp 2 ^ (d + 1 - a - b))
    simp only [h.eq x n m (by omega) (by omega), mul_sum]
    --> ⊢ ∑ x_1 ∈ range n, ∑ i ∈ range m, x.ofLp 2 * (c x_1 i * (x.ofLp 0 ^ x_1 * x.ofLp 1 ^ i * x.ofLp 2 ^ (d - x_1 - i))) = ∑ x_1 ∈ range n, ∑ x_2 ∈ range m, c x_1 x_2 * (x.ofLp 0 ^ x_1 * x.ofLp 1 ^ x_2 * x.ofLp 2 ^ (d + 1 - x_1 - x_2))
    refine sum_congr rfl fun a _ => sum_congr rfl fun b _ => ?_
    --> a : ℕ;  x✝¹ : a ∈ range n;  b : ℕ;  x✝ : b ∈ range m
    --> ⊢ x.ofLp 2 * (c a b * (x.ofLp 0 ^ a * x.ofLp 1 ^ b * x.ofLp 2 ^ (d - a - b))) = c a b * (x.ofLp 0 ^ a * x.ofLp 1 ^ b * x.ofLp 2 ^ (d + 1 - a - b))
    rcases lt_or_ge d (a + b) with e | e
    --> e : d < a + b
    · simp [h.zero a b e]
    --> e : a + b ≤ d
    · rw [show d + 1 - a - b = d - a - b + 1 by omega]; /-> ⊢ … = c a b * (x.ofLp 0 ^ a * x.ofLp 1 ^ b * x.ofLp 2 ^ (d - a - b + 1)) -/ ring⟩
theorem mx (h : Rep d c f) : Rep (d + 1) (fun a b => if a = 0 then 0 else c (a - 1) b) fun x => x 0 * f x :=
  ⟨fun a b e => by split_ifs; rfl; exact h.zero _ _ (by omega), fun x n m hn hm => by
    --> ⊢ x.ofLp 0 * f x = ∑ a ∈ range n, ∑ b ∈ range m, (if a = 0 then 0 else c (a - 1) b) * (x.ofLp 0 ^ a * x.ofLp 1 ^ b * x.ofLp 2 ^ (d + 1 - a - b))
    obtain ⟨n, rfl⟩ : ∃ k, n = k + 1 := ⟨n - 1, by omega⟩
    --> ⊢ x.ofLp 0 * f x = ∑ a ∈ range (n + 1), …
    rw [sum_range_succ']
    --> ⊢ x.ofLp 0 * f x = ∑ k ∈ range n, ∑ b ∈ range m, (if k + 1 = 0 then 0 else c (k + 1 - 1) b) * (x.ofLp 0 ^ (k + 1) * x.ofLp 1 ^ b * x.ofLp 2 ^ (d + 1 - (k + 1) - b)) + ∑ b ∈ range m, (if 0 = 0 then 0 else c (0 - 1) b) * (x.ofLp 0 ^ 0 * x.ofLp 1 ^ b * x.ofLp 2 ^ (d + 1 - 0 - b))
    simp only [h.eq x n m (by omega) (by omega), mul_sum, if_true, zero_mul, sum_const_zero, add_zero]
    --> ⊢ ∑ x_1 ∈ range n, ∑ i ∈ range m, x.ofLp 0 * (c x_1 i * (x.ofLp 0 ^ x_1 * x.ofLp 1 ^ i * x.ofLp 2 ^ (d - x_1 - i))) = ∑ x_1 ∈ range n, ∑ x_2 ∈ range m, (if x_1 + 1 = 0 then 0 else c (x_1 + 1 - 1) x_2) * (x.ofLp 0 ^ (x_1 + 1) * x.ofLp 1 ^ x_2 * x.ofLp 2 ^ (d + 1 - (x_1 + 1) - x_2))
    refine sum_congr rfl fun a _ => sum_congr rfl fun b _ => ?_
    --> a : ℕ;  x✝¹ : a ∈ range n;  b : ℕ;  x✝ : b ∈ range m
    --> ⊢ x.ofLp 0 * (c a b * (x.ofLp 0 ^ a * x.ofLp 1 ^ b * x.ofLp 2 ^ (d - a - b))) = (if a + 1 = 0 then 0 else c (a + 1 - 1) b) * (x.ofLp 0 ^ (a + 1) * x.ofLp 1 ^ b * x.ofLp 2 ^ (d + 1 - (a + 1) - b))
    simp; /-> ⊢ … = c a b * (x.ofLp 0 ^ (a + 1) * x.ofLp 1 ^ b * x.ofLp 2 ^ (d - a - b)) -/ ring⟩
theorem my (h : Rep d c f) : Rep (d + 1) (fun a b => if b = 0 then 0 else c a (b - 1)) fun x => x 1 * f x :=
  ⟨fun a b e => by split_ifs; rfl; exact h.zero _ _ (by omega), fun x n m hn hm => by
    --> ⊢ x.ofLp 1 * f x = ∑ a ∈ range n, ∑ b ∈ range m, (if b = 0 then 0 else c a (b - 1)) * (x.ofLp 0 ^ a * x.ofLp 1 ^ b * x.ofLp 2 ^ (d + 1 - a - b))
    obtain ⟨m, rfl⟩ : ∃ k, m = k + 1 := ⟨m - 1, by omega⟩
    --> ⊢ x.ofLp 1 * f x = ∑ a ∈ range n, ∑ b ∈ range (m + 1), …
    simp only [sum_range_succ', h.eq x n m (by omega) (by omega), mul_sum, if_true, zero_mul, add_zero]
    --> ⊢ ∑ x_1 ∈ range n, ∑ i ∈ range m, x.ofLp 1 * (c x_1 i * (x.ofLp 0 ^ x_1 * x.ofLp 1 ^ i * x.ofLp 2 ^ (d - x_1 - i))) = ∑ x_1 ∈ range n, ∑ k ∈ range m, (if k + 1 = 0 then 0 else c x_1 (k + 1 - 1)) * (x.ofLp 0 ^ x_1 * x.ofLp 1 ^ (k + 1) * x.ofLp 2 ^ (d + 1 - x_1 - (k + 1)))
    refine sum_congr rfl fun a _ => sum_congr rfl fun b _ => ?_
    --> a : ℕ;  x✝¹ : a ∈ range n;  b : ℕ;  x✝ : b ∈ range m
    --> ⊢ x.ofLp 1 * (c a b * (x.ofLp 0 ^ a * x.ofLp 1 ^ b * x.ofLp 2 ^ (d - a - b))) = (if b + 1 = 0 then 0 else c a (b + 1 - 1)) * (x.ofLp 0 ^ a * x.ofLp 1 ^ (b + 1) * x.ofLp 2 ^ (d + 1 - a - (b + 1)))
    rw [show d + 1 - a - (b + 1) = d - a - b by omega]; simp; /-> ⊢ … = c a b * (x.ofLp 0 ^ a * x.ofLp 1 ^ (b + 1) * x.ofLp 2 ^ (d - a - b)) -/ ring⟩
theorem mr (h : Rep d c f) : Rep (d + 2) (fun a b => (if a < 2 then 0 else c (a - 2) b) + (if b < 2 then 0 else c a (b - 2)) + c a b)
    fun x => ‖x‖ ^ 2 * f x :=
  ((h.mx.mx.add h.my.my).add h.mz.mz).congr rfl (fun a b => by
    --> ⊢ ((if a < 2 then 0 else c (a - 2) b) + if b < 2 then 0 else c a (b - 2)) + c a b = ((if a = 0 then 0 else if a - 1 = 0 then 0 else c (a - 1 - 1) b) + if b = 0 then 0 else if b - 1 = 0 then 0 else c a (b - 1 - 1)) + c a b
    rcases a with _ | _ | a <;> rcases b with _ | _ | b <;> simp) fun x => by rw [Sphere.norm_sq]; /-> ⊢ (x.ofLp 0 ^ 2 + x.ofLp 1 ^ 2 + x.ofLp 2 ^ 2) * f x = x.ofLp 0 * (x.ofLp 0 * f x) + x.ofLp 1 * (x.ofLp 1 * f x) + x.ofLp 2 * (x.ofLp 2 * f x) -/ ring
end Rep

def phs (s : ℕ) : ℂ := if s = 0 then 1 else -Complex.I
theorem rep_plan (m : ℕ) : ∀ s < 2, Rep m (planc m s) (Harmonic.planar (phs s) m) := by
  induction m with
  | zero =>
    --> ⊢ ∀ s < 2, Rep 0 (planc 0 s) (Harmonic.planar (phs s) 0)
    intro s hs
    --> s : ℕ;  hs : s < 2
    have e (a b) : planc 0 s a b = if s + a + b = 0 then 1 else 0 := by rw [planc]; /-> ⊢ (if 0 = 0 then if s + a + b = 0 then 1 else 0 else (if a = 0 then 0 else planc (0 - 1) s (a - 1) b) + (2 * ↑s - 1) * if b = 0 then 0 else planc (0 - 1) (1 - s) a (b - 1)) = if s + a + b = 0 then 1 else 0 -/ simp
    refine ⟨fun a b h => by rw [e, if_neg (by omega)], fun x n m hn hm => ?_⟩
    --> x : Space;  n : ℕ;  hn : 0 < n;  hm : 0 < m
    --> ⊢ Harmonic.planar (phs s) 0 x = ∑ a ∈ range n, ∑ b ∈ range m, planc 0 s a b * (x.ofLp 0 ^ a * x.ofLp 1 ^ b * x.ofLp 2 ^ (0 - a - b))
    interval_cases s <;> simp [e, Harmonic.planar, phs, ite_and, hn, hm]
  | succ m ih =>
    --> ih : ∀ s < 2, Rep m (planc m s) (Harmonic.planar (phs s) m)
    --> ⊢ ∀ s < 2, Rep (m + 1) (planc (m + 1) s) (Harmonic.planar (phs s) (m + 1))
    intro s hs
    --> s : ℕ;  hs : s < 2
    refine ((ih s hs).mx.add ((ih (1 - s) (by omega)).my.mul (2 * s - 1))).congr rfl (fun a b => by rw [planc]; simp) fun x => ?_
    --> x : Space
    --> ⊢ Harmonic.planar (phs s) (m + 1) x = x.ofLp 0 * Harmonic.planar (phs s) m x + (2 * ↑s - 1) * (x.ofLp 1 * Harmonic.planar (phs (1 - s)) m x)
    interval_cases s <;> simp [Harmonic.planar, phs, pow_succ] <;> ring

theorem rep_raw (m : ℕ) {s} (hs : s < 2) (j : ℕ) : Rep (m + j) (rawc m s j) (Harmonic.raw (phs s) m j) := by
  have z : Rep (m + 0) (rawc m s 0) (Harmonic.raw (phs s) m 0) :=
    ((rep_plan m s hs).mul (∏ i ∈ range m, (2 * i + 1 : ℝ))).congr rfl (fun a b => by rw [rawc]; simp) fun x => rfl
  induction j using Nat.twoStepInduction with
  --> ⊢ Rep (m + 0) (rawc m s 0) (Harmonic.raw (phs s) m 0)
  | zero => exact z
  --> ⊢ Rep (m + 1) (rawc m s 1) (Harmonic.raw (phs s) m 1)
  | one => exact (z.mz.mul (2 * m + 1)).congr rfl (fun a b => by rw [rawc]; simp) fun x => by rw [Harmonic.raw_one]
  | more j h0 h1 =>
    --> h0 : Rep (m + j) (rawc m s j) (Harmonic.raw (phs s) m j)
    --> h1 : Rep (m + (j + 1)) (rawc m s (j + 1)) (Harmonic.raw (phs s) m (j + 1))
    --> ⊢ Rep (m + (j + 2)) (rawc m s (j + 2)) (Harmonic.raw (phs s) m (j + 2))
    refine (((h1.mz.mul (2 * j + 2 * m + 3)).add (h0.mr.mul (-(j + 2 * m + 1)))).mul (j + 2 : ℝ)⁻¹).congr rfl (fun a b => ?_)
      fun x => by rw [Harmonic.raw_step]
    --> a b : ℕ
    --> ⊢ rawc m s (j + 2) a b = (↑j + 2)⁻¹ * ((2 * ↑j + 2 * ↑m + 3) * rawc m s (j + 1) a b + -(↑j + 2 * ↑m + 1) * (((if a < 2 then 0 else rawc m s j (a - 2) b) + if b < 2 then 0 else rawc m s j a (b - 2)) + rawc m s j a b))
    rw [rawc, if_neg (by omega), if_neg (by omega)]
    --> ⊢ ((2 * ↑(j + 2) + 2 * ↑m - 1) * rawc m s (j + 2 - 1) a b - (↑(j + 2) + 2 * ↑m - 1) * (((if a < 2 then 0 else rawc m s (j + 2 - 2) (a - 2) b) + if b < 2 then 0 else rawc m s (j + 2 - 2) a (b - 2)) + rawc m s (j + 2 - 2) a b)) / ↑(j + 2) = …
    simp only [Nat.add_sub_cancel, show j + 2 - 1 = j + 1 from rfl]; push_cast; /-> ⊢ ((2 * (↑j + 2) + 2 * ↑m - 1) * rawc m s (j + 1) a b - (↑j + 2 + 2 * ↑m - 1) * …) / (↑j + 2) = (↑j + 2)⁻¹ * ((2 * ↑j + 2 * ↑m + 3) * rawc m s (j + 1) a b + -(↑j + 2 * ↑m + 1) * (((if a < 2 then 0 else rawc m s j (a - 2) b) + if b < 2 then 0 else rawc m s j a (b - 2)) + rawc m s j a b)) -/ ring

theorem Y_mono {l k} (h : k < 2 * l + 1) (j : ℕ) (x : Space) : (‖x‖ ^ 2) ^ j * Y l k x = hsc l k *
    ∑ a ∈ range (l + 2 * j + 1), ∑ b ∈ range (l + 2 * j + 1 - a), hco l k j a b * (x 0 ^ a * x 1 ^ b * x 2 ^ (l + 2 * j - a - b)) := by
  have am : ((k : ℤ) - l).natAbs = absm l k := by unfold absm; /-> ⊢ (↑k - ↑l).natAbs = k - l + (l - k) -/ omega
  have le : absm l k ≤ l := by unfold absm; /-> ⊢ k - l + (l - k) ≤ l -/ omega
  have r : Rep (l + 2 * j) (hco l k j) fun x => (‖x‖ ^ 2) ^ j * Harmonic.raw (Harmonic.phase ((k : ℤ) - l)) (absm l k) (l - absm l k) x := by
    induction j with
    | zero =>
      --> ⊢ Rep (l + 2 * 0) (hco l k 0) fun x => (‖x‖ ^ 2) ^ 0 * …
      refine (rep_raw (absm l k) (s := if l ≤ k then 0 else 1) (by split_ifs <;> omega) (l - absm l k)).congr (by omega)
        (fun a b => by rw [hco]; simp [le]) fun x => ?_
      --> ⊢ … = Harmonic.raw (phs (if l ≤ k then 0 else 1)) (absm l k) (l - absm l k) x
      by_cases c : l ≤ k <;> simp [c, phs, Harmonic.phase]
    --> ih : Rep (l + 2 * j) (hco l k j) fun x => (‖x‖ ^ 2) ^ j * Harmonic.raw (Harmonic.phase (↑k - ↑l)) (absm l k) (l - absm l k) x
    --> ⊢ Rep (l + 2 * (j + 1)) (hco l k (j + 1)) fun x => (‖x‖ ^ 2) ^ (j + 1) * …
    | succ j ih => exact ih.mr.congr rfl (fun a b => by rw [hco]; simp) fun x => by ring
  have s : Harmonic.scale l ((k : ℤ) - l) = hsc l k := by
    simp only [Harmonic.scale, hsc, am, sub_eq_zero, Nat.cast_inj]
  simp only [Y, Harmonic.solid_eq, am, s]
  --> ⊢ (‖x‖ ^ 2) ^ j * (hsc l k * Harmonic.raw (Harmonic.phase (↑k - ↑l)) (absm l k) (l - absm l k) x) = hsc l k * ∑ x_1 ∈ range (l + 2 * j + 1), ∑ x_2 ∈ range (l + 2 * j + 1 - x_1), hco l k j x_1 x_2 * (x.ofLp 0 ^ x_1 * x.ofLp 1 ^ x_2 * x.ofLp 2 ^ (l + 2 * j - x_1 - x_2))
  rw [mul_left_comm, r.eq x _ _ (Nat.lt_succ_self _) (Nat.lt_succ_self _)]
  --> ⊢ hsc l k * ∑ a ∈ range (l + 2 * j).succ, ∑ b ∈ range (l + 2 * j).succ, hco l k j a b * (x.ofLp 0 ^ a * x.ofLp 1 ^ b * x.ofLp 2 ^ (l + 2 * j - a - b)) = …
  congr 1; refine sum_congr rfl fun a _ => (sum_subset (range_subset_range.2 (by omega)) fun b _ hb => ?_).symm
  --> a : ℕ;  x✝¹ : a ∈ range (l + 2 * j + 1);  b : ℕ;  x✝ : b ∈ range (l + 2 * j).succ
  --> hb : b ∉ range (l + 2 * j + 1 - a)
  --> ⊢ hco l k j a b * (x.ofLp 0 ^ a * x.ofLp 1 ^ b * x.ofLp 2 ^ (l + 2 * j - a - b)) = 0
  rw [r.zero a b (by simp only [mem_range] at hb; omega), zero_mul]

inductive IsP : (Space → ℝ) → Prop
  | const (c) : IsP fun _ => c
  | coord (k) : IsP fun x => x k
  | add {f g} : IsP f → IsP g → IsP fun x => f x + g x
  | mul {f g} : IsP f → IsP g → IsP fun x => f x * g x
theorem IsP.smooth {f} (h : IsP f) : ContDiff ℝ (⊤ : ℕ∞) f := by induction h <;> fun_prop
theorem IsP.temp {f} (h : IsP f) : Tempered f := by induction h <;> fun_prop
theorem IsP.der {f} (h : IsP f) (v) : IsP (pd v f) := by
  induction h with
  --> c : ℝ  ⊢ IsP (pd v fun x => c)
  | const c => convert IsP.const 0 using 1; ext; /-> ⊢ pd v (fun x => c) x✝ = 0 -/ simp [pd_const]
  --> k : Fin 3  ⊢ IsP (pd v fun x => x.ofLp k)
  | coord k => rw [Harmonic.pd_coord_fun]; /-> ⊢ IsP fun x => v.ofLp k -/ exact .const _
  --> a : IsP f✝;  b : IsP g✝;  c : IsP (pd v f✝);  d : IsP (pd v g✝)  ⊢ IsP (pd v fun x => f✝ x + g✝ x)
  | add a b c d => rw [Harmonic.pd_add_fun a.smooth b.smooth]; /-> ⊢ IsP fun x => pd v f✝ x + pd v g✝ x -/ exact c.add d
  --> a : IsP f✝;  b : IsP g✝;  c : IsP (pd v f✝);  d : IsP (pd v g✝)  ⊢ IsP (pd v fun x => f✝ x * g✝ x)
  | mul a b c d => rw [Harmonic.pd_mul_fun a.smooth b.smooth]; /-> ⊢ IsP fun x => pd v f✝ x * g✝ x + f✝ x * pd v g✝ x -/ exact (c.mul b).add (a.mul d)
theorem Y_isP {l k} (h : k < 2 * l + 1) : IsP (Y l k) := by
  have s (n) (f : ℕ → Space → ℝ) (h : ∀ i, IsP (f i)) : IsP fun x => ∑ i ∈ range n, f i x := by
    induction n with
    --> ⊢ IsP fun x => ∑ i ∈ range 0, f i x
    | zero => simpa using IsP.const 0
    --> ih : IsP fun x => ∑ i ∈ range n, f i x  ⊢ IsP fun x => ∑ i ∈ range (n + 1), f i x
    | succ n ih => simpa only [sum_range_succ] using ih.add (h n)
  have p (k n) : IsP fun x => x k ^ n := by
    induction n with
    --> ⊢ IsP fun x => x.ofLp k ^ 0
    | zero => simpa using IsP.const 1
    --> ih : IsP fun x => x.ofLp k ^ n  ⊢ IsP fun x => x.ofLp k ^ (n + 1)
    | succ n ih => simpa only [pow_succ] using ih.mul (.coord k)
  have e := Y_mono h 0
  --> e : ∀ (x : Space), (‖x‖ ^ 2) ^ 0 * Y l k x = hsc l k * ∑ a ∈ range (l + 2 * 0 + 1), ∑ b ∈ range (l + 2 * 0 + 1 - a), hco l k 0 a b * (x.ofLp 0 ^ a * x.ofLp 1 ^ b * x.ofLp 2 ^ (l + 2 * 0 - a - b))
  simp only [pow_zero, one_mul] at e
  --> e : ∀ (x : Space), Y l k x = hsc l k * ∑ x_1 ∈ range (l + 2 * 0 + 1), ∑ x_2 ∈ range (l + 2 * 0 + 1 - x_1), hco l k 0 x_1 x_2 * (x.ofLp 0 ^ x_1 * x.ofLp 1 ^ x_2 * x.ofLp 2 ^ (l + 2 * 0 - x_1 - x_2))
  rw [funext e]
  --> ⊢ IsP fun x => hsc l k * ∑ x_1 ∈ range (l + 2 * 0 + 1), ∑ x_2 ∈ range (l + 2 * 0 + 1 - x_1), hco l k 0 x_1 x_2 * (x.ofLp 0 ^ x_1 * x.ofLp 1 ^ x_2 * x.ofLp 2 ^ (l + 2 * 0 - x_1 - x_2))
  exact (IsP.const _).mul (s _ _ fun a => s _ _ fun b => (IsP.const _).mul (((p _ _).mul (p _ _)).mul (p _ _)))

theorem gauss3 {p : ℝ} (hp : 0 < p) (P : Space) : ∫ x : Space, exp (-p * ‖x - P‖ ^ 2) = √(π / p) ^ 3 := …  -- left out, as it's much like another proof

theorem mean_value {p : ℝ} (hp : 0 < p) (P : Space) (l : ℕ) : ∀ {H}, Harm l H → IsP H →
    ∫ x, H x * exp (-p * ‖x - P‖ ^ 2) = √(π / p) ^ 3 * H P := by
  induction l with
  --> ⊢ ∀ {H : Space → ℝ}, Harm 0 H → IsP H → ∫ (x : Space), H x * rexp (-p * ‖x - P‖ ^ 2) = √(π / p) ^ 3 * H P
  | zero => intro H h _; obtain ⟨c, rfl⟩ := h.const; /-> c : ℝ;  h : Harm 0 fun x => c;  a✝ : IsP fun x => c  ⊢ ∫ (x : Space), (fun x => c) x * rexp (-p * ‖x - P‖ ^ 2) = √(π / p) ^ 3 * (fun x => c) P -/ rw [integral_const_mul, gauss3 hp, mul_comm]
  | succ l ih =>
    --> ih : ∀ {H : Space → ℝ}, Harm l H → IsP H → ∫ (x : Space), H x * rexp (-p * ‖x - P‖ ^ 2) = √(π / p) ^ 3 * H P
    --> ⊢ ∀ {H : Space → ℝ}, Harm (l + 1) H → IsP H → ∫ (x : Space), H x * rexp (-p * ‖x - P‖ ^ 2) = √(π / p) ^ 3 * H P
    intro H h hP
    --> H : Space → ℝ;  h : Harm (l + 1) H;  hP : IsP H
    have eu (x : Space) : ∑ k, x k * pd (unit k) H x = (l + 1) * H x := by
      rw [← Sphere.pd_eq_sum, Harmonic.euler h.smooth h.hom]; /-> ⊢ ↑(l + 1) * H x = (↑l + 1) * H x -/ simp
    have t1 (k) := (hP.der (unit k)).temp
    --> t1 : ∀ (k : Fin 3), Tempered (pd (unit k) H)
    have t2 (k) := ((hP.der (unit k)).der (unit k)).temp
    --> t2 : ∀ (k : Fin 3), Tempered (pd (unit k) (pd (unit k) H))
    have one (k) : ∫ x, (x k * pd (unit k) H x - pd (unit k) (pd (unit k) H) x / (2 * p)) * exp (-p * ‖x - P‖ ^ 2) =
        √(π / p) ^ 3 * (P k * pd (unit k) H P) := by
      have t1 := t1 k; have t2 := t2 k
      --> t1 : Tempered (pd (unit k) H);  t2 : Tempered (pd (unit k) (pd (unit k) H))
      have b := by_parts t1 (g := fun x => exp (-p * ‖x - P‖ ^ 2)) (by fun_prop (disch := positivity)) (unit k)
      --> b : ∫ (x : Space), pd (unit k) H x * pd (unit k) (fun x => rexp (-p * ‖x - P‖ ^ 2)) x = -∫ (x : Space), pd (unit k) (pd (unit k) H) x * rexp (-p * ‖x - P‖ ^ 2)
      have d (x : Space) : pd (unit k) (fun x => exp (-p * ‖x - P‖ ^ 2)) x = exp (-p * ‖x - P‖ ^ 2) * (-p * (2 * (x k - P k))) := by
        rw [pd_comp (hasDerivAt_exp _) (((differentiableAt_fun_id.sub_const P).norm_sq ℝ).const_mul _), pd_const_mul, pd_norm_sq]
      simp only [d] at b
      --> b : ∫ (x : Space), pd (unit k) H x * (rexp (-p * ‖x - P‖ ^ 2) * (-p * (2 * (x.ofLp k - P.ofLp k)))) = …
      have i := ih (h.der (unit k)) (hP.der (unit k))
      --> i : ∫ (x : Space), pd (unit k) H x * rexp (-p * ‖x - P‖ ^ 2) = √(π / p) ^ 3 * pd (unit k) H P
      generalize pd (unit k) (pd (unit k) H) = G at *; generalize pd (unit k) H = F at *
      --> G : Space → ℝ;  t2 : Tempered G;  F : Space → ℝ;  t1 : Tempered F
      --> i : ∫ (x : Space), F x * rexp (-p * ‖x - P‖ ^ 2) = √(π / p) ^ 3 * F P
      --> b : ∫ (x : Space), F x * … = -∫ (x : Space), G x * rexp (-p * ‖x - P‖ ^ 2)
      --> ⊢ ∫ (x : Space), (x.ofLp k * F x - G x / (2 * p)) * rexp (-p * ‖x - P‖ ^ 2) = √(π / p) ^ 3 * (P.ofLp k * F P)
      trans ∫ x, P k * (F x * exp (-p * ‖x - P‖ ^ 2)) - (2 * p)⁻¹ * (F x * (exp (-p * ‖x - P‖ ^ 2) * (-p * (2 * (x k - P k)))) + G x * exp (-p * ‖x - P‖ ^ 2))
      --> ⊢ … = ∫ (x : Space), P.ofLp k * (F x * rexp (-p * ‖x - P‖ ^ 2)) - (2 * p)⁻¹ * (F x * (rexp (-p * ‖x - P‖ ^ 2) * (-p * (2 * (x.ofLp k - P.ofLp k)))) + G x * rexp (-p * ‖x - P‖ ^ 2))
      · congr 1; ext x; field_simp; /-> x : Space  ⊢ x.ofLp k * F x * 2 * p - G x = F x * 2 * p * P.ofLp k - (-(F x * 2 * p * (x.ofLp k - P.ofLp k)) + G x) -/ ring
      --> ⊢ ∫ (x : Space), P.ofLp k * (F x * rexp (-p * ‖x - P‖ ^ 2)) - (2 * p)⁻¹ * (F x * (rexp (-p * ‖x - P‖ ^ 2) * (-p * (2 * (x.ofLp k - P.ofLp k)))) + G x * rexp (-p * ‖x - P‖ ^ 2)) = √(π / p) ^ 3 * (P.ofLp k * F P)
      · rw [integral_sub (by fun_prop (disch := positivity)) (by fun_prop (disch := positivity)), integral_const_mul, integral_const_mul,
          integral_add (by fun_prop (disch := positivity)) (by fun_prop (disch := positivity)), b, i]; /-> ⊢ P.ofLp k * (√(π / p) ^ 3 * F P) - (2 * p)⁻¹ * ((-∫ (x : Space), G x * rexp (-p * ‖x - P‖ ^ 2)) + ∫ (a : Space), G a * rexp (-p * ‖a - P‖ ^ 2)) = √(π / p) ^ 3 * (P.ofLp k * F P) -/ ring
    have s := sum_congr (s₁ := univ) rfl fun k _ => one k
    --> s : ∑ k, ∫ (x : Space), (x.ofLp k * pd (unit k) H x - pd (unit k) (pd (unit k) H) x / (2 * p)) * rexp (-p * ‖x - P‖ ^ 2) = ∑ k, √(π / p) ^ 3 * (P.ofLp k * pd (unit k) H P)
    rw [← integral_finsetSum _ fun k _ => by have t1 := t1 k; have t2 := t2 k; fun_prop (disch := positivity), ← mul_sum] at s
    --> s : ∫ (a : Space), ∑ i, (a.ofLp i * pd (unit i) H a - pd (unit i) (pd (unit i) H) a / (2 * p)) * rexp (-p * ‖a - P‖ ^ 2) = √(π / p) ^ 3 * ∑ i, P.ofLp i * pd (unit i) H P
    have lp := h.lap; simp only [lap] at lp
    --> lp : ∀ (x : Space), ∑ k, pd (unit k) (pd (unit k) H) x = 0
    simp only [← sum_mul, sum_sub_distrib, ← sum_div, eu, lp, zero_div, sub_zero, mul_assoc, integral_const_mul] at s
    --> s : (↑l + 1) * ∫ (a : Space), H a * rexp (-p * ‖a - P‖ ^ 2) = √(π / p) ^ 3 * ((↑l + 1) * H P)
    exact mul_left_cancel₀ (show (l + 1 : ℝ) ≠ 0 by positivity) (by linarith)

end W
end
end

-- Module Many
section
noncomputable section
namespace W
open QM Finset Real MeasureTheory Numerics QM.Fock

structure St (ψ : Config 28 → ℝ) : Prop where
  test : Test ψ
  pauli : Pauli 14 ψ
  one : ∫ x, ψ x ^ 2 = 1
def ip (f u : Space → ℝ) : ℝ := ∫ y, f y * u y
theorem ip_comm (f g) : ip f g = ip g f := by simp only [ip, mul_comm]
theorem ip_sum {ι} (s : Finset ι) (c : ι → ℝ) {f : ι → Space → ℝ} {u} (h : ∀ i ∈ s, Rapid (f i)) (hu : Rapid u) :
    ip (fun x => ∑ i ∈ s, c i * f i x) u = ∑ i ∈ s, c i * ip (f i) u := by
  simp only [ip, sum_mul, mul_assoc]
  --> ⊢ ∫ (y : Space), ∑ x ∈ s, c x * (f x y * u y) = ∑ i ∈ s, c i * ∫ (y : Space), f i y * u y
  rw [integral_finsetSum _ fun i hi => by have := h i hi; fun_prop]; /-> ⊢ ∑ i ∈ s, ∫ (a : Space), c i * (f i a * u a) = ∑ i ∈ s, c i * ∫ (y : Space), f i y * u y -/ simp only [integral_const_mul]
def rho (ψ : Config 28 → ℝ) (f g : Space → ℝ) : ℝ := ∑ i, rdm₁ ψ i f g
def Lift (ψ : Config 28 → ℝ) (q : (Space → ℝ) → ℝ) (Q : ℝ) : Prop := ∃ R : Fin 28 → ℝ, (∀ i, (Slice.one i).Lifts ψ q (R i)) ∧ Q = ∑ i, R i
def Dom (ψ : Config 28 → ℝ) (q : (Space → ℝ) → ℝ) (E : ℝ) : Prop := ∃ r Q, Lift ψ r Q ∧ Q ≤ E ∧ ∀ u, Test u → q u ≤ r u
section
variable {ψ : Config 28 → ℝ} {q r : (Space → ℝ) → ℝ} {Q R : ℝ} {f g f' g' : Space → ℝ}
theorem Lift.add (h : Lift ψ q Q) (h' : Lift ψ r R) : Lift ψ (fun u => q u + r u) (Q + R) := by
  obtain ⟨a, ha, rfl⟩ := h; obtain ⟨b, hb, rfl⟩ := h'
  --> a : Fin 28 → ℝ;  ha : ∀ (i : Fin 28), (Slice.one i).Lifts ψ q (a i);  b : Fin 28 → ℝ
  --> hb : ∀ (i : Fin 28), (Slice.one i).Lifts ψ r (b i)
  --> ⊢ Lift ψ (fun u => q u + r u) (∑ i, a i + ∑ i, b i)
  exact ⟨_, fun i => (ha i).add (hb i), sum_add_distrib.symm⟩
theorem Lift.mul (h : Lift ψ q Q) (c : ℝ) : Lift ψ (fun u => c * q u) (c * Q) := by
  obtain ⟨a, ha, rfl⟩ := h
  --> a : Fin 28 → ℝ;  ha : ∀ (i : Fin 28), (Slice.one i).Lifts ψ q (a i)
  --> ⊢ Lift ψ (fun u => c * q u) (c * ∑ i, a i)
  exact ⟨_, fun i => (ha i).const_mul c, mul_sum ..⟩
theorem Lift.zero : Lift ψ (fun _ => 0) 0 := ⟨fun _ => 0, fun _ => .zero, by simp⟩
theorem Lift.cg (h : Lift ψ q Q) (e : ∀ u, r u = q u) (e' : R = Q) : Lift ψ r R := by rwa [funext e, e']
theorem Lift.sub (h : Lift ψ q Q) (h' : Lift ψ r R) : Lift ψ (fun u => q u - r u) (Q - R) :=
  (h.add (h'.mul (-1))).cg (fun _ => by ring) (by ring)
theorem Lift.sum {ι} (s : Finset ι) {q : ι → (Space → ℝ) → ℝ} {Q : ι → ℝ} (h : ∀ i ∈ s, Lift ψ (q i) (Q i)) :
    Lift ψ (fun u => ∑ i ∈ s, q i u) (∑ i ∈ s, Q i) := by
  induction s using Finset.cons_induction with
  --> h : ∀ i ∈ ∅, Lift ψ (q i) (Q i)  ⊢ Lift ψ (fun u => ∑ i ∈ ∅, q i u) (∑ i ∈ ∅, Q i)
  | empty => exact .zero
  --> a : ι;  h✝ : a ∉ s
  --> ih : (∀ i ∈ s, Lift ψ (q i) (Q i)) → Lift ψ (fun u => ∑ i ∈ s, q i u) (∑ i ∈ s, Q i)
  --> h : ∀ i ∈ cons a s h✝, Lift ψ (q i) (Q i)
  --> ⊢ Lift ψ (fun u => ∑ i ∈ cons a s h✝, q i u) (∑ i ∈ cons a s h✝, Q i)
  | cons a s _ ih => simpa only [sum_cons] using (h a (by simp)).add (ih fun i hi => h i (by simp [hi]))
theorem Lift.dom (h : Lift ψ q Q) : Dom ψ q Q := ⟨q, Q, h, le_rfl, fun _ _ => le_rfl⟩
theorem Dom.mono (h : Dom ψ q Q) (e : ∀ u, Test u → r u ≤ q u) (e' : Q ≤ R) : Dom ψ r R := by
  obtain ⟨a, A, h, b, c⟩ := h; /-> a : (Space → ℝ) → ℝ;  A : ℝ;  h : Lift ψ a A;  b : A ≤ Q;  c : ∀ (u : Space → ℝ), Test u → q u ≤ a u -/ exact ⟨a, A, h, b.trans e', fun u hu => (e u hu).trans (c u hu)⟩
theorem Dom.add (h : Dom ψ q Q) (h' : Dom ψ r R) : Dom ψ (fun u => q u + r u) (Q + R) := by
  obtain ⟨a, A, h, b, c⟩ := h; obtain ⟨a', A', h', b', c'⟩ := h'
  --> a : (Space → ℝ) → ℝ;  A : ℝ;  h : Lift ψ a A;  b : A ≤ Q;  c : ∀ (u : Space → ℝ), Test u → q u ≤ a u
  --> a' : (Space → ℝ) → ℝ;  A' : ℝ;  h' : Lift ψ a' A';  b' : A' ≤ R
  --> c' : ∀ (u : Space → ℝ), Test u → r u ≤ a' u
  exact ⟨_, _, h.add h', add_le_add b b', fun u hu => add_le_add (c u hu) (c' u hu)⟩
theorem Dom.mul (h : Dom ψ q Q) {t : ℝ} (ht : 0 ≤ t) : Dom ψ (fun u => t * q u) (t * Q) := by
  obtain ⟨a, A, h, b, c⟩ := h
  --> a : (Space → ℝ) → ℝ;  A : ℝ;  h : Lift ψ a A;  b : A ≤ Q;  c : ∀ (u : Space → ℝ), Test u → q u ≤ a u
  exact ⟨_, _, h.mul t, mul_le_mul_of_nonneg_left b ht, fun u hu => mul_le_mul_of_nonneg_left (c u hu) ht⟩
theorem Dom.sum {ι} (s : Finset ι) {q : ι → (Space → ℝ) → ℝ} {Q : ι → ℝ} (h : ∀ i ∈ s, Dom ψ (q i) (Q i)) :
    Dom ψ (fun u => ∑ i ∈ s, q i u) (∑ i ∈ s, Q i) := by
  induction s using Finset.cons_induction with
  --> h : ∀ i ∈ ∅, Dom ψ (q i) (Q i)  ⊢ Dom ψ (fun u => ∑ i ∈ ∅, q i u) (∑ i ∈ ∅, Q i)
  | empty => exact Lift.zero.dom
  --> a : ι;  h✝ : a ∉ s
  --> ih : (∀ i ∈ s, Dom ψ (q i) (Q i)) → Dom ψ (fun u => ∑ i ∈ s, q i u) (∑ i ∈ s, Q i)
  --> h : ∀ i ∈ cons a s h✝, Dom ψ (q i) (Q i)
  --> ⊢ Dom ψ (fun u => ∑ i ∈ cons a s h✝, q i u) (∑ i ∈ cons a s h✝, Q i)
  | cons a s _ ih => simpa only [sum_cons] using (h a (by simp)).add (ih fun i hi => h i (by simp [hi]))
theorem Dom.nonneg (h : Dom ψ q Q) (e : ∀ u, Test u → 0 ≤ q u) (hψ : St ψ) : 0 ≤ Q := by
  obtain ⟨a, A, ⟨R, h, rfl⟩, b, c⟩ := h
  --> a : (Space → ℝ) → ℝ;  R : Fin 28 → ℝ;  h : ∀ (i : Fin 28), (Slice.one i).Lifts ψ a (R i)
  --> b : ∑ i, R i ≤ Q;  c : ∀ (u : Space → ℝ), Test u → q u ≤ a u
  exact (sum_nonneg fun i _ => Slice.Lifts.zero.le (h i) fun x =>
    (e _ (Slice.test _ hψ.test x)).trans (c _ (Slice.test _ hψ.test x))).trans b

variable (hψ : St ψ)
include hψ
theorem lift_rho (hf : Rapid f) (hg : Rapid g) : Lift ψ (fun u => ip f u * ip g u) (rho ψ f g) :=
  ⟨_, fun i => by simpa [ip] using (Slice.one i).lifts_overlaps hψ.test.rapid hf.weight hg.weight, rfl⟩
theorem rho_eq (hf : Rapid f) (hg : Rapid g) :
    rho ψ f g = inner ℝ (destroy 0 f (embed 14 ψ)) (destroy 0 g (embed 14 ψ)) + inner ℝ (destroy 1 f (embed 14 ψ)) (destroy 1 g (embed 14 ψ)) := by
  simp only [inner_destroy₁ _ hψ.pauli hψ.test.rapid hf hg]
  --> ⊢ rho ψ f g = spinRdm₁ 14 ψ 0 f g + spinRdm₁ 14 ψ 1 f g
  rw [rho, sum_by_spin 14, sum_range_succ, sum_range_one]; /-> ⊢ ∑ i with spin 14 i = 0, rdm₁ ψ i f g + ∑ i with spin 14 i = 1, rdm₁ ψ i f g = … -/ rfl
theorem rho_comm (hf : Rapid f) (hg : Rapid g) : rho ψ f g = rho ψ g f := by
  rw [rho_eq hψ hf hg, rho_eq hψ hg hf]; /-> ⊢ inner ℝ ((destroy 0 f) (embed 14 ψ)) ((destroy 0 g) (embed 14 ψ)) + inner ℝ ((destroy 1 f) (embed 14 ψ)) ((destroy 1 g) (embed 14 ψ)) = inner ℝ ((destroy 0 g) (embed 14 ψ)) ((destroy 0 f) (embed 14 ψ)) + inner ℝ ((destroy 1 g) (embed 14 ψ)) ((destroy 1 f) (embed 14 ψ)) -/ congr 1 <;> exact real_inner_comm _ _
theorem emb_one : inner ℝ (embed 14 ψ) (embed 14 ψ) = 1 := by
  rw [inner_embed hψ.pauli hψ.test.rapid hψ.test.rapid]; /-> ⊢ ∫ (x : Config 28), ψ x * ψ x = 1 -/ simpa only [sq] using hψ.one
theorem dom_pauli (hf : Rapid f) : Dom ψ (fun u => ip f u ^ 2) (2 * ip f f) := by
  refine (lift_rho hψ hf hf).dom.mono (fun u _ => (sq _).le) ?_
  --> ⊢ rho ψ f f ≤ 2 * ip f f
  have h (s) := spinRdm₁_le s hψ.pauli hψ.test.rapid hf
  --> h : ∀ (s : ℕ), spinRdm₁ 14 ψ s f f ≤ (∫ (y : Space), f y ^ 2) * ∫ (x : Config 28), ψ x ^ 2
  simp only [hψ.one] at h; simp only [sq] at h
  --> h : ∀ (s : ℕ), spinRdm₁ 14 ψ s f f ≤ (∫ (y : Space), f y * f y) * 1
  rw [rho_eq hψ hf hf]; simp only [inner_destroy₁ _ hψ.pauli hψ.test.rapid hf hf, ip]; /-> ⊢ spinRdm₁ 14 ψ 0 f f + spinRdm₁ 14 ψ 1 f f ≤ 2 * ∫ (y : Space), f y * f y -/ linarith [h 0, h 1]

def E0 (ψ : Config 28 → ℝ) (f g : Space → ℝ) : Fock := create 0 f (destroy 0 g (embed 14 ψ)) + create 1 f (destroy 1 g (embed 14 ψ))
def Ev (ψ : Config 28 → ℝ) (f g : Space → ℝ) : Fock := E0 ψ f g - inner ℝ (E0 ψ f g) (embed 14 ψ) • embed 14 ψ
theorem E0_mean (hf : Rapid f) (hg : Rapid g) : inner ℝ (E0 ψ f g) (embed 14 ψ) = rho ψ f g := by
  rw [rho_comm hψ hf hg, rho_eq hψ hg hf, E0, inner_add_left, inner_create, inner_create]
theorem Ev_inner (hf : Rapid f) (hg : Rapid g) (hf' : Rapid f') (hg' : Rapid g') :
    inner ℝ (Ev ψ f g) (Ev ψ f' g') = inner ℝ (E0 ψ f g) (E0 ψ f' g') - rho ψ f g * rho ψ f' g' := by
  simp only [Ev, inner_sub_left, inner_sub_right, real_inner_smul_left, real_inner_smul_right, emb_one hψ,
    real_inner_comm (E0 ψ f' g') (embed 14 ψ), E0_mean hψ hf hg, E0_mean hψ hf' hg']; /-> ⊢ … - (rho ψ f' g' * rho ψ f g - rho ψ f' g' * (rho ψ f g * 1)) = inner ℝ (E0 ψ f g) (E0 ψ f' g') - rho ψ f g * rho ψ f' g' -/ ring
omit hψ in
theorem cc_inner (hf : Rapid f) (hg : Rapid g) (s t) (a b : Fock) : inner ℝ (create s f a) (create t g b) =
    (if s = t then ip f g else 0) * inner ℝ a b - inner ℝ (destroy t g a) (destroy s f b) := by
  rw [inner_create, destroy_create _ _ _ hf hg, inner_sub_right, real_inner_smul_right, real_inner_comm (create _ _ _), inner_create,
    real_inner_comm (destroy t g a)]; rfl
theorem Ev_comm (hf : Rapid f) (hg : Rapid g) (hf' : Rapid f') (hg' : Rapid g') :
    inner ℝ (Ev ψ f g) (Ev ψ f' g') - inner ℝ (Ev ψ g f) (Ev ψ g' f') = ip f f' * rho ψ g g' - ip g g' * rho ψ f f' := by
  rw [Ev_inner hψ hf hg hf' hg', Ev_inner hψ hg hf hg' hf', rho_comm hψ hf hg, rho_comm hψ hf' hg', rho_eq hψ hg hg', rho_eq hψ hf hf']
  --> ⊢ inner ℝ (E0 ψ f g) (E0 ψ f' g') - rho ψ g f * rho ψ g' f' - (inner ℝ (E0 ψ g f) (E0 ψ g' f') - rho ψ g f * rho ψ g' f') = ip f f' * (inner ℝ ((destroy 0 g) (embed 14 ψ)) ((destroy 0 g') (embed 14 ψ)) + inner ℝ ((destroy 1 g) (embed 14 ψ)) ((destroy 1 g') (embed 14 ψ))) - ip g g' * (inner ℝ ((destroy 0 f) (embed 14 ψ)) ((destroy 0 f') (embed 14 ψ)) + inner ℝ ((destroy 1 f) (embed 14 ψ)) ((destroy 1 f') (embed 14 ψ)))
  have e (s t) : inner ℝ (destroy t g' (destroy s f (embed 14 ψ))) (destroy s g (destroy t f' (embed 14 ψ))) =
      inner ℝ (destroy t f' (destroy s g (embed 14 ψ))) (destroy s f (destroy t g' (embed 14 ψ))) := by
    rw [destroy_destroy t s (f := g'), destroy_destroy s t (f := g), inner_neg_neg, real_inner_comm]
  simp only [E0, inner_add_left, inner_add_right, cc_inner hf hf', cc_inner hg hg', e, if_true, zero_ne_one, one_ne_zero, if_false]; ring
theorem Ev_le (hf : Rapid f) (hg : Rapid g) (a b : Fock) (t : ℝ) (e : E0 ψ f g = t • embed 14 ψ + (a + b)) :
    inner ℝ (Ev ψ f g) (Ev ψ f g) ≤ 2 * (inner ℝ a a + inner ℝ b b) := by
  rw [Ev_inner hψ hf hg hf hg, ← E0_mean hψ hf hg, e]
  --> ⊢ inner ℝ (t • embed 14 ψ + (a + b)) (t • embed 14 ψ + (a + b)) - inner ℝ (t • embed 14 ψ + (a + b)) (embed 14 ψ) * inner ℝ (t • embed 14 ψ + (a + b)) (embed 14 ψ) ≤ 2 * (inner ℝ a a + inner ℝ b b)
  have h := real_inner_self_nonneg (x := a - b)
  --> h : 0 ≤ inner ℝ (a - b) (a - b)
  simp only [inner_add_left, inner_add_right, inner_sub_left, inner_sub_right, real_inner_smul_left, real_inner_smul_right, emb_one hψ,
    real_inner_comm a (embed 14 ψ), real_inner_comm b (embed 14 ψ)] at h ⊢
  --> h : 0 ≤ inner ℝ a a - inner ℝ b a - (inner ℝ a b - inner ℝ b b)
  --> ⊢ t * (t * 1) + (t * inner ℝ a (embed 14 ψ) + t * inner ℝ b (embed 14 ψ)) + (t * inner ℝ a (embed 14 ψ) + (inner ℝ a a + inner ℝ b a) + (t * inner ℝ b (embed 14 ψ) + (inner ℝ a b + inner ℝ b b))) - (t * 1 + (inner ℝ a (embed 14 ψ) + inner ℝ b (embed 14 ψ))) * (t * 1 + (inner ℝ a (embed 14 ψ) + inner ℝ b (embed 14 ψ))) ≤ 2 * (inner ℝ a a + inner ℝ b b)
  nlinarith [sq_nonneg (inner ℝ a (embed 14 ψ) + inner ℝ b (embed 14 ψ))]
theorem Ev_part (hf : Rapid f) (hg : Rapid g) : inner ℝ (Ev ψ f g) (Ev ψ f g) ≤ 2 * ip f f * rho ψ g g := by
  refine (Ev_le hψ hf hg _ _ 0 (by rw [zero_smul, zero_add]; rfl)).trans ?_
  --> ⊢ 2 * (inner ℝ ((create 0 f) ((destroy 0 g) (embed 14 ψ))) ((create 0 f) ((destroy 0 g) (embed 14 ψ))) + inner ℝ ((create 1 f) ((destroy 1 g) (embed 14 ψ))) ((create 1 f) ((destroy 1 g) (embed 14 ψ)))) ≤ 2 * ip f f * rho ψ g g
  simp only [cc_inner hf hf, if_true, rho_eq hψ hg hg]
  have h (s) := real_inner_self_nonneg (x := destroy s f (destroy s g (embed 14 ψ)))
  --> h : ∀ (s : ℕ), 0 ≤ inner ℝ ((destroy s f) ((destroy s g) (embed 14 ψ))) ((destroy s f) ((destroy s g) (embed 14 ψ)))
  --> ⊢ (long)
  linarith [h 0, h 1]
theorem Ev_hole (hf : Rapid f) (hg : Rapid g) : inner ℝ (Ev ψ f g) (Ev ψ f g) ≤ 2 * ip g g * (2 * ip f f - rho ψ f f) := by
  refine (Ev_le hψ hf hg (-destroy 0 g (create 0 f (embed 14 ψ))) (-destroy 1 g (create 1 f (embed 14 ψ))) (ip g f + ip g f) (by
    --> ⊢ E0 ψ f g = (ip g f + ip g f) • embed 14 ψ + (-(destroy 0 g) ((create 0 f) (embed 14 ψ)) + -(destroy 1 g) ((create 1 f) (embed 14 ψ)))
    simp only [destroy_create _ _ _ hg hf, if_true, E0, ip, add_smul]; abel)).trans ?_
  --> ⊢ 2 * (inner ℝ (-(destroy 0 g) ((create 0 f) (embed 14 ψ))) (-(destroy 0 g) ((create 0 f) (embed 14 ψ))) + inner ℝ (-(destroy 1 g) ((create 1 f) (embed 14 ψ))) (-(destroy 1 g) ((create 1 f) (embed 14 ψ)))) ≤ …
  have h (s) := real_inner_self_nonneg (x := create s g (create s f (embed 14 ψ)))
  --> h : ∀ (s : ℕ), 0 ≤ inner ℝ ((create s g) ((create s f) (embed 14 ψ))) ((create s g) ((create s f) (embed 14 ψ)))
  simp only [cc_inner hg hg, cc_inner hf hf, if_true, emb_one hψ] at h
  --> h : ∀ (s : ℕ), 0 ≤ ip g g * (ip f f * 1 - inner ℝ ((destroy s f) (embed 14 ψ)) ((destroy s f) (embed 14 ψ))) - inner ℝ ((destroy s g) ((create s f) (embed 14 ψ))) ((destroy s g) ((create s f) (embed 14 ψ)))
  simp only [inner_neg_neg, rho_eq hψ hf hf]
  --> ⊢ 2 * (inner ℝ ((destroy 0 g) ((create 0 f) (embed 14 ψ))) ((destroy 0 g) ((create 0 f) (embed 14 ψ))) + inner ℝ ((destroy 1 g) ((create 1 f) (embed 14 ψ))) ((destroy 1 g) ((create 1 f) (embed 14 ψ)))) ≤ 2 * ip g g * (2 * ip f f - (inner ℝ ((destroy 0 f) (embed 14 ψ)) ((destroy 0 f) (embed 14 ψ)) + inner ℝ ((destroy 1 f) (embed 14 ψ)) ((destroy 1 f) (embed 14 ψ))))
  linarith [h 0, h 1]

def Nv (ψ : Config 28 → ℝ) (X : Space → ℝ) (c : ℝ) : Fock := number 0 X (embed 14 ψ) + number 1 X (embed 14 ψ) - c • embed 14 ψ
omit hψ in
theorem rapid_bd (hf : Rapid f) : ∃ C, ∀ y, |f y| ≤ C := by simpa using hf.decay 0
theorem Nv_sq {X} (hX : Rapid X) (c : ℝ) : inner ℝ (Nv ψ X c) (Nv ψ X c) = ∫ x, (∑ i, X (x i) - c) ^ 2 * ψ x ^ 2 := by
  obtain ⟨C, hC⟩ := rapid_bd hX
  --> C : ℝ;  hC : ∀ (y : Space), |X y| ≤ C
  have hr := hψ.test.rapid
  --> hr : Rapid ψ
  have sl (s) : Slow fun x : Config 28 => ∑ i with spin 14 i = s, X (x i) := by have := hX.slow; /-> this : Slow X -/ fun_prop
  have key {φ : Config 28 → ℝ} (hφ : Rapid φ) : inner ℝ (Nv ψ X c) (embed 14 φ) = ∫ x, (∑ i, X (x i) - c) * ψ x * φ x := by
    simp only [Nv, inner_sub_left, inner_add_left, real_inner_smul_left, inner_number _ _ _ hX.measurable hC]
    --> ⊢ inner ℝ (embed 14 ψ) ((number 0 X) (embed 14 φ)) + inner ℝ (embed 14 ψ) ((number 1 X) (embed 14 φ)) - c * inner ℝ (embed 14 ψ) (embed 14 φ) = …
    simp only [number_embed _ hφ hX.measurable hC, sum_by_spin 14 fun i => X _, sum_range_succ, sum_range_zero, zero_add]
    --> ⊢ inner ℝ (embed 14 ψ) (embed 14 fun x => (∑ i with spin 14 i = 0, X (x i)) * φ x) + inner ℝ (embed 14 ψ) (embed 14 fun x => (∑ i with spin 14 i = 1, X (x i)) * φ x) - … = ∫ (x : Config 28), (∑ i with spin 14 i = 0, X (x i) + ∑ i with spin 14 i = 1, X (x i) - c) * ψ x * φ x
    have s0 := sl 0; have s1 := sl 1
    --> s0 : Slow fun x => ∑ i with spin 14 i = 0, X (x i)
    --> s1 : Slow fun x => ∑ i with spin 14 i = 1, X (x i)
    rw [inner_embed hψ.pauli hr (by fun_prop), inner_embed hψ.pauli hr (by fun_prop), inner_embed hψ.pauli hr hφ, ← integral_const_mul,
      ← integral_add (by fun_prop) (by fun_prop), ← integral_sub (by fun_prop) (by fun_prop)]
    --> ⊢ ∫ (a : Config 28), ψ a * ((∑ i with spin 14 i = 0, X (a i)) * φ a) + ψ a * ((∑ i with spin 14 i = 1, X (a i)) * φ a) - c * (ψ a * φ a) = …
    congr 1; ext x; /-> x : Config 28  ⊢ ψ x * ((∑ i with spin 14 i = 0, X (x i)) * φ x) + ψ x * ((∑ i with spin 14 i = 1, X (x i)) * φ x) - c * (ψ x * φ x) = … -/ ring
  have := hX.slow
  --> this : Slow X
  nth_rewrite 2 [Nv]
  --> ⊢ inner ℝ (Nv ψ X c) ((number 0 X) (embed 14 ψ) + (number 1 X) (embed 14 ψ) - c • embed 14 ψ) = …
  rw [inner_sub_right, inner_add_right, real_inner_smul_right, number_embed _ hr hX.measurable hC, number_embed _ hr hX.measurable hC,
    key (by fun_prop), key (by fun_prop), key hr, ← integral_const_mul, ← integral_add (by fun_prop) (by fun_prop), ← integral_sub (by fun_prop) (by fun_prop)]
  --> ⊢ ∫ (a : Config 28), (∑ i, X (a i) - c) * ψ a * ((∑ i with spin 14 i = 0, X (a i)) * ψ a) + (∑ i, X (a i) - c) * ψ a * ((∑ i with spin 14 i = 1, X (a i)) * ψ a) - c * ((∑ i, X (a i) - c) * ψ a * ψ a) = …
  congr 1; ext x; rw [sum_by_spin 14 fun i => X (x i), sum_range_succ, sum_range_one]; /-> x : Config 28  ⊢ (long) -/ ring
theorem Nv_gain {X} (hX : Rapid X) (c : ℝ) (hf : Rapid f) (hg : Rapid g) :
    inner ℝ (Ev ψ f g) (Nv ψ X c) - inner ℝ (Ev ψ g f) (Nv ψ X c) = rho ψ g (fun y => X y * f y) - rho ψ f (fun y => X y * g y) := by
  obtain ⟨C, hC⟩ := rapid_bd hX
  --> C : ℝ;  hC : ∀ (y : Space), |X y| ≤ C
  simp only [Ev, inner_sub_left, real_inner_smul_left, Nv, inner_sub_right, real_inner_smul_right, E0_mean hψ hf hg, E0_mean hψ hg hf, rho_comm hψ hg hf]
  rw [rho_eq hψ hg (g := fun y => X y * f y) (by fun_prop), rho_eq hψ hf (g := fun y => X y * g y) (by fun_prop)]
  have e {f} (hf : Rapid f) (s t) := (eq_sub_iff_add_eq.1 (number_destroy s t (embed 14 ψ) hf hX.measurable hC)).symm
  --> e : ∀ {f : Space → ℝ}, Rapid f → ∀ (s t : ℕ), (destroy t f) ((number s X) (embed 14 ψ)) = (number s X) ((destroy t f) (embed 14 ψ)) + if t = s then (destroy t fun y => X y * f y) (embed 14 ψ) else 0
  --> ⊢ (long)
  have sy (s t) : inner ℝ (destroy t f (embed 14 ψ)) (number s X (destroy t g (embed 14 ψ))) =
      inner ℝ (destroy t g (embed 14 ψ)) (number s X (destroy t f (embed 14 ψ))) := by
    rw [← inner_number _ _ _ hX.measurable hC, real_inner_comm]
  simp only [E0, inner_add_left, inner_add_right, inner_create, e hf, e hg, sy, if_true, zero_ne_one, one_ne_zero, if_false, inner_zero_right]; ring
omit hψ in
theorem Ev_sum {ι κ} (s : Finset ι) (t : Finset κ) (a : ι → ℝ) (b : κ → ℝ) {f : ι → Space → ℝ} {g : κ → Space → ℝ}
    (hf : ∀ i ∈ s, Rapid (f i)) (hg : ∀ i ∈ t, Rapid (g i)) :
    Ev ψ (fun x => ∑ i ∈ s, a i * f i x) (fun x => ∑ j ∈ t, b j * g j x) = ∑ i ∈ s, ∑ j ∈ t, (a i * b j) • Ev ψ (f i) (g j) := by
  have : E0 ψ (fun x => ∑ i ∈ s, a i * f i x) (fun x => ∑ j ∈ t, b j * g j x) = ∑ i ∈ s, ∑ j ∈ t, (a i * b j) • E0 ψ (f i) (g j) := by
    simp only [E0, create_sum _ _ hf]
    --> ⊢ ∑ a_1 ∈ s, a a_1 • (create 0 (f a_1)) ((destroy 0 fun x => ∑ j ∈ t, b j * g j x) (embed 14 ψ)) + ∑ a_1 ∈ s, a a_1 • (create 1 (f a_1)) ((destroy 1 fun x => ∑ j ∈ t, b j * g j x) (embed 14 ψ)) = ∑ i ∈ s, ∑ j ∈ t, (a i * b j) • ((create 0 (f i)) ((destroy 0 (g j)) (embed 14 ψ)) + (create 1 (f i)) ((destroy 1 (g j)) (embed 14 ψ)))
    simp only [destroy_sum _ _ hg, map_sum, map_smul, smul_sum, smul_add, sum_add_distrib, mul_smul]
  simp only [Ev, this, sum_inner, real_inner_smul_left, sum_smul, smul_sub, sum_sub_distrib, smul_smul]
end

def ob (C : Space) (R : ℝ → ℝ) (l k : ℕ) (x : Space) : ℝ := R ‖x - C‖ * Y l k (x - C)
def Good (R : ℝ → ℝ) : Prop := ∀ C : Space, Rapid fun x => R ‖x - C‖
theorem Y_temp (l k) (C : Space) : Tempered fun x => Y l k (x - C) := by unfold Y; /-> ⊢ Tempered fun x => solidHarmonic l (↑k - ↑l) (x - C) -/ fun_prop
theorem Good.ob {R} (h : Good R) (C l k) : Rapid (ob C R l k) := by
  have k0 (f g : Space → ℝ) (_ : Rapid f) (_ : Tempered g) : Rapid fun x => f x * g x := by fun_prop
  exact k0 _ _ (h C) (Y_temp l k C)
theorem Good.mul {R S} (h : Good R) (h' : Good S) (c : ℝ) (n : ℕ) : Good fun r => c * r ^ n * (R r * S r) := fun C => by
  --> ⊢ Rapid fun x => (fun r => c * r ^ n * (R r * S r)) ‖x - C‖
  have k0 (f g : Space → ℝ) (_ : Rapid f) (_ : Rapid g) : Rapid fun x => c * ‖x - C‖ ^ n * (f x * g x) := by fun_prop
  exact k0 _ _ (h C) (h' C)
def ov (l : ℕ) (R S : ℝ → ℝ) : ℝ := ∫ r in Set.Ioi 0, r ^ 2 * (r ^ l * R r * (r ^ l * S r))
theorem ip_ob {R S l k l' k'} (hR : Good R) (hS : Good S) (C) (h : k < 2 * l + 1) (h' : k' < 2 * l' + 1) :
    ip (ob C R l k) (ob C S l' k') = if l = l' ∧ k = k' then ov l R S else 0 := by
  have e := integral_timesHarmonic_mul_timesHarmonic (R := fun r => r ^ l * R r) (S := fun r => r ^ l' * S r) (kmem h) (kmem h')
  --> e : Integrable (fun x => timesHarmonic (fun r => r ^ l * R r) l (↑k - ↑l) x * timesHarmonic (fun r => r ^ l' * S r) l' (↑k' - ↑l') x) volume → ∫ (x : Space), timesHarmonic (fun r => r ^ l * R r) l (↑k - ↑l) x * timesHarmonic (fun r => r ^ l' * S r) l' (↑k' - ↑l') x = if l = l' ∧ ↑k - ↑l = ↑k' - ↑l' then ∫ (r : ℝ) in Set.Ioi 0, r ^ 2 * (r ^ l * R r * (r ^ l' * S r)) else 0
  simp only [timesHarmonic_pow_mul (kmem h), timesHarmonic_pow_mul (kmem h')] at e
  --> e : Integrable (fun x => R ‖x‖ * solidHarmonic l (↑k - ↑l) x * (S ‖x‖ * solidHarmonic l' (↑k' - ↑l') x)) volume → ∫ (x : Space), R ‖x‖ * solidHarmonic l (↑k - ↑l) x * (S ‖x‖ * solidHarmonic l' (↑k' - ↑l') x) = …
  have i : Integrable fun x => ob 0 R l k x * ob 0 S l' k' x := by have := hR.ob 0 l k; have := hS.ob 0 l' k'; /-> this✝ : Rapid (ob 0 R l k);  this : Rapid (ob 0 S l' k') -/ fun_prop
  simp only [ob, sub_zero] at i
  --> i : Integrable (fun x => R ‖x‖ * Y l k x * (S ‖x‖ * Y l' k' x)) volume
  refine (integral_sub_right_eq_self (fun x => R ‖x‖ * Y l k x * (S ‖x‖ * Y l' k' x)) C).trans ((e i).trans ?_)
  --> ⊢ (if l = l' ∧ ↑k - ↑l = ↑k' - ↑l' then ∫ (r : ℝ) in Set.Ioi 0, r ^ 2 * (r ^ l * R r * (r ^ l' * S r)) else 0) = …
  by_cases c : l = l'
  --> c : l = l'
  · subst c; simp [ov]
  --> c : ¬l = l'
  · simp [c]
def RF (C : Space) (l : ℕ) (R S : ℝ → ℝ) (u : Space → ℝ) : ℝ := ∑ k ∈ range (2 * l + 1), ip (ob C R l k) u * ip (ob C S l k) u
def RR (ψ : Config 28 → ℝ) (C : Space) (l : ℕ) (R S : ℝ → ℝ) : ℝ := ∑ k ∈ range (2 * l + 1), rho ψ (ob C R l k) (ob C S l k)
def Bv (ψ : Config 28 → ℝ) (C : Space) (L M l : ℕ) (R : ℝ → ℝ) (l' : ℕ) (S : ℝ → ℝ) : Fock :=
  ∑ k ∈ range (2 * l + 1), ∑ k' ∈ range (2 * l' + 1), Ga L M l k l' k' • Ev ψ (ob C R l k) (ob C S l' k')
theorem Bv_swap (ψ C L M l R l' S) : Bv ψ C L M l' S l R =
    ∑ k ∈ range (2 * l + 1), ∑ k' ∈ range (2 * l' + 1), Ga L M l k l' k' • Ev ψ (ob C S l' k') (ob C R l k) := by
  rw [Bv, sum_comm]; /-> ⊢ ∑ y ∈ range (2 * l + 1), ∑ x ∈ range (2 * l' + 1), Ga L M l' x l y • Ev ψ (ob C S l' x) (ob C R l y) = … -/ simp only [Ga_swap L M l']
theorem sum_rot {α β γ M} [AddCommMonoid M] (s : Finset α) (t : Finset β) (u : Finset γ) (f : α → β → γ → M) :
    ∑ a ∈ s, ∑ b ∈ t, ∑ c ∈ u, f a b c = ∑ c ∈ u, ∑ a ∈ s, ∑ b ∈ t, f a b c := by
  rw [sum_congr rfl fun _ _ => sum_comm, sum_comm]
theorem sum_delta {l k : ℕ} (h : k < 2 * l + 1) (l' : ℕ) (F : ℕ → ℝ) :
    ∑ k' ∈ range (2 * l' + 1), (if l = l' ∧ k = k' then F k' else 0) = if l = l' then F k else 0 := by
  by_cases c : l = l'
  --> c : l = l'
  · subst c; /-> ⊢ (∑ k' ∈ range (2 * l + 1), if l = l ∧ k = k' then F k' else 0) = if l = l then F k else 0 -/ simp only [true_and, sum_ite_eq, mem_range, h]
  --> c : ¬l = l'
  · simp [c]

section
variable {ψ : Config 28 → ℝ} (hψ : St ψ) (C : Space) {R S R' S' X : ℝ → ℝ}
include hψ
theorem lift_RF (l) (hR : Good R) (hS : Good S) : Lift ψ (RF C l R S) (RR ψ C l R S) :=
  Lift.sum _ fun _ _ => lift_rho hψ (hR.ob ..) (hS.ob ..)
theorem rho_sum {ι} (s : Finset ι) (c : ι → ℝ) {f : ι → Space → ℝ} {g} (hg : Rapid g) (h : ∀ i ∈ s, Rapid (f i)) :
    rho ψ g (fun x => ∑ i ∈ s, c i * f i x) = ∑ i ∈ s, c i * rho ψ g (f i) := by
  rw [rho_eq hψ hg (Rapid.sum _ fun i hi => (h i hi).const_mul _), sum_congr rfl fun i hi => by rw [rho_eq hψ hg (h i hi)]]
  --> ⊢ inner ℝ ((destroy 0 g) (embed 14 ψ)) ((destroy 0 fun x => ∑ i ∈ s, c i * f i x) (embed 14 ψ)) + inner ℝ ((destroy 1 g) (embed 14 ψ)) ((destroy 1 fun x => ∑ i ∈ s, c i * f i x) (embed 14 ψ)) = ∑ i ∈ s, c i * (inner ℝ ((destroy 0 g) (embed 14 ψ)) ((destroy 0 (f i)) (embed 14 ψ)) + inner ℝ ((destroy 1 g) (embed 14 ψ)) ((destroy 1 (f i)) (embed 14 ψ)))
  simp only [destroy_sum _ _ h, inner_sum, real_inner_smul_right, mul_add, sum_add_distrib]

theorem sph_gain {L l l'} (t : Tri L l l') (hX : Good X) (hR : Good R) (hS : Good S) (c : ℕ → ℝ) :
    ∑ M ∈ range (2 * L + 1), (inner ℝ (Bv ψ C L M l R l' S) (Nv ψ (ob C X L M) (c M)) - inner ℝ (Bv ψ C L M l' S l R) (Nv ψ (ob C X L M) (c M))) =
      RR ψ C l' S (fun r => Xi L l l' * r ^ (L + l - l') * (X r * R r)) - RR ψ C l R (fun r => Xi L l' l * r ^ (L + l' - l) * (X r * S r)) := by
  have key {l l' R S} (t : l' ≤ L + l) (hR : Good R) (hS : Good S) : RR ψ C l' S (fun r => Xi L l l' * r ^ (L + l - l') * (X r * R r)) =
      ∑ M ∈ range (2 * L + 1), ∑ k ∈ range (2 * l + 1), ∑ k' ∈ range (2 * l' + 1),
        Ga L M l k l' k' * rho ψ (ob C S l' k') fun y => ob C X L M y * ob C R l k y := by
    rw [sum_rot]; refine sum_congr rfl fun k' hk => ?_
    --> k' : ℕ;  hk : k' ∈ range (2 * l' + 1)
    --> ⊢ rho ψ (ob C S l' k') (ob C (fun r => …) l' k') = ∑ a ∈ range (2 * L + 1), ∑ b ∈ range (2 * l + 1), Ga L a l b l' k' * rho ψ (ob C S l' k') fun y => ob C X L a y * ob C R l b y
    rw [← sum_product', ← rho_sum hψ _ _ (hS.ob ..) fun i _ => by have := hX.ob C L i.1; have := hR.ob C l i.2; /-> i : ℕ × ℕ;  x✝ : i ∈ range (2 * L + 1) ×ˢ range (2 * l + 1);  this✝ : Rapid (ob C X L i.1);  this : Rapid (ob C R l i.2)  ⊢ Rapid fun y => ob C X L i.1 y * ob C R l i.2 y -/ fun_prop]
    --> ⊢ … = rho ψ (ob C S l' k') fun x => ∑ i ∈ range (2 * L + 1) ×ˢ range (2 * l + 1), Ga L i.1 l i.2 l' k' * (ob C X L i.1 x * ob C R l i.2 x)
    congr 1; ext x; rw [sum_product]
    --> x : Space
    --> ⊢ ob C … l' k' x = ∑ x_1 ∈ range (2 * L + 1), ∑ y ∈ range (2 * l + 1), Ga L (x_1, y).1 l (x_1, y).2 l' k' * (ob C X L (x_1, y).1 x * ob C R l (x_1, y).2 x)
    trans X ‖x - C‖ * R ‖x - C‖ * (Xi L l l' * ‖x - C‖ ^ (L + l - l') * Y l' k' (x - C))
    --> ⊢ … = X ‖x - C‖ * R ‖x - C‖ * (Xi L l l' * ‖x - C‖ ^ (L + l - l') * Y l' k' (x - C))
    · simp only [ob]; /-> ⊢ Xi L l l' * ‖x - C‖ ^ (L + l - l') * (X ‖x - C‖ * R ‖x - C‖) * Y l' k' (x - C) = … -/ ring
    --> ⊢ X ‖x - C‖ * R ‖x - C‖ * (Xi L l l' * ‖x - C‖ ^ (L + l - l') * Y l' k' (x - C)) = …
    · rw [← rule3 (mem_range.1 hk) t]; simp only [mul_sum, ob]
      --> ⊢ ∑ x_1 ∈ range (2 * L + 1), ∑ i ∈ range (2 * l + 1), X ‖x - C‖ * R ‖x - C‖ * (Ga L x_1 l i l' k' * (Y L x_1 (x - C) * Y l i (x - C))) = ∑ x_1 ∈ range (2 * L + 1), ∑ y ∈ range (2 * l + 1), Ga L x_1 l y l' k' * (X ‖x - C‖ * Y L x_1 (x - C) * (R ‖x - C‖ * Y l y (x - C)))
      exact sum_congr rfl fun _ _ => sum_congr rfl fun _ _ => by ring
  rw [key t.2.2.1 hR hS, key t.2.1 hS hR, ← sum_sub_distrib]
  --> ⊢ … = ∑ x ∈ range (2 * L + 1), ((∑ k ∈ range (2 * l + 1), ∑ k' ∈ range (2 * l' + 1), Ga L x l k l' k' * rho ψ (ob C S l' k') fun y => ob C X L x y * ob C R l k y) - ∑ k ∈ range (2 * l' + 1), ∑ k' ∈ range (2 * l + 1), Ga L x l' k l k' * rho ψ (ob C R l k') fun y => ob C X L x y * ob C S l' k y)
  refine sum_congr rfl fun M _ => ?_
  --> M : ℕ;  x✝ : M ∈ range (2 * L + 1)
  --> ⊢ … - … = (∑ k ∈ range (2 * l + 1), ∑ k' ∈ range (2 * l' + 1), Ga L M l k l' k' * rho ψ (ob C S l' k') fun y => ob C X L M y * ob C R l k y) - ∑ k ∈ range (2 * l' + 1), ∑ k' ∈ range (2 * l + 1), Ga L M l' k l k' * rho ψ (ob C R l k') fun y => ob C X L M y * ob C S l' k y
  rw [Bv_swap ψ C L M l R, Bv, sum_comm (s := range (2 * l' + 1))]
  --> ⊢ inner ℝ (∑ k ∈ range (2 * l + 1), ∑ k' ∈ range (2 * l' + 1), Ga L M l k l' k' • Ev ψ (ob C R l k) (ob C S l' k')) (Nv ψ (ob C X L M) (c M)) - inner ℝ (∑ k ∈ range (2 * l + 1), ∑ k' ∈ range (2 * l' + 1), Ga L M l k l' k' • Ev ψ (ob C S l' k') (ob C R l k)) (Nv ψ (ob C X L M) (c M)) = … - ∑ y ∈ range (2 * l + 1), ∑ x ∈ range (2 * l' + 1), Ga L M l' x l y * rho ψ (ob C R l y) fun y => ob C X L M y * ob C S l' x y
  simp only [sum_inner, real_inner_smul_left, ← sum_sub_distrib, Ga_swap L M l', ← mul_sub, Nv_gain hψ (hX.ob ..) _ (hR.ob ..) (hS.ob ..)]

theorem sph_comm (L l m l' m') (hR : Good R) (hS : Good S) (hR' : Good R') (hS' : Good S') :
    ∑ M ∈ range (2 * L + 1), (inner ℝ (Bv ψ C L M l R m S) (Bv ψ C L M l' R' m' S') - inner ℝ (Bv ψ C L M m S l R) (Bv ψ C L M m' S' l' R')) =
      (if l = l' ∧ m = m' then Xi L l m * ov l R R' else 0) * RR ψ C m S S' - (if m = m' ∧ l = l' then Xi L m l * ov m S S' else 0) * RR ψ C l R R' := by
  have key {l m l' m' R R' S S'} (hR : Good R) (hR' : Good R') : (if l = l' ∧ m = m' then Xi L l m * ov l R R' else 0) * RR ψ C m S S' =
      ∑ M ∈ range (2 * L + 1), ∑ k ∈ range (2 * l + 1), ∑ j ∈ range (2 * m + 1), ∑ j' ∈ range (2 * m' + 1), ∑ k' ∈ range (2 * l' + 1),
        ip (ob C R l k) (ob C R' l' k') * (Ga L M l k m j * Ga L M l' k' m' j' * rho ψ (ob C S m j) (ob C S' m' j')) := by
    symm
    --> ⊢ … = (if l = l' ∧ m = m' then Xi L l m * ov l R R' else 0) * RR ψ C m S S'
    rw [sum_congr rfl fun M _ => sum_congr rfl fun k hk => sum_congr rfl fun j _ => sum_congr rfl fun j' _ => by
      --> M : ℕ;  x✝² : M ∈ range (2 * L + 1);  k : ℕ;  hk : k ∈ range (2 * l + 1);  j : ℕ
      --> x✝¹ : j ∈ range (2 * m + 1);  j' : ℕ;  x✝ : j' ∈ range (2 * m' + 1)  ⊢ … = ?m.282 M k j j'
      rw [sum_congr rfl fun k' hk' => by rw [ip_ob hR hR' C (mem_range.1 hk) (mem_range.1 hk'), ite_mul, zero_mul], sum_delta (mem_range.1 hk)]]
    --> ⊢ (∑ M ∈ range (2 * L + 1), ∑ k ∈ range (2 * l + 1), ∑ j ∈ range (2 * m + 1), ∑ j' ∈ range (2 * m' + 1), if l = l' then ov l R R' * (Ga L M l k m j * Ga L M l' k m' j' * rho ψ (ob C S m j) (ob C S' m' j')) else 0) = …
    by_cases c : l = l'
    swap; /-> c : ¬l = l' -/ simp [c]
    --> c : l = l'
    subst c; simp only [if_true, true_and, RR, mul_sum]
    --> ⊢ ∑ x ∈ range (2 * L + 1), ∑ x_1 ∈ range (2 * l + 1), ∑ x_2 ∈ range (2 * m + 1), ∑ x_3 ∈ range (2 * m' + 1), ov l R R' * (Ga L x l x_1 m x_2 * Ga L x l x_1 m' x_3 * rho ψ (ob C S m x_2) (ob C S' m' x_3)) = ∑ i ∈ range (2 * m + 1), (if m = m' then Xi L l m * ov l R R' else 0) * rho ψ (ob C S m i) (ob C S' m i)
    rw [sum_rot]; refine sum_congr rfl fun j hj => ?_
    --> j : ℕ;  hj : j ∈ range (2 * m + 1)
    --> ⊢ ∑ a ∈ range (2 * L + 1), ∑ b ∈ range (2 * l + 1), ∑ x ∈ range (2 * m' + 1), ov l R R' * (Ga L a l b m j * Ga L a l b m' x * rho ψ (ob C S m j) (ob C S' m' x)) = … * rho ψ (ob C S m j) (ob C S' m j)
    rw [sum_rot]; simp only [← mul_sum, ← sum_mul]
    --> ⊢ ov l R R' * ∑ i ∈ range (2 * m' + 1), (∑ i_1 ∈ range (2 * L + 1), ∑ i_2 ∈ range (2 * l + 1), Ga L i_1 l i_2 m j * Ga L i_1 l i_2 m' i) * rho ψ (ob C S m j) (ob C S' m' i) = …
    rw [sum_congr rfl fun j' hj' => by rw [rule2 L l (mem_range.1 hj) (mem_range.1 hj'), ite_mul, zero_mul], sum_delta (mem_range.1 hj)]
    --> ⊢ (ov l R R' * if m = m' then Xi L l m * rho ψ (ob C S m j) (ob C S' m' j) else 0) = …
    split_ifs with c
    --> c : m = m'
    --> ⊢ ov l R R' * (Xi L l m * rho ψ (ob C S m j) (ob C S' m' j)) = Xi L l m * ov l R R' * rho ψ (ob C S m j) (ob C S' m j)
    · subst c; /-> ⊢ ov l R R' * (Xi L l m * rho ψ (ob C S m j) (ob C S' m j)) = … -/ ring
    --> c : ¬m = m'  ⊢ ov l R R' * 0 = 0 * rho ψ (ob C S m j) (ob C S' m j)
    · simp
  rw [key hR hR', key hS hS', ← sum_sub_distrib]
  refine sum_congr rfl fun M _ => ?_
  --> M : ℕ;  x✝ : M ∈ range (2 * L + 1)  ⊢ (long)
  rw [Bv_swap ψ C L M l R, Bv_swap ψ C L M l' R', Bv, Bv, sum_comm (s := range (2 * m + 1))]
  simp only [sum_inner, ← sum_sub_distrib]
  refine sum_congr rfl fun k _ => sum_congr rfl fun j _ => ?_
  --> k : ℕ;  x✝¹ : k ∈ range (2 * l + 1);  j : ℕ;  x✝ : j ∈ range (2 * m + 1)  ⊢ (long)
  rw [sum_comm (s := range (2 * m' + 1))]
  simp only [inner_sum, ← sum_sub_distrib]
  refine sum_congr rfl fun k' _ => sum_congr rfl fun j' _ => ?_
  --> k' : ℕ;  x✝¹ : k' ∈ range (2 * l' + 1);  j' : ℕ;  x✝ : j' ∈ range (2 * m' + 1)  ⊢ (long)
  simp only [real_inner_smul_left, real_inner_smul_right, Ga_swap L M m j l k, Ga_swap L M m' j' l' k']
  linear_combination (Ga L M l k m j * Ga L M l' k' m' j') * Ev_comm hψ (hR.ob C l k) (hS.ob C m j) (hR'.ob C l' k') (hS'.ob C m' j')

omit hψ in
theorem rpa_ineq (u v n : Fock) {p t : ℝ} (h : t ^ 2 ≤ p * (1 - p)) :
    2 * t * (inner ℝ u n - inner ℝ v n) - p * (inner ℝ u u - inner ℝ v v) ≤ inner ℝ n n + inner ℝ v v := by
  have a := real_inner_self_nonneg (x := n - t • (u - v))
  --> a : 0 ≤ inner ℝ (n - t • (u - v)) (n - t • (u - v))
  have b := mul_nonneg (sub_nonneg.2 h) (real_inner_self_nonneg (x := u - v))
  --> b : 0 ≤ (p * (1 - p) - t ^ 2) * inner ℝ (u - v) (u - v)
  have c := real_inner_self_nonneg (x := p • u + (1 - p) • v)
  --> c : 0 ≤ inner ℝ (p • u + (1 - p) • v) (p • u + (1 - p) • v)
  simp only [inner_add_left, inner_add_right, inner_sub_left, inner_sub_right, real_inner_smul_left, real_inner_smul_right,
    real_inner_comm u n, real_inner_comm v n, real_inner_comm u v] at a b c
  --> a : 0 ≤ inner ℝ n n - t * (inner ℝ u n - inner ℝ v n) - (t * (inner ℝ u n - inner ℝ v n) - t * (t * (inner ℝ u u - inner ℝ u v) - t * (inner ℝ u v - inner ℝ v v)))
  --> b : 0 ≤ (p * (1 - p) - t ^ 2) * (inner ℝ u u - inner ℝ u v - (inner ℝ u v - inner ℝ v v))
  --> c : 0 ≤ p * (p * inner ℝ u u) + p * ((1 - p) * inner ℝ u v) + ((1 - p) * (p * inner ℝ u v) + (1 - p) * ((1 - p) * inner ℝ v v))
  linarith

theorem dom_mode (L d : ℕ) (l m : ℕ → ℕ) {R S : ℕ → ℝ → ℝ} (b c : ℕ → ℝ) {p t : ℝ} (h : t ^ 2 ≤ p * (1 - p))
    (tri : ∀ q < d, Tri L (l q) (m q)) (hX : Good X) (hR : ∀ q, Good (R q)) (hS : ∀ q, Good (S q)) :
    Dom ψ (fun u => 2 * t * ∑ q ∈ range d, b q * (RF C (m q) (S q) (fun r => Xi L (l q) (m q) * r ^ (L + l q - m q) * (X r * R q r)) u -
        RF C (l q) (R q) (fun r => Xi L (m q) (l q) * r ^ (L + m q - l q) * (X r * S q r)) u) -
      p * ∑ q ∈ range d, ∑ q' ∈ range d, b q * b q' * ((if l q = l q' ∧ m q = m q' then Xi L (l q) (m q) * ov (l q) (R q) (R q') else 0) * RF C (m q) (S q) (S q') u -
        (if m q = m q' ∧ l q = l q' then Xi L (m q) (l q) * ov (m q) (S q) (S q') else 0) * RF C (l q) (R q) (R q') u))
      (∑ M ∈ range (2 * L + 1), ((∫ x, (∑ i, ob C X L M (x i) - c M) ^ 2 * ψ x ^ 2) +
        inner ℝ (∑ q ∈ range d, b q • Bv ψ C L M (m q) (S q) (l q) (R q)) (∑ q ∈ range d, b q • Bv ψ C L M (m q) (S q) (l q) (R q)))) := by
  refine (((Lift.sum (range d) fun q _ => ((lift_RF hψ C _ (hS q) (hX.mul (hR q) _ _)).sub (lift_RF hψ C _ (hR q) (hX.mul (hS q) _ _))).mul (b q)).mul (2 * t)).sub
    ((Lift.sum (range d) fun q _ => Lift.sum (range d) fun q' _ => (((lift_RF hψ C _ (hS q) (hS q')).mul _).sub ((lift_RF hψ C _ (hR q) (hR q')).mul _)).mul _).mul p)).dom.mono
    (fun u _ => le_rfl) ?_
  simp only [← Nv_sq hψ (hX.ob ..)]
  refine le_trans (le_of_eq ?_) (sum_le_sum fun M _ => rpa_ineq (∑ q ∈ range d, b q • Bv ψ C L M (l q) (R q) (m q) (S q)) _ _ h)
  rw [sum_sub_distrib, ← mul_sum, ← mul_sum]; congr 2
  --> ⊢ ∑ i ∈ range d, b i * ((RR ψ C (m i) (S i) fun r => Xi L (l i) (m i) * r ^ (L + l i - m i) * (X r * R i r)) - RR ψ C (l i) (R i) fun r => Xi L (m i) (l i) * r ^ (L + m i - l i) * (X r * S i r)) = ∑ i ∈ range (2 * L + 1), (inner ℝ (∑ q ∈ range d, b q • Bv ψ C L i (l q) (R q) (m q) (S q)) (Nv ψ (ob C X L i) (c i)) - inner ℝ (∑ q ∈ range d, b q • Bv ψ C L i (m q) (S q) (l q) (R q)) (Nv ψ (ob C X L i) (c i)))
  · simp only [sum_inner, real_inner_smul_left, ← sum_sub_distrib, ← mul_sub]
    --> ⊢ … = ∑ x ∈ range (2 * L + 1), ∑ x_1 ∈ range d, b x_1 * (inner ℝ (Bv ψ C L x (l x_1) (R x_1) (m x_1) (S x_1)) (Nv ψ (ob C X L x) (c x)) - inner ℝ (Bv ψ C L x (m x_1) (S x_1) (l x_1) (R x_1)) (Nv ψ (ob C X L x) (c x)))
    rw [sum_comm]; /-> ⊢ … = ∑ y ∈ range d, ∑ x ∈ range (2 * L + 1), b y * (inner ℝ (Bv ψ C L x (l y) (R y) (m y) (S y)) (Nv ψ (ob C X L x) (c x)) - inner ℝ (Bv ψ C L x (m y) (S y) (l y) (R y)) (Nv ψ (ob C X L x) (c x))) -/ exact sum_congr rfl fun q hq => by rw [← mul_sum, sph_gain hψ C (tri q (mem_range.1 hq)) hX (hR q) (hS q)]
  · simp only [sum_inner]; simp only [inner_sum, ← sum_sub_distrib]
    rw [← sum_rot]; refine sum_congr rfl fun q _ => sum_congr rfl fun q' _ => ?_
    --> q : ℕ;  x✝¹ : q ∈ range d;  q' : ℕ;  x✝ : q' ∈ range d
    --> ⊢ b q * b q' * (… * RR ψ C (m q) (S q) (S q') - … * RR ψ C (l q) (R q) (R q')) = ∑ c ∈ range (2 * L + 1), (inner ℝ (b q • Bv ψ C L c (l q) (R q) (m q) (S q)) (b q' • Bv ψ C L c (l q') (R q') (m q') (S q')) - inner ℝ (b q • Bv ψ C L c (m q) (S q) (l q) (R q)) (b q' • Bv ψ C L c (m q') (S q') (l q') (R q')))
    rw [← sph_comm hψ C L _ _ _ _ (hR q) (hS q) (hR q') (hS q'), mul_sum]
    --> ⊢ ∑ i ∈ range (2 * L + 1), b q * b q' * (inner ℝ (Bv ψ C L i (l q) (R q) (m q) (S q)) (Bv ψ C L i (l q') (R q') (m q') (S q')) - inner ℝ (Bv ψ C L i (m q) (S q) (l q) (R q)) (Bv ψ C L i (m q') (S q') (l q') (R q'))) = …
    exact sum_congr rfl fun _ _ => by simp only [real_inner_smul_left, real_inner_smul_right]; ring

omit hψ in
theorem sph_bessel (n : ℕ) (v : Space → Fock) (w : ℕ → ℕ → Fock) {U : Space → ℝ} (hU : Continuous U)
    (hv : ∀ z, Continuous fun ω => inner ℝ (v ω) z) (hw : ∀ L M z, ∫ ω, Y L M ω * inner ℝ (v ω) z ∂solidAngle = inner ℝ (w L M) z)
    (h : ∀ ω, ‖ω‖ = 1 → inner ℝ (v ω) (v ω) ≤ U ω) :
    ∑ L ∈ range n, ∑ M ∈ range (2 * L + 1), inner ℝ (w L M) (w L M) ≤ ∫ ω, U ω ∂solidAngle := by
  rw [sum_sigma']
  --> ⊢ ∑ x ∈ (range n).sigma fun L => range (2 * L + 1), inner ℝ (w x.fst x.snd) (w x.fst x.snd) ≤ ∫ (ω : Space), U ω ∂solidAngle
  have hs : ∀ i ∈ (range n).sigma fun L => range (2 * L + 1), i.2 < 2 * i.1 + 1 := fun i hi => mem_range.1 (mem_sigma.1 hi).2
  generalize (range n).sigma (fun L => range (2 * L + 1)) = s at *
  --> s : Finset ((_ : ℕ) × ℕ);  hs : ∀ i ∈ s, i.snd < 2 * i.fst + 1
  --> ⊢ ∑ x ∈ s, inner ℝ (w x.fst x.snd) (w x.fst x.snd) ≤ ∫ (ω : Space), U ω ∂solidAngle
  have c1 (i : (_ : ℕ) × ℕ) : Continuous fun ω => 2 * (Y i.1 i.2 ω * inner ℝ (v ω) (w i.1 i.2)) := continuous_const.mul ((Y_cont _ _).mul (hv _))
  have c2 (i : (_ : ℕ) × ℕ) : Continuous fun ω => ∑ j ∈ s, Y i.1 i.2 ω * Y j.1 j.2 ω * inner ℝ (w i.1 i.2) (w j.1 j.2) := by fun_prop
  refine le_trans (le_of_eq ?_) (integral_mono_ae (integrable_solidAngle (continuous_finsetSum s fun i _ => (c1 i).fun_sub (c2 i))) (integrable_solidAngle hU) ?_)
  --> ⊢ … = ∫ (x : Space), ∑ i ∈ s, (2 * (Y i.fst i.snd x * inner ℝ (v x) (w i.fst i.snd)) - ∑ j ∈ s, Y i.fst i.snd x * Y j.fst j.snd x * inner ℝ (w i.fst i.snd) (w j.fst j.snd)) ∂solidAngle
  · rw [sph_sum _ _ fun i => (c1 i).fun_sub (c2 i)]; refine sum_congr rfl fun i hi => ?_
    --> i : (_ : ℕ) × ℕ;  hi : i ∈ s
    --> ⊢ inner ℝ (w i.fst i.snd) (w i.fst i.snd) = ∫ (ω : Space), 2 * (Y i.fst i.snd ω * inner ℝ (v ω) (w i.fst i.snd)) - ∑ j ∈ s, Y i.fst i.snd ω * Y j.fst j.snd ω * … ∂solidAngle
    rw [sph_sub _ _ (c1 i) (c2 i), integral_const_mul, hw, sph_sum _ _ (by fun_prop), sum_eq_single_of_mem i hi, integral_mul_const, Y_orth (hs i hi) (hs i hi)]
    --> ⊢ … = 2 * inner ℝ (w i.fst i.snd) (w i.fst i.snd) - (if i.fst = i.fst ∧ i.snd = i.snd then 1 else 0) * inner ℝ (w i.fst i.snd) (w i.fst i.snd)
    · simp only [and_self, if_true]; /-> ⊢ inner ℝ (w i.fst i.snd) (w i.fst i.snd) = 2 * inner ℝ (w i.fst i.snd) (w i.fst i.snd) - 1 * inner ℝ (w i.fst i.snd) (w i.fst i.snd) -/ ring
    --> ⊢ ∀ b ∈ s, b ≠ i → ∫ (ω : Space), Y i.fst i.snd ω * Y b.fst b.snd ω * inner ℝ (w i.fst i.snd) (w b.fst b.snd) ∂solidAngle = 0
    · intro j hj ne; rw [integral_mul_const, Y_orth (hs i hi) (hs j hj), if_neg, zero_mul]
      --> j : (_ : ℕ) × ℕ;  hj : j ∈ s;  ne : j ≠ i  ⊢ ¬(i.fst = j.fst ∧ i.snd = j.snd)
      exact fun e => ne (Sigma.ext e.1.symm (heq_of_eq e.2.symm))
  --> ⊢ (fun a => ∑ i ∈ s, (2 * (Y i.fst i.snd a * inner ℝ (v a) (w i.fst i.snd)) - ∑ j ∈ s, Y i.fst i.snd a * Y j.fst j.snd a * inner ℝ (w i.fst i.snd) (w j.fst j.snd))) ≤ᵐ[solidAngle] U
  · filter_upwards [Sphere.ae_norm] with ω hω
    --> ω : Space;  hω : ‖ω‖ = 1
    --> ⊢ ∑ i ∈ s, (2 * (Y i.fst i.snd ω * inner ℝ (v ω) (w i.fst i.snd)) - ∑ j ∈ s, Y i.fst i.snd ω * Y j.fst j.snd ω * …) ≤ U ω
    have a := real_inner_self_nonneg (x := v ω - ∑ i ∈ s, Y i.1 i.2 ω • w i.1 i.2)
    --> a : 0 ≤ inner ℝ (v ω - ∑ i ∈ s, Y i.fst i.snd ω • w i.fst i.snd) (v ω - ∑ i ∈ s, Y i.fst i.snd ω • w i.fst i.snd)
    rw [real_inner_sub_sub_self, sum_inner] at a
    --> a : 0 ≤ inner ℝ (v ω) (v ω) - 2 * inner ℝ (v ω) (∑ i ∈ s, Y i.fst i.snd ω • w i.fst i.snd) + ∑ i ∈ s, inner ℝ (Y i.fst i.snd ω • w i.fst i.snd) (∑ i ∈ s, Y i.fst i.snd ω • w i.fst i.snd)
    simp only [real_inner_smul_left] at a
    --> a : 0 ≤ … + ∑ x ∈ s, Y x.fst x.snd ω * inner ℝ (w x.fst x.snd) …
    simp only [inner_sum, real_inner_smul_right, mul_sum] at a
    --> a : 0 ≤ inner ℝ (v ω) (v ω) - ∑ i ∈ s, 2 * (Y i.fst i.snd ω * inner ℝ (v ω) (w i.fst i.snd)) + ∑ x ∈ s, ∑ i ∈ s, Y x.fst x.snd ω * (Y i.fst i.snd ω * inner ℝ (w x.fst x.snd) (w i.fst i.snd))
    simp only [sum_sub_distrib, mul_assoc]; /-> ⊢ ∑ x ∈ s, 2 * (Y x.fst x.snd ω * inner ℝ (v ω) (w x.fst x.snd)) - ∑ x ∈ s, ∑ x_1 ∈ s, Y x.fst x.snd ω * (Y x_1.fst x_1.snd ω * inner ℝ (w x.fst x.snd) (w x_1.fst x_1.snd)) ≤ U ω -/ linarith [h ω hω]

def fnorm (n : ℕ) (l : ℕ → ℕ) (R : ℕ → ℝ → ℝ) (a : ℕ → ℝ) : ℝ :=
  ∑ i ∈ range n, ∑ j ∈ range n, (if l i = l j then a i * a j else 0) * (zone (l i) * ov (l i) (R i) (R j))

theorem sph_frame (nL n : ℕ) (l : ℕ → ℕ) {R : ℕ → ℝ → ℝ} (hR : ∀ q, Good (R q)) (a b : ℕ → ℝ) (w : ℕ → ℕ → Fock)
    (hw : ∀ L M, w L M = ∑ i ∈ range n, ∑ j ∈ range n, (a i * b j) • Bv ψ C L M (l i) (R i) (l j) (R j)) :
    (∑ L ∈ range nL, ∑ M ∈ range (2 * L + 1), inner ℝ (w L M) (w L M) ≤
      2 * fnorm n l R a * ∑ i ∈ range n, ∑ j ∈ range n, (if l i = l j then b i * b j else 0) * RR ψ C (l i) (R i) (R j)) ∧
    ∑ L ∈ range nL, ∑ M ∈ range (2 * L + 1), inner ℝ (w L M) (w L M) ≤
      2 * fnorm n l R b * (8 * π * fnorm n l R a - ∑ i ∈ range n, ∑ j ∈ range n, (if l i = l j then a i * a j else 0) * RR ψ C (l i) (R i) (R j)) := by
  let s := (range n).sigma fun i => range (2 * l i + 1)
  let o (i : (_ : ℕ) × ℕ) := ob C (R i.1) (l i.1) i.2
  have ho : ∀ i ∈ s, Rapid (o i) := fun i _ => (hR _).ob ..
  let F (a : ℕ → ℝ) (ω x : Space) := ∑ i ∈ s, a i.1 * Y (l i.1) i.2 ω * o i x
  have hF (a ω) : Rapid (F a ω) := Rapid.sum _ fun i hi => (ho i hi).const_mul _
  have e1 (a ω) (hω : ‖ω‖ = 1) : ip (F a ω) (F a ω) = fnorm n l R a := by
    rw [ip_sum s _ ho (hF a ω), sum_congr rfl fun i hi => by rw [ip_comm, ip_sum s _ ho (ho i hi)]]
    --> ⊢ ∑ i ∈ s, a i.fst * Y (l i.fst) i.snd ω * ∑ i_1 ∈ s, a i_1.fst * Y (l i_1.fst) i_1.snd ω * ip (o i_1) (o i) = fnorm n l R a
    simp only [s, o, sum_sigma, mul_sum]; refine sum_congr rfl fun i _ => ?_
    --> i : ℕ;  x✝ : i ∈ range n
    --> ⊢ ∑ x ∈ range (2 * l i + 1), ∑ x_1 ∈ range n, ∑ x_2 ∈ range (2 * l x_1 + 1), a i * Y (l i) x ω * (a x_1 * Y (l x_1) x_2 ω * ip (ob C (R x_1) (l x_1) x_2) (ob C (R i) (l i) x)) = ∑ j ∈ range n, (if l i = l j then a i * a j else 0) * (zone (l i) * ov (l i) (R i) (R j))
    rw [sum_comm]; refine sum_congr rfl fun j _ => ?_
    --> j : ℕ;  x✝ : j ∈ range n
    --> ⊢ ∑ x ∈ range (2 * l i + 1), ∑ x_1 ∈ range (2 * l j + 1), a i * Y (l i) x ω * (a j * Y (l j) x_1 ω * ip (ob C (R j) (l j) x_1) (ob C (R i) (l i) x)) = …
    rw [← Zn_self hω, Zn, sum_mul, mul_sum]; refine sum_congr rfl fun k hk => ?_
    --> k : ℕ;  hk : k ∈ range (2 * l i + 1)
    --> ⊢ ∑ x ∈ range (2 * l j + 1), a i * Y (l i) k ω * (a j * Y (l j) x ω * ip (ob C (R j) (l j) x) (ob C (R i) (l i) k)) = … * (Y (l i) k ω * Y (l i) k ω * ov (l i) (R i) (R j))
    rw [sum_congr rfl fun k' hk' => by rw [ip_comm, ip_ob (hR i) (hR j) C (mem_range.1 hk) (mem_range.1 hk')]]
    --> ⊢ ∑ k' ∈ range (2 * l j + 1), a i * Y (l i) k ω * (a j * Y (l j) k' ω * if l i = l j ∧ k = k' then ov (l i) (R i) (R j) else 0) = …
    simp only [mul_ite, mul_zero, sum_delta (mem_range.1 hk)]
    --> ⊢ (if l i = l j then a i * Y (l i) k ω * (a j * Y (l j) k ω * ov (l i) (R i) (R j)) else 0) = …
    split_ifs with c
    --> c : l i = l j  ⊢ … = a i * a j * …
    · rw [← c]; /-> ⊢ a i * Y (l i) k ω * (a j * Y (l i) k ω * ov (l i) (R i) (R j)) = … -/ ring
    --> c : ¬l i = l j  ⊢ 0 = 0 * (Y (l i) k ω * Y (l i) k ω * ov (l i) (R i) (R j))
    · simp
  have e2 (a ω) : rho ψ (F a ω) (F a ω) = ∑ i ∈ s, ∑ j ∈ s, Y (l i.1) i.2 ω * Y (l j.1) j.2 ω * (a i.1 * a j.1 * rho ψ (o i) (o j)) := by
    rw [rho_sum hψ s _ (hF a ω) ho]; refine sum_congr rfl fun i hi => ?_
    --> i : (_ : ℕ) × ℕ;  hi : i ∈ s  ⊢ a i.fst * Y (l i.fst) i.snd ω * rho ψ (F a ω) (o i) = …
    rw [rho_comm hψ (hF a ω) (ho i hi), rho_sum hψ s _ (ho i hi) ho, mul_sum]; /-> ⊢ ∑ i_1 ∈ s, a i.fst * Y (l i.fst) i.snd ω * (a i_1.fst * Y (l i_1.fst) i_1.snd ω * rho ψ (o i) (o i_1)) = … -/ exact sum_congr rfl fun _ _ => by ring
  have c2 (a) : Continuous fun ω => rho ψ (F a ω) (F a ω) := by simp only [e2]; /-> ⊢ Continuous fun ω => ∑ i ∈ s, ∑ j ∈ s, Y (l i.fst) i.snd ω * Y (l j.fst) j.snd ω * (a i.fst * a j.fst * rho ψ (o i) (o j)) -/ fun_prop
  have e3 (a) : ∫ ω, rho ψ (F a ω) (F a ω) ∂solidAngle = ∑ i ∈ range n, ∑ j ∈ range n, (if l i = l j then a i * a j else 0) * RR ψ C (l i) (R i) (R j) := by
    simp only [e2]; rw [sph_sum _ _ (by fun_prop), sum_congr rfl fun i _ => sph_sum _ _ (by fun_prop)]
    --> ⊢ ∑ i ∈ s, ∑ i_1 ∈ s, ∫ (ω : Space), Y (l i.fst) i.snd ω * Y (l i_1.fst) i_1.snd ω * (a i.fst * a i_1.fst * rho ψ (o i) (o i_1)) ∂solidAngle = …
    simp only [s, o, sum_sigma]; refine sum_congr rfl fun i _ => ?_
    --> i : ℕ;  x✝ : i ∈ range n
    --> ⊢ ∑ x ∈ range (2 * l i + 1), ∑ x_1 ∈ range n, ∑ x_2 ∈ range (2 * l x_1 + 1), ∫ (ω : Space), Y (l i) x ω * Y (l x_1) x_2 ω * (a i * a x_1 * rho ψ (ob C (R i) (l i) x) (ob C (R x_1) (l x_1) x_2)) ∂solidAngle = …
    rw [sum_comm]; refine sum_congr rfl fun j _ => ?_
    --> j : ℕ;  x✝ : j ∈ range n
    --> ⊢ ∑ x ∈ range (2 * l i + 1), ∑ x_1 ∈ range (2 * l j + 1), ∫ (ω : Space), Y (l i) x ω * Y (l j) x_1 ω * (a i * a j * rho ψ (ob C (R i) (l i) x) (ob C (R j) (l j) x_1)) ∂solidAngle = …
    rw [RR, mul_sum]; refine sum_congr rfl fun k hk => ?_
    --> k : ℕ;  hk : k ∈ range (2 * l i + 1)
    --> ⊢ ∑ x ∈ range (2 * l j + 1), ∫ (ω : Space), Y (l i) k ω * Y (l j) x ω * (a i * a j * rho ψ (ob C (R i) (l i) k) (ob C (R j) (l j) x)) ∂solidAngle = … * rho ψ (ob C (R i) (l i) k) (ob C (R j) (l i) k)
    rw [sum_congr rfl fun k' hk' => by rw [integral_mul_const, Y_orth (mem_range.1 hk) (mem_range.1 hk'), ite_mul, zero_mul], sum_delta (mem_range.1 hk)]
    --> ⊢ (if l i = l j then 1 * (a i * a j * rho ψ (ob C (R i) (l i) k) (ob C (R j) (l j) k)) else 0) = …
    split_ifs with c
    --> c : l i = l j  ⊢ … = a i * a j * …
    · rw [← c]; /-> ⊢ 1 * (a i * a j * …) = a i * a j * rho ψ (ob C (R i) (l i) k) (ob C (R j) (l i) k) -/ ring
    --> c : ¬l i = l j  ⊢ 0 = 0 * rho ψ (ob C (R i) (l i) k) (ob C (R j) (l i) k)
    · simp
  have e4 (ω z) : inner ℝ (Ev ψ (F a ω) (F b ω)) z = ∑ i ∈ s, ∑ j ∈ s, a i.1 * Y (l i.1) i.2 ω * (b j.1 * Y (l j.1) j.2 ω) * inner ℝ (Ev ψ (o i) (o j)) z := by
    rw [Ev_sum s s _ _ ho ho]; /-> ⊢ inner ℝ (∑ i ∈ s, ∑ j ∈ s, (a i.fst * Y (l i.fst) i.snd ω * (b j.fst * Y (l j.fst) j.snd ω)) • Ev ψ (o i) (o j)) z = … -/ simp only [sum_inner, real_inner_smul_left]
  have B {U} (hU : Continuous U) := sph_bessel nL (fun ω => Ev ψ (F a ω) (F b ω)) w hU (fun z => by simp only [e4]; fun_prop) (fun L M z => by
    --> U : Space → ℝ;  hU : Continuous U;  L M : ℕ;  z : Fock
    --> ⊢ ∫ (ω : Space), Y L M ω * inner ℝ (Ev ψ (F a ω) (F b ω)) z ∂solidAngle = inner ℝ (w L M) z
    simp only [e4, mul_sum]; rw [sph_sum _ _ (by fun_prop), sum_congr rfl fun i _ => sph_sum _ _ (by fun_prop)]
    --> ⊢ ∑ i ∈ s, ∑ i_1 ∈ s, ∫ (ω : Space), Y L M ω * (a i.fst * Y (l i.fst) i.snd ω * (b i_1.fst * Y (l i_1.fst) i_1.snd ω) * inner ℝ (Ev ψ (o i) (o i_1)) z) ∂solidAngle = inner ℝ (w L M) z
    simp only [s, o, sum_sigma, hw, Bv, sum_inner, real_inner_smul_left, mul_sum]; refine sum_congr rfl fun i _ => ?_
    --> i : ℕ;  x✝ : i ∈ range n
    --> ⊢ ∑ x ∈ range (2 * l i + 1), ∑ x_1 ∈ range n, ∑ x_2 ∈ range (2 * l x_1 + 1), ∫ (ω : Space), Y L M ω * (a i * Y (l i) x ω * (b x_1 * Y (l x_1) x_2 ω) * inner ℝ (Ev ψ (ob C (R i) (l i) x) (ob C (R x_1) (l x_1) x_2)) z) ∂solidAngle = ∑ x ∈ range n, ∑ x_1 ∈ range (2 * l i + 1), ∑ i_1 ∈ range (2 * l x + 1), a i * b x * (Ga L M (l i) x_1 (l x) i_1 * inner ℝ (Ev ψ (ob C (R i) (l i) x_1) (ob C (R x) (l x) i_1)) z)
    rw [sum_comm]; refine sum_congr rfl fun j _ => sum_congr rfl fun k _ => sum_congr rfl fun k' _ => ?_
    --> j : ℕ;  x✝² : j ∈ range n;  k : ℕ;  x✝¹ : k ∈ range (2 * l i + 1);  k' : ℕ
    --> x✝ : k' ∈ range (2 * l j + 1)
    --> ⊢ ∫ (ω : Space), Y L M ω * (a i * Y (l i) k ω * (b j * Y (l j) k' ω) * inner ℝ (Ev ψ (ob C (R i) (l i) k) (ob C (R j) (l j) k')) z) ∂solidAngle = a i * b j * (Ga L M (l i) k (l j) k' * inner ℝ (Ev ψ (ob C (R i) (l i) k) (ob C (R j) (l j) k')) z)
    rw [Ga, ← integral_mul_const, ← integral_const_mul]; congr 1; ext; /-> ⊢ Y L M x✝ * (a i * Y (l i) k x✝ * (b j * Y (l j) k' x✝) * …) = a i * b j * (Y L M x✝ * Y (l i) k x✝ * Y (l j) k' x✝ * …) -/ ring)
  --> B : ∀ {U : Space → ℝ}, Continuous U → (∀ (ω : Space), ‖ω‖ = 1 → inner ℝ (Ev ψ (F a ω) (F b ω)) (Ev ψ (F a ω) (F b ω)) ≤ U ω) → ∑ L ∈ range nL, ∑ M ∈ range (2 * L + 1), inner ℝ (w L M) (w L M) ≤ ∫ (ω : Space), U ω ∂solidAngle
  constructor
  --> ⊢ ∑ L ∈ range nL, ∑ M ∈ range (2 * L + 1), inner ℝ (w L M) (w L M) ≤ 2 * fnorm n l R a * ∑ i ∈ range n, ∑ j ∈ range n, (if l i = l j then b i * b j else 0) * RR ψ C (l i) (R i) (R j)
  · refine (B ((c2 b).const_mul (2 * fnorm n l R a)) fun ω hω => ?_).trans (by rw [integral_const_mul, e3])
    --> ω : Space;  hω : ‖ω‖ = 1
    --> ⊢ inner ℝ (Ev ψ (F a ω) (F b ω)) (Ev ψ (F a ω) (F b ω)) ≤ 2 * fnorm n l R a * rho ψ (F b ω) (F b ω)
    rw [← e1 a ω hω]; /-> ⊢ inner ℝ (Ev ψ (F a ω) (F b ω)) (Ev ψ (F a ω) (F b ω)) ≤ 2 * ip (F a ω) (F a ω) * rho ψ (F b ω) (F b ω) -/ exact Ev_part hψ (hF a ω) (hF b ω)
  --> ⊢ ∑ L ∈ range nL, ∑ M ∈ range (2 * L + 1), inner ℝ (w L M) (w L M) ≤ 2 * fnorm n l R b * (8 * π * fnorm n l R a - ∑ i ∈ range n, ∑ j ∈ range n, (if l i = l j then a i * a j else 0) * RR ψ C (l i) (R i) (R j))
  · refine (B (U := fun ω => 2 * fnorm n l R b * (2 * fnorm n l R a * 1 - rho ψ (F a ω) (F a ω))) (continuous_const.mul (continuous_const.sub (c2 a))) fun ω hω => ?_).trans ?_
    --> ω : Space;  hω : ‖ω‖ = 1
    --> ⊢ inner ℝ (Ev ψ (F a ω) (F b ω)) (Ev ψ (F a ω) (F b ω)) ≤ 2 * fnorm n l R b * (2 * fnorm n l R a * 1 - rho ψ (F a ω) (F a ω))
    · rw [← e1 a ω hω, ← e1 b ω hω, mul_one]; /-> ⊢ … ≤ 2 * ip (F b ω) (F b ω) * (2 * ip (F a ω) (F a ω) - rho ψ (F a ω) (F a ω)) -/ exact Ev_hole hψ (hF a ω) (hF b ω)
    --> ⊢ ∫ (ω : Space), 2 * fnorm n l R b * (2 * fnorm n l R a * 1 - rho ψ (F a ω) (F a ω)) ∂solidAngle ≤ …
    · rw [integral_const_mul, sph_sub _ _ continuous_const (c2 a), integral_const_mul, area, e3]; /-> ⊢ 2 * fnorm n l R b * (2 * fnorm n l R a * (4 * π) - …) ≤ 2 * fnorm n l R b * (8 * π * fnorm n l R a - ∑ i ∈ range n, ∑ j ∈ range n, (if l i = l j then a i * a j else 0) * RR ψ C (l i) (R i) (R j)) -/ exact le_of_eq (by ring)
end
end W
end
end

-- Module Pr
section
noncomputable section
namespace W
open QM Finset Real MeasureTheory Numerics

def pos (A : ℕ) : Space := !₂[nucX A 0, nucX A 1, nucX A 2]
theorem ex_pos (e) : 0 < ex e := exp_pos _
def tm (n : ℕ) (a r : ℝ) : ℝ := (r ^ 2) ^ n * exp (-a * r ^ 2)
@[fun_prop] theorem tm_cont (n a) : Continuous (tm n a) := by unfold tm; /-> ⊢ Continuous fun r => (r ^ 2) ^ n * rexp (-a * r ^ 2) -/ fun_prop
theorem tm_mul (n m a b r) : tm n a r * tm m b r = tm (n + m) (a + b) r := by
  simp only [tm, neg_add, add_mul, exp_add]; /-> ⊢ (r ^ 2) ^ n * rexp (-a * r ^ 2) * ((r ^ 2) ^ m * rexp (-b * r ^ 2)) = (r ^ 2) ^ (n + m) * (rexp (-a * r ^ 2) * rexp (-b * r ^ 2)) -/ ring
theorem tm_good (n) {a} (h : 0 < a) : Good (tm n a) := fun C => by unfold tm; /-> ⊢ Rapid fun x => (‖x - C‖ ^ 2) ^ n * rexp (-a * ‖x - C‖ ^ 2) -/ fun_prop (disch := positivity)
theorem Good.sum {ι} (s : Finset ι) {f : ι → ℝ → ℝ} (h : ∀ i, Good (f i)) : Good fun r => ∑ i ∈ s, f i r :=
  fun C => Rapid.sum _ fun i _ => h i C
theorem Good.smul {f} (h : Good f) (c : ℝ) : Good fun r => c * f r := fun C => (h C).const_mul c
theorem tm_int (n) {a} (h : 0 < a) : IntegrableOn (tm n a) (Set.Ioi 0) := by
  have := integrableOn_rpow_mul_exp_neg_mul_sq h (s := (2 * n : ℕ)) (by linarith [Nat.cast_nonneg (α := ℝ) (2 * n)])
  --> this : IntegrableOn (fun x => x ^ ↑(2 * n) * rexp (-a * x ^ 2)) (Set.Ioi 0) volume
  simp only [rpow_natCast, pow_mul] at this; /-> this : IntegrableOn (fun x => (x ^ 2) ^ n * rexp (-a * x ^ 2)) (Set.Ioi 0) volume -/ exact this
theorem tm_integral (n) {a} (h : 0 < a) : ∫ r in Set.Ioi 0, tm n a r = gmo n a := by
  have e (n : ℕ) : ∫ r in Set.Ioi 0, tm n a r = a ^ (-(n + 1 / 2 : ℝ)) * (1 / 2) * Gamma (n + 1 / 2) := by
    have := integral_rpow_mul_exp_neg_mul_rpow (p := 2) (q := (2 * n : ℕ)) two_pos (by linarith [Nat.cast_nonneg (α := ℝ) (2 * n)]) h
    --> this : ∫ (x : ℝ) in Set.Ioi 0, x ^ ↑(2 * n) * rexp (-a * x ^ 2) = a ^ (-(↑(2 * n) + 1) / 2) * (1 / 2) * Gamma ((↑(2 * n) + 1) / 2)
    simp only [rpow_natCast, pow_mul, rpow_two] at this
    --> this : ∫ (x : ℝ) in Set.Ioi 0, (x ^ 2) ^ n * rexp (-a * x ^ 2) = …
    refine this.trans ?_; push_cast; /-> ⊢ a ^ (-(2 * ↑n + 1) / 2) * (1 / 2) * Gamma ((2 * ↑n + 1) / 2) = … -/ congr 2 <;> ring_nf
  induction n with
  --> ⊢ ∫ (r : ℝ) in Set.Ioi 0, tm 0 a r = gmo 0 a
  | zero => simpa [tm, gmo, dfac] using integral_gaussian_Ioi a
  | succ n ih =>
    --> ih : ∫ (r : ℝ) in Set.Ioi 0, tm n a r = gmo n a
    --> ⊢ ∫ (r : ℝ) in Set.Ioi 0, tm (n + 1) a r = gmo (n + 1) a
    rw [show gmo (n + 1) a = gmo n a * (n + 1 / 2) / a by simp only [gmo, dfac, prod_range_succ]; ring, ← ih, e, e, Nat.cast_succ,
      add_right_comm, Gamma_add_one (by positivity), neg_add _ (1 : ℝ), rpow_add h, rpow_neg_one]; /-> ⊢ a ^ (-(↑n + 1 / 2)) * a⁻¹ * (1 / 2) * ((↑n + 1 / 2) * Gamma (↑n + 1 / 2)) = a ^ (-(↑n + 1 / 2)) * (1 / 2) * Gamma (↑n + 1 / 2) * (↑n + 1 / 2) / a -/ ring
def prim (A l p : ℕ) : ℝ → ℝ := tm (pj A l p) (ex (pe A l p))
theorem prim_good (A l p) : Good (prim A l p) := tm_good _ (ex_pos _)
def Xm (A L m : ℕ) (r : ℝ) : ℝ := ∑ k ∈ range (nk A), ∑ n ∈ range (nn A L k), Xc A L m k n * tm n (ex (xe k)) r
theorem Xm_good (A L m) : Good (Xm A L m) := .sum _ fun _ => .sum _ fun _ => (tm_good _ (ex_pos _)).smul _
def gp (A l k : ℕ) (u : Space → ℝ) (p : ℕ) : ℝ := ip (ob (pos A) (prim A l p) l k) u

theorem scat {ι M} [AddCommMonoid M] {s : Finset ι} {n : ℕ} {ix : ι → ℕ} (h : ∀ q ∈ s, ix q < n) (a : ι → ℕ → M) :
    ∑ w ∈ range n, ∑ q ∈ s, (if ix q = w then a q w else 0) = ∑ q ∈ s, a q (ix q) := by
  rw [sum_comm]; /-> ⊢ (∑ y ∈ s, ∑ x ∈ range n, if ix y = x then a y x else 0) = ∑ q ∈ s, a q (ix q) -/ exact sum_congr rfl fun q hq => by rw [sum_ite_eq, if_pos (mem_range.2 (h q hq))]
theorem sc {M} [AddCommMonoid M] {n : ℕ} {f g : ℕ → M} (h : ∀ i < n, f i = g i) : ∑ i ∈ range n, f i = ∑ i ∈ range n, g i :=
  sum_congr rfl fun i hi => h i (mem_range.1 hi)
theorem sle {n : ℕ} {f g : ℕ → ℝ} (h : ∀ i < n, f i ≤ g i) : ∑ i ∈ range n, f i ≤ ∑ i ∈ range n, g i :=
  sum_le_sum fun i hi => h i (mem_range.1 hi)
theorem dist3 (a b : Space) : ‖a - b‖ ^ 2 = ∑ k : Fin 3, (a k - b k) ^ 2 := by
  rw [Sphere.norm_sq, Fin.sum_univ_three]; rfl
def yuk (r : ℝ) : ℝ := exp (-0.16 * r) / r
end W
end
end

-- Module Od
def Od.Facts : Prop :=
  (((0 : ℝ) ≤ (Numerics.«par» (0 : ℕ))) ∧ (((0 : ℝ) ≤ (Numerics.«par» (1 : ℕ))) ∧ (∀ «i» : ℕ, «i» < Numerics.«nU» → (((0 : ℝ) ≤ (Numerics.«uw» «i»)) ∧ ((0 : ℝ) ≤ (Numerics.«lw» «i»)))))) ∧
  (((Numerics.«yk» (Numerics.«um» (50000 : ℕ))) ≤ (Numerics.«par» (0 : ℕ))) ∧ (∀ «i» : … (the rest restates the numerics in Lean)
section
noncomputable section
namespace W
open QM Finset Real MeasureTheory Numerics

theorem yuk_pos {r} (h : 0 < r) : 0 < yuk r := by unfold yuk; /-> ⊢ 0 < rexp (-0.16 * r) / r -/ positivity
theorem yuk_anti {a r} (ha : 0 < a) (h : a ≤ r) : yuk r ≤ yuk a :=
  div_le_div₀ (exp_pos _).le (exp_le_exp.2 (by linarith)) ha h
theorem yuk_le {r} (h : 0 ≤ r) : yuk r ≤ 1 / r := div_le_div_of_nonneg_right (exp_le_one_iff.2 (by linarith)) h
theorem yuk_split {a r} (ha : 0 < a) (h : a ≤ r) : yuk r = yk a * (exp (0.16 * (r - a)) * (1 + (r - a) / a))⁻¹ := by
  have : 0 < r := by linarith
  rw [show 1 + (r - a) / a = r / a by field_simp; ring, yuk, yk, show -0.16 * r = -0.16 * a - 0.16 * (r - a) by ring, exp_sub]; /-> ⊢ rexp (-0.16 * a) / rexp (0.16 * (r - a)) / r = rexp (-0.16 * a) / a * (rexp (0.16 * (r - a)) * (r / a))⁻¹ -/ field_simp
theorem inv_quad {x y z : ℝ} (h : 0 ≤ x) (h' : x ≤ y) (e : 1 + x ≤ z) : z⁻¹ ≤ 1 - x + y ^ 2 := by
  refine (inv_anti₀ (by linarith) e).trans ((inv_le_iff_one_le_mul₀ (by linarith)).2 ?_)
  --> ⊢ 1 ≤ (1 - x + y ^ 2) * (1 + x)
  nlinarith [pow_le_pow_left₀ h h' 2, mul_nonneg h (sq_nonneg y)]
theorem vlo_le {a r} (ha : 0 < a) (h : a ≤ r) : vlo a r ≤ yuk r := by
  rw [yuk_split ha h, vlo]; refine mul_le_mul_of_nonneg_left ?_ (yuk_pos ha).le
  --> ⊢ 1 - (0.16 + 1 / a) * (r - a) ≤ (rexp (0.16 * (r - a)) * (1 + (r - a) / a))⁻¹
  have : 0 ≤ r - a := by linarith
  refine le_trans ?_ (inv_anti₀ (by positivity) (mul_le_mul_of_nonneg_left ((add_comm _ _).trans_le (add_one_le_exp _)) (exp_pos _).le))
  --> ⊢ 1 - (0.16 + 1 / a) * (r - a) ≤ (rexp (0.16 * (r - a)) * rexp ((r - a) / a))⁻¹
  rw [← exp_add, ← exp_neg]; /-> ⊢ 1 - (0.16 + 1 / a) * (r - a) ≤ rexp (-(0.16 * (r - a) + (r - a) / a)) -/ exact le_trans (le_of_eq (by ring)) (add_one_le_exp _)
theorem le_vhi {a b r} (ha : 0 < a) (h : a ≤ r) (h' : r ≤ b) : yuk r ≤ vhi a b r := by
  rw [yuk_split ha h, vhi]
  --> ⊢ yk a * (rexp (0.16 * (r - a)) * (1 + (r - a) / a))⁻¹ ≤ yk a * (1 - (0.16 + 1 / a) * (r - a) + ((0.16 + 1 / a) * (b - a)) ^ 2)
  have : 0 ≤ r - a := by linarith
  refine mul_le_mul_of_nonneg_left (inv_quad (by positivity) (by gcongr) ?_) (yuk_pos ha).le
  --> ⊢ 1 + (0.16 + 1 / a) * (r - a) ≤ rexp (0.16 * (r - a)) * (1 + (r - a) / a)
  refine le_trans ?_ (mul_le_mul_of_nonneg_right (add_one_le_exp _) (by positivity))
  --> ⊢ 1 + (0.16 + 1 / a) * (r - a) ≤ (0.16 * (r - a) + 1) * (1 + (r - a) / a)
  have : 0 ≤ (r - a) * ((r - a) / a) := by positivity
  linear_combination 0.16 * this
theorem glo_le {t a b r} (ht : 0 < t) (h : a ≤ r) (h' : r ≤ b) : glo t a b r ≤ exp (-t * r ^ 2) := by
  rw [glo, show -t * r ^ 2 = -t * a ^ 2 + -t * (r ^ 2 - a ^ 2) by ring, exp_add]
  --> ⊢ rexp (-t * a ^ 2) * (1 - 2 * t * a * (r - a) - t * (b - a) ^ 2) ≤ rexp (-t * a ^ 2) * rexp (-t * (r ^ 2 - a ^ 2))
  refine mul_le_mul_of_nonneg_left (le_trans ?_ (add_one_le_exp _)) (exp_pos _).le
  --> ⊢ 1 - 2 * t * a * (r - a) - t * (b - a) ^ 2 ≤ -t * (r ^ 2 - a ^ 2) + 1
  have : t * (r - a) ^ 2 ≤ t * (b - a) ^ 2 := by gcongr
  linarith
theorem le_ghi {t a b r} (ht : 0 < t) (ha : 0 < a) (h : a ≤ r) (h' : r ≤ b) : exp (-t * r ^ 2) ≤ ghi t a b r := by
  rw [ghi, show -t * r ^ 2 = -t * a ^ 2 + -(t * (r ^ 2 - a ^ 2)) by ring, exp_add, exp_neg]
  --> ⊢ rexp (-t * a ^ 2) * (rexp (t * (r ^ 2 - a ^ 2)))⁻¹ ≤ rexp (-t * a ^ 2) * (1 - 2 * t * a * (r - a) + (2 * t * a * (b - a)) ^ 2)
  have : 0 ≤ r - a := by linarith
  refine mul_le_mul_of_nonneg_left (inv_quad (by positivity) (by gcongr) (le_trans ?_ (add_one_le_exp _))) (exp_pos _).le
  --> ⊢ 1 + 2 * t * a * (r - a) ≤ t * (r ^ 2 - a ^ 2) + 1
  have : 0 ≤ t * (r - a) ^ 2 := by positivity
  linarith
theorem g_anti {t a r : ℝ} (ht : 0 < t) (ha : 0 ≤ a) (h : a ≤ r) : exp (-t * r ^ 2) ≤ exp (-t * a ^ 2) := by
  simp only [neg_mul]; gcongr
theorem g_le_one {t r : ℝ} (ht : 0 < t) : exp (-t * r ^ 2) ≤ 1 := exp_le_one_iff.2 (by nlinarith [sq_nonneg r])

structure Aff (f : ℝ → ℝ) : Prop where eq : ∀ r, f r = f 0 + (f 1 - f 0) * r
theorem Aff.le {f g : ℝ → ℝ} (hf : Aff f) (hg : Aff g) {a b r} (h : r ∈ Set.Icc a b) (ha : f a ≤ g a) (hb : f b ≤ g b) : f r ≤ g r := by
  rw [hf.eq a, hg.eq a] at ha; rw [hf.eq b, hg.eq b] at hb; rw [hf.eq r, hg.eq r]
  --> ha : f 0 + (f 1 - f 0) * a ≤ g 0 + (g 1 - g 0) * a
  --> hb : f 0 + (f 1 - f 0) * b ≤ g 0 + (g 1 - g 0) * b  ⊢ f 0 + (f 1 - f 0) * r ≤ g 0 + (g 1 - g 0) * r
  rcases le_total (f 1 - f 0) (g 1 - g 0) with c | c <;> nlinarith [h.1, h.2]
theorem Aff.sum {ι} (s : Finset ι) {f : ι → ℝ → ℝ} (h : ∀ i, Aff (f i)) : Aff fun r => ∑ i ∈ s, f i r :=
  ⟨fun r => by rw [← sum_sub_distrib, sum_mul, ← sum_add_distrib]; /-> ⊢ ∑ i ∈ s, f i r = ∑ x ∈ s, (f x 0 + (f x 1 - f x 0) * r) -/ exact sum_congr rfl fun i _ => (h i).eq r⟩
theorem Aff.add {f g} (hf : Aff f) (hg : Aff g) : Aff fun r => f r + g r := ⟨fun r => by rw [hf.eq r, hg.eq r]; /-> ⊢ f 0 + (f 1 - f 0) * r + (g 0 + (g 1 - g 0) * r) = f 0 + g 0 + (f 1 + g 1 - (f 0 + g 0)) * r -/ ring⟩
theorem Aff.const (c) : Aff fun _ => c := ⟨by simp⟩
theorem aff_ghi (c t a b) : Aff fun r => c * ghi t a b r := ⟨fun r => by simp only [ghi]; /-> ⊢ c * (rexp (-t * a ^ 2) * (1 - 2 * t * a * (r - a) + (2 * t * a * (b - a)) ^ 2)) = c * (rexp (-t * a ^ 2) * (1 - 2 * t * a * (0 - a) + (2 * t * a * (b - a)) ^ 2)) + (c * (rexp (-t * a ^ 2) * (1 - 2 * t * a * (1 - a) + (2 * t * a * (b - a)) ^ 2)) - c * (rexp (-t * a ^ 2) * (1 - 2 * t * a * (0 - a) + (2 * t * a * (b - a)) ^ 2))) * r -/ ring⟩
theorem aff_vlo (a c) : Aff fun r => vlo a r + c := ⟨fun r => by simp only [vlo]; /-> ⊢ yk a * (1 - (0.16 + 1 / a) * (r - a)) + c = yk a * (1 - (0.16 + 1 / a) * (0 - a)) + c + (yk a * (1 - (0.16 + 1 / a) * (1 - a)) + c - (yk a * (1 - (0.16 + 1 / a) * (0 - a)) + c)) * r -/ ring⟩
theorem um_pos (i) : 0 < um i := by unfold um; /-> ⊢ 0 < 1e-8 * rexp (↑i / 2000) -/ positivity

theorem yuk_upper (F : Od.Facts) {r} (hr : 0 ≤ r) : yuk r ≤ ∑ k ∈ range nU, uw k * exp (-ex (ue k) * r ^ 2) + 0.00000001 / r ^ 2 + par 0 := by
  obtain ⟨⟨p0, -, hw⟩, ⟨t, c⟩, -⟩ := F
  --> p0 : 0 ≤ par 0;  hw : ∀ i < nU, 0 ≤ uw i ∧ 0 ≤ lw i;  t : yk (um 50000) ≤ par 0
  --> c : ∀ i < 50000, ∀ e < 2, vhi (um i) (um (i + 1)) (um (i + e)) ≤ ∑ k ∈ range nU, uw k * glo (ex (ue k)) (um i) (um (i + 1)) (um (i + e)) + 1e-8 / um (i + 1) ^ 2 + par 0
  have s : 0 ≤ ∑ k ∈ range nU, uw k * exp (-ex (ue k) * r ^ 2) := sum_nonneg fun k hk => mul_nonneg (hw k (mem_range.1 hk)).1 (exp_pos _).le
  rcases hr.eq_or_lt with rfl | hr
  --> hr : 0 ≤ 0;  s : 0 ≤ ∑ k ∈ range nU, uw k * rexp (-ex (ue k) * 0 ^ 2)
  --> ⊢ yuk 0 ≤ ∑ k ∈ range nU, uw k * rexp (-ex (ue k) * 0 ^ 2) + 1e-8 / 0 ^ 2 + par 0
  · simp [yuk] at s ⊢; /-> s : 0 ≤ ∑ x ∈ range nU, uw x  ⊢ 0 ≤ ∑ x ∈ range nU, uw x + par 0 -/ linarith
  --> hr : 0 < r
  rcases le_total r (um 0) with a | a
  --> a : r ≤ um 0
  · have : 1 / r ≤ 0.00000001 / r ^ 2 := by
      simp [um] at a; rw [div_le_div_iff₀ hr (by positivity)]; /-> a : r ≤ 1e-8  ⊢ 1 * r ^ 2 ≤ 1e-8 * r -/ nlinarith
    linarith [yuk_le hr.le]
  --> a : um 0 ≤ r
  rcases le_total (um 50000) r with b | b
  --> b : um 50000 ≤ r
  · have : 0 ≤ 0.00000001 / r ^ 2 := by positivity
    linarith [(yuk_anti (um_pos _) b).trans t]
  --> b : r ≤ um 50000
  obtain ⟨i, hi, h⟩ := exists_mesh_cell um (m := 50000) (by norm_num) ⟨a, b⟩
  --> i : ℕ;  hi : i < 50000;  h : r ∈ Set.Icc (um i) (um (i + 1))
  refine (le_vhi (um_pos i) h.1 h.2).trans ((Aff.le (f := vhi (um i) (um (i + 1))) ⟨fun r => by simp only [vhi]; ring⟩
    (((Aff.sum (range nU) (f := fun k r => uw k * glo (ex (ue k)) (um i) (um (i + 1)) r) fun k => ⟨fun r => by simp only [glo]; ring⟩).add (.const _)).add (.const _))
    h (c i hi 0 two_pos) (c i hi 1 one_lt_two)).trans ?_)
  --> ⊢ ∑ i_1 ∈ range nU, uw i_1 * glo (ex (ue i_1)) (um i) (um (i + 1)) r + 1e-8 / um (i + 1) ^ 2 + par 0 ≤ …
  exact add_le_add_left (add_le_add (sle fun k hk => mul_le_mul_of_nonneg_left (glo_le (ex_pos _) h.1 h.2) (hw k hk).1) (by gcongr; exact h.2)) _

theorem yuk_lower (F : Od.Facts) {r} (hr : 0 < r) : ∑ k ∈ range nU, lw k * exp (-ex (ue k) * r ^ 2) ≤ yuk r + par 1 := by
  obtain ⟨⟨-, p0, hw⟩, -, ⟨t0, t, c⟩, -⟩ := F
  --> p0 : 0 ≤ par 1;  hw : ∀ i < nU, 0 ≤ uw i ∧ 0 ≤ lw i;  t0 : ∑ k ∈ range nU, lw k ≤ yk (um 0)
  --> t : ∑ k ∈ range nU, lw k * rexp (-ex (ue k) * um 50000 ^ 2) ≤ par 1
  --> c : ∀ i < 50000, ∀ e < 2, ∑ k ∈ range nU, lw k * ghi (ex (ue k)) (um i) (um (i + 1)) (um (i + e)) ≤ vlo (um i) (um (i + e)) + par 1
  rcases le_total r (um 0) with a | a
  --> a : r ≤ um 0
  · exact (sle fun k hk => mul_le_of_le_one_right (hw k hk).2 (g_le_one (ex_pos _))).trans (t0.trans (le_add_of_le_of_nonneg (yuk_anti hr a) p0))
  --> a : um 0 ≤ r
  rcases le_total (um 50000) r with b | b
  --> b : um 50000 ≤ r
  · exact (sle fun k hk => mul_le_mul_of_nonneg_left (g_anti (ex_pos _) (um_pos _).le b) (hw k hk).2).trans (by linarith [yuk_pos hr])
  --> b : r ≤ um 50000
  obtain ⟨i, hi, h⟩ := exists_mesh_cell um (m := 50000) (by norm_num) ⟨a, b⟩
  --> i : ℕ;  hi : i < 50000;  h : r ∈ Set.Icc (um i) (um (i + 1))
  exact (sle fun k hk => mul_le_mul_of_nonneg_left (le_ghi (ex_pos _) (um_pos i) h.1 h.2) (hw k hk).2).trans
    (((Aff.sum _ fun k => aff_ghi ..).le (aff_vlo _ _) h (c i hi 0 two_pos) (c i hi 1 one_lt_two)).trans (add_le_add_left (vlo_le (um_pos i) h.1) _))

theorem Dt_zero (n a s) : Dt 0 n a s = s ^ n := by rw [Dt]; /-> ⊢ (if 0 = 0 then s ^ n else (if n = 0 then 0 else ↑n * Dt (0 - 1) (n - 1) a s) + a * Dt (0 - 1) n a s) = s ^ n -/ simp
theorem Dt_succ (k n a s) : Dt (k + 1) n a s = n * Dt k (n - 1) a s + a * Dt k n a s := by
  rw [Dt]; /-> ⊢ (if k + 1 = 0 then s ^ n else (if n = 0 then 0 else ↑n * Dt (k + 1 - 1) (n - 1) a s) + a * Dt (k + 1 - 1) n a s) = … -/ by_cases c : n = 0 <;> simp [c]
theorem Dt_deriv (a s) (k : ℕ) : ∀ n, HasDerivAt (fun s => Dt k n a s * exp (a * s)) (Dt (k + 1) n a s * exp (a * s)) s := by
  induction k with
  --> ⊢ ∀ (n : ℕ), HasDerivAt (fun s => Dt 0 n a s * rexp (a * s)) (Dt (0 + 1) n a s * rexp (a * s)) s
  | zero => intro n; simp only [Dt_succ, Dt_zero]; /-> n : ℕ  ⊢ HasDerivAt (fun s => s ^ n * rexp (a * s)) ((↑n * s ^ (n - 1) + a * s ^ n) * rexp (a * s)) s -/ exact ((hasDerivAt_pow n s).fun_mul ((hasDerivAt_id' s).const_mul a).exp).congr_deriv (by ring)
  | succ k ih =>
    --> ih : ∀ (n : ℕ), HasDerivAt (fun s => Dt k n a s * rexp (a * s)) (Dt (k + 1) n a s * rexp (a * s)) s
    --> ⊢ ∀ (n : ℕ), HasDerivAt (fun s => Dt (k + 1) n a s * rexp (a * s)) (Dt (k + 1 + 1) n a s * rexp (a * s)) s
    intro n; rw [Dt_succ (k + 1)]
    --> n : ℕ  ⊢ HasDerivAt … ((↑n * Dt (k + 1) (n - 1) a s + a * Dt (k + 1) n a s) * rexp (a * s)) s
    refine ((((ih (n - 1)).const_mul (n : ℝ)).fun_add ((ih n).const_mul a)).congr_deriv (by ring)).congr_of_eventuallyEq (.of_forall fun s => ?_)
    --> ih : ∀ (n : ℕ), HasDerivAt (fun s => Dt k n a s * rexp (a * s)) (Dt (k + 1) n a s✝ * rexp (a * s✝)) s✝
    --> ⊢ … s = (fun i => ↑n * (Dt k (n - 1) a i * rexp (a * i)) + a * (Dt k n a i * rexp (a * i))) s
    simp only [Dt_succ]; /-> ⊢ (↑n * Dt k (n - 1) a s + a * Dt k n a s) * rexp (a * s) = ↑n * (Dt k (n - 1) a s * rexp (a * s)) + a * (Dt k n a s * rexp (a * s)) -/ ring
theorem Dt_abs {a s t : ℝ} (ha : 0 ≤ a) (hs : 0 ≤ s) (h : s ≤ t) (k : ℕ) : ∀ n, |Dt k n (-a) s| ≤ Dt k n a t := by
  induction k with
  --> ⊢ ∀ (n : ℕ), |Dt 0 n (-a) s| ≤ Dt 0 n a t
  | zero => intro n; simp only [Dt_zero, abs_pow, abs_of_nonneg hs]; /-> n : ℕ  ⊢ s ^ n ≤ t ^ n -/ gcongr
  | succ k ih =>
    --> ih : ∀ (n : ℕ), |Dt k n (-a) s| ≤ Dt k n a t  ⊢ ∀ (n : ℕ), |Dt (k + 1) n (-a) s| ≤ Dt (k + 1) n a t
    intro n; simp only [Dt_succ]; refine (abs_add_le _ _).trans ?_
    --> n : ℕ  ⊢ |↑n * Dt k (n - 1) (-a) s| + |-a * Dt k n (-a) s| ≤ ↑n * Dt k (n - 1) a t + a * Dt k n a t
    simp only [abs_mul, abs_neg, abs_of_nonneg ha, Nat.abs_cast]; /-> ⊢ ↑n * |Dt k (n - 1) (-a) s| + a * |Dt k n (-a) s| ≤ ↑n * Dt k (n - 1) a t + a * Dt k n a t -/ gcongr <;> apply ih
theorem tlow_le {ι} (S : Finset ι) (c a : ι → ℝ) (n : ι → ℕ) (ha : ∀ i, 0 < a i) {s t x : ℝ} (hs : 0 ≤ s) (h : x ∈ Set.Icc s t) (d : ℕ → ℝ)
    (hd : ∀ k, d k = ∑ i ∈ S, tlow (c i) (n i) (a i) s t k) :
    d 0 + ∑ k ∈ range 4, min 0 (d (k + 1)) * (t - s) ^ (k + 1) / (k + 1).factorial ≤ ∑ i ∈ S, c i * (x ^ n i * exp (-a i * x)) := by
  have T := taylor_le (n := 4) (fun k x => ∑ i ∈ S, c i * (Dt k (n i) (-a i) x * exp (-a i * x))) d
    (fun k _ x _ => HasDerivAt.fun_sum fun i _ => (Dt_deriv _ _ _ _).const_mul _)
    (fun k hk => by simp only [hd, tlow, if_pos hk, mul_assoc, le_rfl]) (fun y hy => by
      --> y : ℝ;  hy : y ∈ Set.Icc s t  ⊢ d 4 ≤ ∑ i ∈ S, c i * (Dt 4 (n i) (-a i) y * rexp (-a i * y))
      rw [hd]; refine sum_le_sum fun i _ => le_trans ?_ (neg_abs_le _)
      --> i : ι;  x✝ : i ∈ S  ⊢ tlow (c i) (n i) (a i) s t 4 ≤ -|c i * (Dt 4 (n i) (-a i) y * rexp (-a i * y))|
      have b := Dt_abs (ha i).le (hs.trans hy.1) hy.2 4 (n i)
      --> b : |Dt 4 (n i) (-a i) y| ≤ Dt 4 (n i) (a i) t
      rw [tlow, if_neg (lt_irrefl _), neg_mul, neg_le_neg_iff, abs_mul, abs_mul, abs_exp, mul_assoc]
      --> ⊢ |c i| * (|Dt 4 (n i) (-a i) y| * rexp (-a i * y)) ≤ |c i| * (Dt 4 (n i) (a i) t * rexp (-a i * s))
      exact mul_le_mul_of_nonneg_left (mul_le_mul b (exp_le_exp.2 (by nlinarith [ha i, hy.1])) (exp_pos _).le ((abs_nonneg _).trans b)) (abs_nonneg _)) h
  --> T : ∑ k ∈ range (4 + 1), d k * (x - s) ^ k / ↑k.factorial ≤ ∑ i ∈ S, c i * (Dt 0 (n i) (-a i) x * rexp (-a i * x))
  simp only [Dt_zero] at T
  --> T : ∑ k ∈ range (4 + 1), d k * (x - s) ^ k / ↑k.factorial ≤ ∑ x_1 ∈ S, c x_1 * (x ^ n x_1 * rexp (-a x_1 * x))
  refine le_trans ?_ T
  --> ⊢ … ≤ ∑ k ∈ range (4 + 1), d k * (x - s) ^ k / ↑k.factorial
  rw [sum_range_succ' _ 4, add_comm]; refine add_le_add (sle fun k _ => div_le_div_of_nonneg_right ?_ (by positivity)) (by simp)
  --> k : ℕ;  x✝ : k < 4  ⊢ min 0 (d (k + 1)) * (t - s) ^ (k + 1) ≤ d (k + 1) * (x - s) ^ (k + 1)
  have x0 : 0 ≤ x - s := by linarith [h.1]
  exact (mul_le_mul_of_nonpos_left (pow_le_pow_left₀ x0 (by linarith [h.2]) _) (min_le_left _ _)).trans (mul_le_mul_of_nonneg_right (min_le_right _ _) (by positivity))
theorem tm_tail {a R r : ℝ} (ha : 0 < a) (hR : 0 < R) (h : R ≤ r) (c : ℝ) (n : ℕ) : -(|c| * ((n + 2).factorial / (a ^ (n + 2) * R ^ 4))) ≤ c * tm n a r := by
  have hr : 0 < r := by linarith
  refine le_trans ?_ (neg_abs_le _)
  --> ⊢ -(|c| * (↑(n + 2).factorial / (a ^ (n + 2) * R ^ 4))) ≤ -|c * tm n a r|
  rw [neg_le_neg_iff, abs_mul, abs_of_pos (show 0 < tm n a r by unfold tm; /-> ⊢ 0 < (r ^ 2) ^ n * rexp (-a * r ^ 2) -/ positivity)]
  --> ⊢ |c| * tm n a r ≤ |c| * (↑(n + 2).factorial / (a ^ (n + 2) * R ^ 4))
  refine mul_le_mul_of_nonneg_left (le_trans (b := (n + 2).factorial / (a ^ (n + 2) * r ^ 4)) ?_ (by gcongr)) (abs_nonneg _)
  --> ⊢ tm n a r ≤ ↑(n + 2).factorial / (a ^ (n + 2) * r ^ 4)
  have := pow_div_factorial_le_exp (a * r ^ 2) (by positivity) (n + 2)
  --> this : (a * r ^ 2) ^ (n + 2) / ↑(n + 2).factorial ≤ rexp (a * r ^ 2)
  rw [div_le_iff₀ (by positivity)] at this
  --> this : (a * r ^ 2) ^ (n + 2) ≤ rexp (a * r ^ 2) * ↑(n + 2).factorial
  rw [tm, neg_mul, exp_neg, ← div_eq_mul_inv, div_le_div_iff₀ (by positivity) (by positivity)]
  --> ⊢ (r ^ 2) ^ n * (a ^ (n + 2) * r ^ 4) ≤ ↑(n + 2).factorial * rexp (a * r ^ 2)
  linear_combination this

theorem zd_nonneg (A z) : 0 ≤ zd A z := le_max_left _ _
theorem zd_ex (x : Space) : ∃ z < 1300, ∀ A, zd A z ≤ ‖x - pos A‖ := by
  refine ⟨min 1299 ⌊(x 2 + 6.0005) * 100⌋₊, by omega, fun A => ?_⟩
  --> A : ℕ  ⊢ zd A (min 1299 ⌊(x.ofLp 2 + 6.0005) * 100⌋₊) ≤ ‖x - pos A‖
  have h : |x 2 - nucX A 2| ≤ ‖x - pos A‖ := PiLp.norm_apply_le (x - pos A) 2
  obtain ⟨h1, h2⟩ := abs_le.1 h
  --> h1 : -‖x - pos A‖ ≤ x.ofLp 2 - nucX A 2;  h2 : x.ofLp 2 - nucX A 2 ≤ ‖x - pos A‖
  refine max_le (norm_nonneg _) (max_le ?_ ?_) <;> split_ifs with c
  --> c : min 1299 ⌊(x.ofLp 2 + 6.0005) * 100⌋₊ = 0  ⊢ 0 ≤ ‖x - pos A‖
  · exact norm_nonneg _
  --> c : ¬min 1299 ⌊(x.ofLp 2 + 6.0005) * 100⌋₊ = 0
  --> ⊢ ↑(min 1299 ⌊(x.ofLp 2 + 6.0005) * 100⌋₊) / 100 - 6.0005 - nucX A 2 ≤ ‖x - pos A‖
  · linarith [(Nat.le_floor_iff' c).1 (min_le_right 1299 ⌊(x 2 + 6.0005) * 100⌋₊)]
  --> c : min 1299 ⌊(x.ofLp 2 + 6.0005) * 100⌋₊ = 1299  ⊢ 0 ≤ ‖x - pos A‖
  · exact norm_nonneg _
  --> c : ¬min 1299 ⌊(x.ofLp 2 + 6.0005) * 100⌋₊ = 1299
  --> ⊢ nucX A 2 - (↑(min 1299 ⌊(x.ofLp 2 + 6.0005) * 100⌋₊) / 100 - 5.9905) ≤ ‖x - pos A‖
  · rw [min_eq_right (by omega)]; /-> ⊢ nucX A 2 - (↑⌊(x.ofLp 2 + 6.0005) * 100⌋₊ / 100 - 5.9905) ≤ ‖x - pos A‖ -/ linarith [Nat.lt_floor_add_one ((x 2 + 6.0005) * 100)]
end W
end
end

-- Module Sy
section
noncomputable section
namespace W
open QM Finset Real MeasureTheory Numerics

def Sys : Particles 28 := screened yuk 28 14 nuclei
theorem quantity_eq : quantity = Sys.groundEnergy := rfl
theorem nucZ_pos (A) : 0 < nucZ A := by unfold nucZ; /-> ⊢ 0 < if A = 0 then 8 else if A = 1 then 5 else if A = 2 then 13 else 1 -/ split_ifs <;> norm_num
theorem nucZ_sum : ∑ A ∈ range 5, nucZ A = 28 := by norm_num [sum_range_succ, nucZ]
theorem pot_eq (x : Config 28) : Sys.potential x = Enuc + ∑ i, -∑ A ∈ range 5, nucZ A * yuk ‖x i - pos A‖ + ∑ i, ∑ j ∈ Iio i, yuk ‖x i - x j‖ := by
  have e : nuclei = [(nucZ 0, pos 0), (nucZ 1, pos 1), (nucZ 2, pos 2), (nucZ 3, pos 3), (nucZ 4, pos 4)] := rfl
  have d : Enuc = ∑ b ∈ range 5, ∑ a ∈ range b, nucZ a * nucZ b * yuk ‖pos a - pos b‖ := sc fun b _ => sc fun a _ => by
    --> b : ℕ;  x✝¹ : b < 5;  a : ℕ;  x✝ : a < b
    --> ⊢ nucZ a * nucZ b * yk √((nucX a 0 - nucX b 0) ^ 2 + (nucX a 1 - nucX b 1) ^ 2 + (nucX a 2 - nucX b 2) ^ 2) = nucZ a * nucZ b * yuk ‖pos a - pos b‖
    rw [← sqrt_sq (norm_nonneg _), Sphere.norm_sq]; /-> ⊢ … = nucZ a * nucZ b * yuk √((pos a - pos b).ofLp 0 ^ 2 + (pos a - pos b).ofLp 1 ^ 2 + (pos a - pos b).ofLp 2 ^ 2) -/ rfl
  simp only [Sys, screened, e, d, screenedRepulsion, List.map, List.sum_cons, List.sum_nil, sum_range_succ, sum_range_zero, sum_sub_distrib, sum_add_distrib, sum_neg_distrib]
  ring
theorem yuk_meas : Measurable yuk := by unfold yuk; /-> ⊢ Measurable fun r => rexp (-0.16 * r) / r -/ fun_prop
theorem yuk_abs {r} (h : 0 ≤ r) : |yuk r| ≤ |1 / r| := abs_le_abs_of_nonneg (by unfold yuk; positivity) (yuk_le h)
theorem sys_regular : Regular Sys := by
  refine Mild.regular ?_ (fun _ => one_pos) (sector_pauli 14)
  --> ⊢ Mild Sys.potential
  have k (f : Fin 28 → ℕ → Config 28 → ℝ) (g : Fin 28 → Fin 28 → Config 28 → ℝ) (_ : ∀ i A, Mild (f i A)) (_ : ∀ i j, Mild (g i j)) :
      Mild fun x => Enuc + ∑ i, -∑ A ∈ range 5, nucZ A * f i A x + ∑ i, ∑ j ∈ Iio i, g i j x := by fun_prop
  rw [funext pot_eq]
  --> ⊢ Mild fun x => Enuc + ∑ i, -∑ A ∈ range 5, nucZ A * yuk ‖x i - pos A‖ + ∑ i, ∑ j < i, yuk ‖x i - x j‖
  exact k _ _ (fun i A => Mild.mono (W := fun x => 1 / ‖x i - pos A‖) (by fun_prop) (yuk_meas.comp (by fun_prop)).aestronglyMeasurable fun _ => yuk_abs (norm_nonneg _))
    fun i j => Mild.mono (W := fun x => 1 / ‖x i - x j‖) (by fun_prop) (yuk_meas.comp (by fun_prop)).aestronglyMeasurable fun _ => yuk_abs (norm_nonneg _)
end W
end
end

-- Module Ig
section
noncomputable section
namespace W
open QM Finset Real MeasureTheory Numerics

def cpos (c : ℕ) : Space := !₂[cx c 0, cx c 1, cx c 2]
theorem cpos_eq {c} (h : c < 5) : cpos c = pos c := by simp only [cpos, pos, cx, if_pos h]
theorem sx_pos (s) : 0 < sx s := by unfold sx; split_ifs; /-> h✝ : sk s = 0  ⊢ 0 < ex (se s) -/ exacts [ex_pos _, lt_max_of_lt_left (by norm_num)]
theorem ux_nonneg (u) : 0 ≤ ux u := by unfold ux; split_ifs; /-> h✝ : u = 0  ⊢ 0 ≤ 0 -/ exacts [le_rfl, (ex_pos _).le]
def gs (a : ℝ) (C x : Space) : ℝ := exp (-a * ‖x - C‖ ^ 2)
def mono (A : Space) (a b c : ℕ) (x : Space) : ℝ := (x 0 - A 0) ^ a * (x 1 - A 1) ^ b * (x 2 - A 2) ^ c

/-- An integrable function and its integral. -/
def HI (f : Space → ℝ) (z : ℝ) : Prop := Integrable f ∧ ∫ x, f x = z
namespace HI
variable {f g : Space → ℝ} {a b : ℝ}
theorem add (h : HI f a) (h' : HI g b) : HI (fun x => f x + g x) (a + b) := ⟨h.1.add h'.1, by rw [integral_add h.1 h'.1, h.2, h'.2]⟩
theorem mul (h : HI f a) (c : ℝ) : HI (fun x => c * f x) (c * a) := ⟨h.1.const_mul c, by rw [integral_const_mul, h.2]⟩
theorem sub (h : HI f a) (h' : HI g b) : HI (fun x => f x - g x) (a - b) := ⟨h.1.sub h'.1, by rw [integral_sub h.1 h'.1, h.2, h'.2]⟩
theorem cg (h : HI f a) (e : ∀ x, g x = f x) (e' : b = a) : HI g b := by rwa [funext e, e']
theorem sum {ι} (s : Finset ι) {f : ι → Space → ℝ} {a : ι → ℝ} (h : ∀ i ∈ s, HI (f i) (a i)) : HI (fun x => ∑ i ∈ s, f i x) (∑ i ∈ s, a i) := …  -- left out, as it's much like another proof
theorem le (h : HI f a) (h' : HI g b) (e : ∀ x, f x ≤ g x) : a ≤ b := by rw [← h.2, ← h'.2]; exact integral_mono h.1 h'.1 e
theorem of (h : Integrable f) : HI f (∫ x, f x) := ⟨h, rfl⟩
theorem ip (h : Rapid f) (h' : Rapid g) : HI (fun x => f x * g x) (ip f g) := ⟨by fun_prop, rfl⟩
end HI

theorem mm_eq {p : ℝ} (hp : 0 < p) (A d z : ℝ) (n : ℕ) :
    mm z n d (0.5 / p) = z * (∫ x : ℝ, (x - A) ^ n * exp (-p * (x - (A + d)) ^ 2)) / √(π / p) := by
  have I (n : ℕ) : Integrable fun x : ℝ => (x - A) ^ n * exp (-p * (x - (A + d)) ^ 2) := by
    have : Integrable fun x : ℝ => (x - A) ^ n * exp (-p * ‖x - (A + d)‖ ^ 2) := by fun_prop (disch := positivity)
    simpa only [Real.norm_eq_abs, sq_abs] using this
  let M (n : ℕ) := z * (∫ x : ℝ, (x - A) ^ n * exp (-p * (x - (A + d)) ^ 2)) / √(π / p)
  have M0 : M 0 = z := by
    simp only [M, pow_zero, one_mul]
    --> ⊢ (z * ∫ (x : ℝ), rexp (-p * (x - (A + d)) ^ 2)) / √(π / p) = z
    rw [integral_sub_right_eq_self (fun x : ℝ => exp (-p * x ^ 2)), integral_gaussian]; /-> ⊢ z * √(π / p) / √(π / p) = z -/ field_simp
  have MS (n) : M (n + 1) = d * M n + n * (0.5 / p) * M (n - 1) := by
    have := integral_eq_zero_of_hasDerivAt_of_integrable (f := fun x : ℝ => (x - A) ^ n * exp (-p * (x - (A + d)) ^ 2))
      (fun x => ((((hasDerivAt_id' x).sub_const A).fun_pow n).fun_mul ((((hasDerivAt_id' x).sub_const (A + d)).fun_pow 2).const_mul (-p)).exp).congr_deriv (by simp; /-> x : ℝ  ⊢ ↑n * (x - A) ^ (n - 1) * rexp (-(p * (x - (A + d)) ^ 2)) + -((x - A) ^ n * (rexp (-(p * (x - (A + d)) ^ 2)) * (p * (2 * (x - (A + d)))))) = ↑n * ((x - A) ^ (n - 1) * rexp (-(p * (x - (A + d)) ^ 2))) + 2 * p * d * ((x - A) ^ n * rexp (-(p * (x - (A + d)) ^ 2))) + -(2 * p * ((x - A) ^ (n + 1) * rexp (-(p * (x - (A + d)) ^ 2)))) -/ ring))
      ((((I (n - 1)).const_mul n).fun_add ((I n).const_mul (2 * p * d))).fun_add ((I (n + 1)).const_mul (-2 * p))) (I n)
    --> this : ∫ (x : ℝ), ↑n * ((x - A) ^ (n - 1) * rexp (-p * (x - (A + d)) ^ 2)) + 2 * p * d * ((x - A) ^ n * rexp (-p * (x - (A + d)) ^ 2)) + -2 * p * ((x - A) ^ (n + 1) * rexp (-p * (x - (A + d)) ^ 2)) = 0
    rw [integral_add (((I _).const_mul _).fun_add ((I n).const_mul _)) ((I _).const_mul _), integral_add ((I _).const_mul _) ((I n).const_mul _)] at this
    --> this : ((∫ (a : ℝ), ↑n * ((a - A) ^ (n - 1) * rexp (-p * (a - (A + d)) ^ 2))) + ∫ (a : ℝ), 2 * p * d * ((a - A) ^ n * rexp (-p * (a - (A + d)) ^ 2))) + ∫ (a : ℝ), -2 * p * ((a - A) ^ (n + 1) * rexp (-p * (a - (A + d)) ^ 2)) = 0
    simp only [integral_const_mul] at this
    --> this : ((↑n * ∫ (a : ℝ), (a - A) ^ (n - 1) * rexp (-p * (a - (A + d)) ^ 2)) + 2 * p * d * ∫ (a : ℝ), (a - A) ^ n * rexp (-p * (a - (A + d)) ^ 2)) + -2 * p * ∫ (a : ℝ), (a - A) ^ (n + 1) * rexp (-p * (a - (A + d)) ^ 2) = 0
    simp only [M]
    --> ⊢ (z * ∫ (x : ℝ), (x - A) ^ (n + 1) * rexp (-p * (x - (A + d)) ^ 2)) / √(π / p) = d * ((z * ∫ (x : ℝ), (x - A) ^ n * rexp (-p * (x - (A + d)) ^ 2)) / √(π / p)) + ↑n * (0.5 / p) * ((z * ∫ (x : ℝ), (x - A) ^ (n - 1) * rexp (-p * (x - (A + d)) ^ 2)) / √(π / p))
    generalize (∫ x : ℝ, (x - A) ^ (n + 1) * exp (-p * (x - (A + d)) ^ 2)) = a at *
    --> a : ℝ;  this : … + -2 * p * a = 0  ⊢ z * a / √(π / p) = …
    generalize (∫ x : ℝ, (x - A) ^ (n - 1) * exp (-p * (x - (A + d)) ^ 2)) = c at *
    --> c : ℝ
    --> this : (↑n * c + 2 * p * d * ∫ (a : ℝ), (a - A) ^ n * rexp (-p * (a - (A + d)) ^ 2)) + -2 * p * a = 0
    --> ⊢ z * a / √(π / p) = … + ↑n * (0.5 / p) * (z * c / √(π / p))
    generalize (∫ x : ℝ, (x - A) ^ n * exp (-p * (x - (A + d)) ^ 2)) = b at *
    --> b : ℝ;  this : ↑n * c + 2 * p * d * b + -2 * p * a = 0
    --> ⊢ z * a / √(π / p) = d * (z * b / √(π / p)) + ↑n * (0.5 / p) * (z * c / √(π / p))
    rw [show a = d * b + n * (0.5 / p) * c by field_simp; linarith]; /-> ⊢ z * (d * b + ↑n * (0.5 / p) * c) / √(π / p) = d * (z * b / √(π / p)) + ↑n * (0.5 / p) * (z * c / √(π / p)) -/ ring
  change _ = M n
  --> ⊢ mm z n d (0.5 / p) = M n
  clear_value M
  have R (k) : ∀ i : ℕ, mrec k ((i + 1) * (0.5 / p)) (M i) (M (i + 1)) d (0.5 / p) = M (i + k + 2) := by
    induction k with
    --> ⊢ ∀ (i : ℕ), mrec 0 ((↑i + 1) * (0.5 / p)) (M i) (M (i + 1)) d (0.5 / p) = M (i + 0 + 2)
    | zero => intro i; rw [mrec, if_pos rfl, MS (i + 1)]; /-> i : ℕ  ⊢ d * M (i + 1) + (↑i + 1) * (0.5 / p) * M i = d * M (i + 1) + ↑(i + 1) * (0.5 / p) * M (i + 1 - 1) -/ simp
    | succ k ih =>
      --> ih : ∀ (i : ℕ), mrec k ((↑i + 1) * (0.5 / p)) (M i) (M (i + 1)) d (0.5 / p) = M (i + k + 2)
      --> ⊢ ∀ (i : ℕ), mrec (k + 1) ((↑i + 1) * (0.5 / p)) (M i) (M (i + 1)) d (0.5 / p) = M (i + (k + 1) + 2)
      intro i; rw [mrec, if_neg (by omega), show i + (k + 1) = i + 1 + k by omega, ← ih (i + 1), MS (i + 1)]
      --> i : ℕ
      --> ⊢ mrec (k + 1 - 1) ((↑i + 1) * (0.5 / p) + 0.5 / p) (M (i + 1)) (d * M (i + 1) + (↑i + 1) * (0.5 / p) * M i) d (0.5 / p) = mrec k ((↑(i + 1) + 1) * (0.5 / p)) (M (i + 1)) (d * M (i + 1) + ↑(i + 1) * (0.5 / p) * M (i + 1 - 1)) d (0.5 / p)
      simp only [Nat.add_sub_cancel, Nat.cast_succ]; congr 1; /-> ⊢ (↑i + 1) * (0.5 / p) + 0.5 / p = (↑i + 1 + 1) * (0.5 / p) -/ ring
  have M1 : M 1 = z * d := by rw [MS, M0]; /-> ⊢ d * z + ↑0 * (0.5 / p) * z = z * d -/ simp [mul_comm]
  rcases n with _ | _ | n
  --> ⊢ mm z 0 d (0.5 / p) = M 0
  · simp [mm, M0]
  --> ⊢ mm z (0 + 1) d (0.5 / p) = M (0 + 1)
  · simp [mm, M1]
  --> ⊢ mm z (n + 1 + 1) d (0.5 / p) = M (n + 1 + 1)
  · simpa [mm, M0, M1] using R n 0

theorem gterm_hi (s t u v a b c) : HI (fun x => gs (ux u) (cpos (vp (u - 1))) x * gs (ux v) (cpos (vp (v - 1))) x *
    (mono (cpos (sp s)) a b c x * gs (sx s) (cpos (sp s)) x * gs (sx t) (cpos (sp t)) x)) (gterm s t u v a b c) := by
  have hp : 0 < gpp s t u v := by unfold gpp; /-> ⊢ 0 < sx s + sx t + ux u + ux v -/ linarith [sx_pos s, sx_pos t, ux_nonneg u, ux_nonneg v]
  have ep : sx s = gpp s t u v - sx t - ux u - ux v := by unfold gpp; /-> ⊢ sx s = sx s + sx t + ux u + ux v - sx t - ux u - ux v -/ ring
  simp only [gterm, geo, Nat.reduceLT, Nat.reduceEqDiff, if_true, if_false]
  --> ⊢ HI … (mm (mm (mm (gee s t u v (gpp s t u v) * √(π / gpp s t u v) ^ 3) a (gdd s t u v 0 (gpp s t u v)) (0.5 / gpp s t u v)) b (gdd s t u v 1 (gpp s t u v)) (0.5 / gpp s t u v)) c (gdd s t u v 2 (gpp s t u v)) (0.5 / gpp s t u v))
  generalize gpp s t u v = p at *
  --> p : ℝ;  hp : 0 < p;  ep : sx s = p - sx t - ux u - ux v
  --> ⊢ HI … (mm (mm (mm (gee s t u v p * √(π / p) ^ 3) a (gdd s t u v 0 p) (0.5 / p)) b (gdd s t u v 1 p) (0.5 / p)) c (gdd s t u v 2 p) (0.5 / p))
  let P : Space := !₂[cx (sp s) 0 + gdd s t u v 0 p, cx (sp s) 1 + gdd s t u v 1 p, cx (sp s) 2 + gdd s t u v 2 p]
  have h : HI (fun x => mono (cpos (sp s)) a b c x * gs p P x) (∏ k : Fin 3, ∫ x : ℝ, (x - cpos (sp s) k) ^ ![a, b, c] k * exp (-p * (x - P k) ^ 2)) := by
    refine ⟨by unfold mono gs; fun_prop (disch := positivity), ?_⟩
    --> ⊢ ∫ (x : Space), … x = ∏ k, …
    rw [← integral_fintype_prod_volume_eq_prod, ← (PiLp.volume_preserving_toLp (Fin 3)).integral_comp (MeasurableEquiv.toLp 2 _).measurableEmbedding]
    --> ⊢ ∫ (x : Fin 3 → ℝ), mono (cpos (sp s)) a b c (WithLp.toLp 2 x) * gs p P (WithLp.toLp 2 x) ∂volume = ∫ (x : Fin 3 → ℝ), ∏ i, (x i - (cpos (sp s)).ofLp i) ^ ![a, b, c] i * rexp (-p * (x i - P.ofLp i) ^ 2)
    congr 1; ext x; simp only [mono, gs, dist3, Fin.sum_univ_three, Fin.prod_univ_three, mul_add, exp_add, Matrix.cons_val]; /-> x : Fin 3 → ℝ  ⊢ (long) -/ ring
  refine (h.mul (gee s t u v p)).cg (fun x => ?_) ?_
  --> x : Space  ⊢ … = gee s t u v p * (mono (cpos (sp s)) a b c x * gs p P x)
  · trans mono (cpos (sp s)) a b c x * (gs (ux u) (cpos (vp (u - 1))) x * gs (ux v) (cpos (vp (v - 1))) x * gs (sx s) (cpos (sp s)) x * gs (sx t) (cpos (sp t)) x)
    --> ⊢ … = mono (cpos (sp s)) a b c x * (gs (ux u) (cpos (vp (u - 1))) x * gs (ux v) (cpos (vp (v - 1))) x * gs (sx s) (cpos (sp s)) x * gs (sx t) (cpos (sp t)) x)
    · ring
    --> ⊢ mono (cpos (sp s)) a b c x * (… * gs (sx s) (cpos (sp s)) x * gs (sx t) (cpos (sp t)) x) = …
    rw [mul_left_comm (gee ..)]; congr 1
    --> ⊢ … * gs (sx t) (cpos (sp t)) x = gee s t u v p * gs p P x
    simp only [gs, gee, ← exp_add, dist3, Fin.sum_univ_three, cpos, P, gdd, cd2, cd, Matrix.cons_val, ep]
    congr 1; field_simp; ring
  --> ⊢ mm … c (gdd s t u v 2 p) (0.5 / p) = gee s t u v p * ∏ k, ∫ (x : ℝ), (x - (cpos (sp s)).ofLp k) ^ ![a, b, c] k * rexp (-p * (x - P.ofLp k) ^ 2)
  · rw [mm_eq hp (cx (sp s) 2), mm_eq hp (cx (sp s) 1), mm_eq hp (cx (sp s) 0)]
    --> ⊢ (((gee s t u v p * √(π / p) ^ 3 * ∫ (x : ℝ), (x - cx (sp s) 0) ^ a * rexp (-p * (x - (cx (sp s) 0 + gdd s t u v 0 p)) ^ 2)) / √(π / p) * ∫ (x : ℝ), (x - cx (sp s) 1) ^ b * rexp (-p * (x - (cx (sp s) 1 + gdd s t u v 1 p)) ^ 2)) / √(π / p) * ∫ (x : ℝ), (x - cx (sp s) 2) ^ c * rexp (-p * (x - (cx (sp s) 2 + gdd s t u v 2 p)) ^ 2)) / √(π / p) = …
    simp only [Fin.prod_univ_three, cpos, P, Matrix.cons_val]
    --> ⊢ … = gee s t u v p * (((∫ (x : ℝ), (x - cx (sp s) 0) ^ a * rexp (-p * (x - (cx (sp s) 0 + gdd s t u v 0 p)) ^ 2)) * ∫ (x : ℝ), (x - cx (sp s) 1) ^ b * rexp (-p * (x - (cx (sp s) 1 + gdd s t u v 1 p)) ^ 2)) * ∫ (x : ℝ), (x - cx (sp s) 2) ^ c * rexp (-p * (x - (cx (sp s) 2 + gdd s t u v 2 p)) ^ 2))
    have k (g w x y z : ℝ) (h : w ≠ 0) : g * w ^ 3 * x / w * y / w * z / w = g * (x * y * z) := by field_simp
    exact k _ _ _ _ _ (by positivity)

def GV (v : ℕ) : Space → ℝ := gs (ex (ve v)) (cpos (vp v))
def V1 (x : Space) : ℝ := ∑ v ∈ range nV, vc v * GV v x
def V0 (x : Space) : ℝ := ∑ v ∈ range nVT, vc0 v * GV v x
def Wf (w : ℕ) (x : Space) : ℝ := if w = 0 then 1 else if w = 1 then V1 x else if w = 2 then V0 x else V1 x ^ 2

theorem Mom_hi (w s t a b c) : HI (fun x => Wf w x * (mono (cpos (sp s)) a b c x * gs (sx s) (cpos (sp s)) x * gs (sx t) (cpos (sp t)) x)) (Mom w s t a b c) := by
  have e : Mom w s t a b c = Mom0 w s t a b c := by
    simp only [Mom]; split_ifs with h z
    --> h : midx a b c < dg w s t ∧ mon (midx a b c) 0 = a ∧ mon (midx a b c) 1 = b ∧ mon (midx a b c) 2 = c
    --> z : w = 0  ⊢ MomA s t (midx a b c) = Mom0 w s t a b c
    · subst z; /-> h : midx a b c < dg 0 s t ∧ mon (midx a b c) 0 = a ∧ mon (midx a b c) 1 = b ∧ mon (midx a b c) 2 = c  ⊢ MomA s t (midx a b c) = Mom0 0 s t a b c -/ simp only [MomA, h, if_true]
    --> h : midx a b c < dg w s t ∧ mon (midx a b c) 0 = a ∧ mon (midx a b c) 1 = b ∧ mon (midx a b c) 2 = c
    --> z : ¬w = 0  ⊢ MomB s t (w - 1) (midx a b c) = Mom0 w s t a b c
    · simp only [MomB, Nat.sub_one_add_one z, h, if_true]
    --> h : ¬(midx a b c < dg w s t ∧ mon (midx a b c) 0 = a ∧ mon (midx a b c) 1 = b ∧ mon (midx a b c) 2 = c)
    --> ⊢ Mom0 w s t a b c = Mom0 w s t a b c
    · rfl
  have e1 (v) : gterm1 s t v a b c = gterm s t (v + 1) 0 a b c := rfl
  have e2 (u v) : gterm2 s t u v a b c = gterm s t (u + 1) (v + 1) a b c := by
    simp only [gterm2]; split_ifs with h
    --> h : tro (s * (s + 1) / 2 + t) 0 = s ∧ tro (s * (s + 1) / 2 + t) 1 = t ∧ tro (u * (u + 1) / 2 + v) 0 = u ∧ tro (u * (u + 1) / 2 + v) 1 = v
    --> ⊢ (long)
    · simp only [geo2, h, gterm]
    --> h : ¬(tro (s * (s + 1) / 2 + t) 0 = s ∧ tro (s * (s + 1) / 2 + t) 1 = t ∧ tro (u * (u + 1) / 2 + v) 0 = u ∧ tro (u * (u + 1) / 2 + v) 1 = v)
    --> ⊢ gterm s t (u + 1) (v + 1) a b c = gterm s t (u + 1) (v + 1) a b c
    · rfl
  have g0 (C x) : gs (ux 0) C x = 1 := by simp [gs, ux]
  have g1 (v) : gs (ux (v + 1)) (cpos (vp (v + 1 - 1))) = GV v := by simp [GV, ux]
  have H (u v) := gterm_hi s t u v a b c
  --> H : ∀ (u v : ℕ), HI (fun x => gs (ux u) (cpos (vp (u - 1))) x * gs (ux v) (cpos (vp (v - 1))) x * (mono (cpos (sp s)) a b c x * gs (sx s) (cpos (sp s)) x * gs (sx t) (cpos (sp t)) x)) (gterm s t u v a b c)
  simp only [e, Mom0, Wf, e1, e2]; split_ifs
  --> h✝ : w = 0  ⊢ HI (fun x => 1 * …) (gterm s t 0 0 a b c)
  · exact (H 0 0).cg (fun x => by simp only [g0, one_mul]) rfl
  --> h✝¹ : ¬w = 0;  h✝ : w = 1
  --> ⊢ HI (fun x => V1 x * …) (∑ x ∈ range nV, vc x * gterm s t (x + 1) 0 a b c)
  · exact (HI.sum _ fun v _ => (H (v + 1) 0).mul _).cg (fun x => by simp only [g0, g1, mul_one, V1, sum_mul, mul_assoc]) rfl
  --> h✝² : ¬w = 0;  h✝¹ : ¬w = 1;  h✝ : w = 2
  --> ⊢ HI (fun x => V0 x * …) (∑ x ∈ range nVT, vc0 x * gterm s t (x + 1) 0 a b c)
  · exact (HI.sum _ fun v _ => (H (v + 1) 0).mul _).cg (fun x => by simp only [g0, g1, mul_one, V0, sum_mul, mul_assoc]) rfl
  --> h✝² : ¬w = 0;  h✝¹ : ¬w = 1;  h✝ : ¬w = 2
  --> ⊢ HI (fun x => V1 x ^ 2 * …) (∑ x ∈ range nV, vc x * (vc x * gterm s t (x + 1) (x + 1) a b c + 2 * ∑ x_1 ∈ range x, vc x_1 * gterm s t (x + 1) (x_1 + 1) a b c))
  · refine (HI.sum _ fun u _ => (((H (u + 1) (u + 1)).mul _).add ((HI.sum _ fun v _ => (H (u + 1) (v + 1)).mul _).mul 2)).mul _).cg (fun x => ?_) rfl
    --> x : Space  ⊢ (long)
    simp only [g1, V1]; generalize mono _ a b c x * _ * _ = z
    --> z : ℝ
    --> ⊢ (∑ v ∈ range nV, vc v * GV v x) ^ 2 * z = ∑ x_1 ∈ range nV, vc x_1 * (vc x_1 * (GV x_1 x * GV x_1 x * z) + 2 * ∑ x_2 ∈ range x_1, vc x_2 * (GV x_1 x * GV x_2 x * z))
    induction nV with
    --> ⊢ (∑ v ∈ range 0, vc v * GV v x) ^ 2 * z = ∑ x_1 ∈ range 0, …
    | zero => simp
    | succ n ih =>
      --> n : ℕ
      --> ih : (∑ v ∈ range n, vc v * GV v x) ^ 2 * z = ∑ x_1 ∈ range n, vc x_1 * (vc x_1 * (GV x_1 x * GV x_1 x * z) + 2 * ∑ x_2 ∈ range x_1, vc x_2 * (GV x_1 x * GV x_2 x * z))
      --> ⊢ (∑ v ∈ range (n + 1), vc v * GV v x) ^ 2 * z = ∑ x_1 ∈ range (n + 1), …
      rw [sum_range_succ, sum_range_succ, ← ih, show ∑ i ∈ range n, vc i * (GV n x * GV i x * z) = (∑ i ∈ range n, vc i * GV i x) * (GV n x * z) by
        rw [sum_mul]; exact sc fun _ _ => by ring]; /-> ⊢ (∑ x_1 ∈ range n, vc x_1 * GV x_1 x + vc n * GV n x) ^ 2 * z = (∑ v ∈ range n, vc v * GV v x) ^ 2 * z + vc n * (vc n * (GV n x * GV n x * z) + 2 * ((∑ i ∈ range n, vc i * GV i x) * (GV n x * z))) -/ ring

def fn (s l k j : ℕ) : Space → ℝ := ob (cpos (sp s)) (tm j (sx s)) l k
theorem fn_hi {s l k j} (h : k < 2 * l + 1) {g : Space → ℝ} {z : ℕ → ℕ → ℝ}
    (H : ∀ a b, HI (fun x => mono (cpos (sp s)) a b (l + 2 * j - a - b) x * gs (sx s) (cpos (sp s)) x * g x) (z a b)) :
    HI (fun x => fn s l k j x * g x) (hsc l k * ∑ a ∈ range (l + 2 * j + 1), ∑ b ∈ range (l + 2 * j + 1 - a), if hco l k j a b = 0 then 0 else hco l k j a b * z a b) := by
  refine ((HI.sum (range (l + 2 * j + 1)) fun a _ => HI.sum (range (l + 2 * j + 1 - a)) fun b _ => (H a b).mul (hco l k j a b)).mul (hsc l k)).cg (fun x => ?_) ?_
  --> x : Space
  --> ⊢ fn s l k j x * g x = hsc l k * ∑ i ∈ range (l + 2 * j + 1), ∑ i_1 ∈ range (l + 2 * j + 1 - i), hco l k j i i_1 * (mono (cpos (sp s)) i i_1 (l + 2 * j - i - i_1) x * gs (sx s) (cpos (sp s)) x * g x)
  · trans (‖x - cpos (sp s)‖ ^ 2) ^ j * Y l k (x - cpos (sp s)) * (gs (sx s) (cpos (sp s)) x * g x)
    --> ⊢ fn s l k j x * g x = (‖x - cpos (sp s)‖ ^ 2) ^ j * Y l k (x - cpos (sp s)) * (gs (sx s) (cpos (sp s)) x * g x)
    · simp only [fn, ob, tm, gs]; /-> ⊢ (‖x - cpos (sp s)‖ ^ 2) ^ j * rexp (-sx s * ‖x - cpos (sp s)‖ ^ 2) * Y l k (x - cpos (sp s)) * g x = … * (rexp (-sx s * ‖x - cpos (sp s)‖ ^ 2) * g x) -/ ring
    --> ⊢ (‖x - cpos (sp s)‖ ^ 2) ^ j * Y l k (x - cpos (sp s)) * (gs (sx s) (cpos (sp s)) x * g x) = …
    rw [Y_mono h]; /-> ⊢ (hsc l k * ∑ a ∈ range (l + 2 * j + 1), ∑ b ∈ range (l + 2 * j + 1 - a), hco l k j a b * ((x - cpos (sp s)).ofLp 0 ^ a * (x - cpos (sp s)).ofLp 1 ^ b * (x - cpos (sp s)).ofLp 2 ^ (l + 2 * j - a - b))) * (gs (sx s) (cpos (sp s)) x * g x) = … -/ simp only [mul_assoc, sum_mul, mono, PiLp.sub_apply]
  --> ⊢ … = hsc l k * ∑ i ∈ range (l + 2 * j + 1), ∑ i_1 ∈ range (l + 2 * j + 1 - i), hco l k j i i_1 * z i i_1
  · congr 1; /-> ⊢ (∑ a ∈ range (l + 2 * j + 1), …) = … -/ exact sc fun a _ => sc fun b _ => by split_ifs with c <;> simp [c]

theorem Hc_hi (w s a b c t j) {l k} (h : k < 2 * l + 1) :
    HI (fun x => mono (cpos (sp s)) a b c x * gs (sx s) (cpos (sp s)) x * (Wf w x * fn t l k j x)) (Hc w s a b c t l k j) := by
  refine (fn_hi (s := t) (j := j) h (g := fun x => Wf w x * mono (cpos (sp s)) a b c x * gs (sx s) (cpos (sp s)) x) fun a' b' => ?_).cg (fun x => by ring) rfl
  --> a' b' : ℕ
  --> ⊢ HI (fun x => mono (cpos (sp t)) a' b' (l + 2 * j - a' - b') x * gs (sx t) (cpos (sp t)) x * (Wf w x * mono (cpos (sp s)) a b c x * gs (sx s) (cpos (sp s)) x)) (∑ n0 ∈ range (a' + 1), shT (sp s) (sp t) 0 a' n0 * ∑ n1 ∈ range (b' + 1), shT (sp s) (sp t) 1 b' n1 * ∑ n2 ∈ range (l + 2 * j - a' - b' + 1), shT (sp s) (sp t) 2 (l + 2 * j - a' - b') n2 * Mom w s t (a + n0) (b + n1) (c + n2))
  generalize l + 2 * j - a' - b' = c'
  --> c' : ℕ
  --> ⊢ HI (fun x => mono (cpos (sp t)) a' b' c' x * gs (sx t) (cpos (sp t)) x * …) (∑ n0 ∈ range (a' + 1), shT (sp s) (sp t) 0 a' n0 * ∑ n1 ∈ range (b' + 1), shT (sp s) (sp t) 1 b' n1 * ∑ n2 ∈ range (c' + 1), shT (sp s) (sp t) 2 c' n2 * …)
  refine (HI.sum _ fun n0 _ => (HI.sum _ fun n1 _ => (HI.sum _ fun n2 _ => (Mom_hi w s t (a + n0) (b + n1) (c + n2)).mul _).mul _).mul _).cg (fun x => ?_) rfl
  --> x : Space
  --> ⊢ … = ∑ i ∈ range (a' + 1), shT (sp s) (sp t) 0 a' i * ∑ i_1 ∈ range (b' + 1), shT (sp s) (sp t) 1 b' i_1 * ∑ i_2 ∈ range (c' + 1), shT (sp s) (sp t) 2 c' i_2 * (Wf w x * (mono (cpos (sp s)) (a + i) (b + i_1) (c + i_2) x * gs (sx s) (cpos (sp s)) x * gs (sx t) (cpos (sp t)) x))
  have e (y : ℝ) (k i) : (y - cx (sp t) k) ^ i = ∑ n ∈ range (i + 1), shT (sp s) (sp t) k i n * (y - cx (sp s) k) ^ n := by
    rw [← sub_add_sub_cancel y (cx (sp s) k), add_pow]; /-> ⊢ ∑ m ∈ range (i + 1), (y - cx (sp s) k) ^ m * (cx (sp s) k - cx (sp t) k) ^ (i - m) * ↑(i.choose m) = … -/ exact sc fun _ _ => by simp only [shT, cd]; /-> x✝ : x✝¹ < i + 1  ⊢ (y - cx (sp s) k) ^ x✝¹ * (cx (sp s) k - cx (sp t) k) ^ (i - x✝¹) * ↑(i.choose x✝¹) = ↑(i.choose x✝¹) * (cx (sp s) k - cx (sp t) k) ^ (i - x✝¹) * (y - cx (sp s) k) ^ x✝¹ -/ ring
  simp only [mono, cpos, Matrix.cons_val, e, mul_assoc]
  rw [sum_mul]; refine sc fun _ _ => ?_
  --> x✝ : x✝¹ < a' + 1  ⊢ (long)
  rw [sum_mul, mul_sum, mul_sum]; refine sc fun _ _ => ?_
  --> x✝² : x✝³ < a' + 1;  x✝ : x✝¹ < b' + 1  ⊢ (long)
  simp only [sum_mul, mul_sum]; exact sc fun _ _ => by ring

theorem Mat_hi (w s j t j') {l k l' k'} (h : k < 2 * l + 1) (h' : k' < 2 * l' + 1) :
    HI (fun x => fn s l k j x * (Wf w x * fn t l' k' j' x)) (Mat w s l k j t l' k' j') :=
  fn_hi h fun _ _ => Hc_hi _ _ _ _ _ _ _ h'
end W
end
end

-- Module Ui
def Ui.Facts : Prop :=
  (((14 : ℕ) ≤ Numerics.«NM») ∧ ((∀ «x» : ℕ, «x» < Numerics.«NM» → (((Numerics.«ao0» «x») + (Numerics.«aon» «x»)) ≤ Numerics.«NF»)) ∧ (∀ «x» : ℕ, «x» < Numerics.«NM» → (∀ «y» : ℕ, «y» < Numerics.«NM» → ((((Numerics.«utr» (Numerics.«pix» «x» «y») (0 : ℕ)) = «x») ∧ … (the rest restates the numerics in Lean)
section
noncomputable section
namespace W
open QM Finset Real MeasureTheory Numerics

theorem ua_pos (s) : 0 < ua s := exp_pos _
theorem pa_pos (i) : 0 < pa i := add_pos (ua_pos _) (ua_pos _)
def cg (f c : ℕ) : Space → ℝ := gto (ua (fsh f)) (pos (uA (fsh f))) ![fpw f c 0, fpw f c 1, fpw f c 2]
@[fun_prop] theorem cg_trial (f c) : Trial (cg f c) := by have := ua_pos (fsh f); unfold cg; /-> this : 0 < ua (fsh f)  ⊢ Trial (gto (ua (fsh f)) (pos (uA (fsh f))) ![fpw f c 0, fpw f c 1, fpw f c 2]) -/ fun_prop (disch := assumption)
theorem cg_diff (f c x) : DifferentiableAt ℝ (cg f c) x := (show ContDiff ℝ (⊤ : ℕ∞) (cg f c) by unfold cg; fun_prop).differentiable (by simp) x
def AO (n : ℕ) (x : Space) : ℝ := ∑ p ∈ range (aon n), ∑ c ∈ range (fnc (ao0 n + p)), fco (ao0 n + p) c * cg (ao0 n + p) c x
theorem AO_trial (n) : Trial (AO n) := by unfold AO; /-> ⊢ Trial fun x => ∑ p ∈ range (aon n), ∑ c ∈ range (fnc (ao0 n + p)), fco (ao0 n + p) c * cg (ao0 n + p) c x -/ fun_prop
def pP (i : ℕ) : Space := !₂[pc i 0, pc i 1, pc i 2]
def HG (i m : ℕ) (x : Space) : ℝ := hermiteGauss (pa i) ![umo m 0, umo m 1, umo m 2] (pP i - x)
theorem HG_rapid (i m) : Rapid (HG i m) := Trial.rapid (by have := pa_pos i; unfold HG; /-> this : 0 < pa i  ⊢ Trial fun x => hermiteGauss (pa i) ![umo m 0, umo m 1, umo m 2] (pP i - x) -/ fun_prop (disch := assumption))
def uv (x : Space) : ℝ := ∑ A ∈ range 5, ∑ k ∈ range nU, -0.999997 * nucZ A * lw k * exp (-ex (ue k) * ‖x - pos A‖ ^ 2)
def uk (x : Space) : ℝ := ∑ k ∈ range nU, 0.999997 * uw k * exp (-ex (ue k) * ‖x‖ ^ 2)
theorem gs_rapid (e) (C : Space) : Rapid fun x => exp (-ex e * ‖x - C‖ ^ 2) := by have := ex_pos e; /-> this : 0 < ex e -/ fun_prop (disch := positivity)
theorem uv_rapid : Rapid uv := Rapid.sum _ fun _ _ => Rapid.sum _ fun _ _ => (gs_rapid _ _).const_mul _
theorem uk_rapid : Rapid uk := Rapid.sum _ fun k _ => by simpa only [sub_zero] using (gs_rapid (ue k) 0).const_mul (0.999997 * uw k)
def ee (f g : Space → ℝ) : ℝ := ∫ x, ∫ y, f x * g y * uk (x - y)
theorem hg_hi {p} (hp : 0 < p) (e l P C) : HI (fun x => exp (-ex e * ‖x - C‖ ^ 2) * hermiteGauss p l (P - x))
    (√(π / (p + ex e)) ^ 3 * hermiteGauss (p * ex e / (p + ex e)) l (P - C)) :=
  ⟨(HI.ip (gs_rapid e C) (Trial.rapid (by fun_prop (disch := assumption)))).1, hermiteGauss_gaussian hp (ex_pos e).le⟩

theorem gd_rec (R : ℕ → ℕ → ℝ) (c b : ℕ → ℝ) (x : ℝ) (h0 : ∀ n, R 0 n = ∑ k ∈ range nU, c k * (-2 * b k) ^ n)
    (h : ∀ t n, R (t + 1) n = x * R t (n + 1) + t * R (t - 1) (n + 1)) (t : ℕ) :
    ∀ n, R t n = ∑ k ∈ range nU, c k * qm_gauss_derivative t (b k) x * (-2 * b k) ^ n := by
  have g0 (p) : qm_gauss_derivative 0 p x = 1 := by rw [qm_gauss_derivative]; /-> ⊢ (if 0 = 0 then 1 else -2 * p * if 0 = 1 then x else x * qm_gauss_derivative (0 - 1) p x + ↑(0 - 1) * qm_gauss_derivative (0 - 2) p x) = 1 -/ simp
  induction t using Nat.strong_induction_on with | _ t ih => ?_
  --> ih : ∀ m < t, ∀ (n : ℕ), R m n = ∑ k ∈ range nU, c k * qm_gauss_derivative m (b k) x * (-2 * b k) ^ n
  intro n; rcases t with _ | t
  --> n : ℕ
  --> ih : ∀ m < 0, ∀ (n : ℕ), R m n = ∑ k ∈ range nU, c k * qm_gauss_derivative m (b k) x * (-2 * b k) ^ n
  --> ⊢ R 0 n = ∑ k ∈ range nU, c k * qm_gauss_derivative 0 (b k) x * (-2 * b k) ^ n
  · simp only [h0, g0, mul_one]
  --> n : ℕ
  --> ih : ∀ m < t + 1, ∀ (n : ℕ), R m n = ∑ k ∈ range nU, c k * qm_gauss_derivative m (b k) x * (-2 * b k) ^ n
  --> ⊢ R (t + 1) n = ∑ k ∈ range nU, c k * qm_gauss_derivative (t + 1) (b k) x * (-2 * b k) ^ n
  rw [h, ih t (by omega), ih (t - 1) (by omega), mul_sum, mul_sum, ← sum_add_distrib]; refine sc fun k _ => ?_
  --> k : ℕ;  x✝ : k < nU
  --> ⊢ x * (c k * qm_gauss_derivative t (b k) x * (-2 * b k) ^ (n + 1)) + ↑t * (c k * qm_gauss_derivative (t - 1) (b k) x * (-2 * b k) ^ (n + 1)) = …
  conv_rhs => rw [qm_gauss_derivative]
  --> ⊢ … = (c k * if t + 1 = 0 then 1 else -2 * b k * if t + 1 = 1 then x else x * qm_gauss_derivative (t + 1 - 1) (b k) x + ↑(t + 1 - 1) * qm_gauss_derivative (t + 1 - 2) (b k) x) * (-2 * b k) ^ n
  rcases t with _ | t <;> simp [g0] <;> ring

theorem ee_HG (z m n) : ee (HG (z / NP) m) (HG (z % NP) n) = (-1) ^ (umo n 0 + umo n 1 + umo n 2) * Rx (umo m 0 + umo n 0) (umo m 1 + umo n 1) (umo m 2 + umo n 2) 0 z := by
  have f (i j n) : Fn i j n = Fn0 i j n := by
    unfold Fn FnT; split_ifs
    --> h✝ : j ≤ i ∧ n ≤ pL i + pL j  ⊢ Fn0 i j n = Fn0 i j n
    · rfl
    --> h✝¹ : ¬(j ≤ i ∧ n ≤ pL i + pL j);  h✝ : i ≤ j ∧ n ≤ pL j + pL i  ⊢ Fn0 j i n = Fn0 i j n
    · simp only [Fn0, add_comm (pa j), mul_comm (pa j), sub_sq_comm (pc j _)]
    --> h✝¹ : ¬(j ≤ i ∧ n ≤ pL i + pL j);  h✝ : ¬(i ≤ j ∧ n ≤ pL j + pL i)  ⊢ Fn0 i j n = Fn0 i j n
    · rfl
  obtain ⟨p, hp⟩ : ∃ p, p = pa (z / NP) * pa (z % NP) / (pa (z / NP) + pa (z % NP)) := ⟨_, rfl⟩
  have p0 : 0 < p := by have := pa_pos (z / NP); have := pa_pos (z % NP); rw [hp]; /-> this✝ : 0 < pa (z / NP);  this : 0 < pa (z % NP)  ⊢ 0 < pa (z / NP) * pa (z % NP) / (pa (z / NP) + pa (z % NP)) -/ positivity
  have r1 := gd_rec (fun v n => Rz v n z) (fun k => 0.999997 * √(π / (pa (z / NP) + pa (z % NP))) ^ 3 * uw k * √(π / (p + ex (ue k))) ^ 3 *
      exp (-(p * ex (ue k) / (p + ex (ue k))) * ‖pP (z / NP) - pP (z % NP)‖ ^ 2)) (fun k => p * ex (ue k) / (p + ex (ue k))) (pc (z / NP) 2 - pc (z % NP) 2)
    (fun n => by rw [Rz, if_pos rfl, f]; simp only [Fn0, fnk, ← hp, mul_sum, Sphere.norm_sq, pP, PiLp.sub_apply, Matrix.cons_val]; exact sc fun _ _ => by ring)
    fun t n => by rw [Rz]; /-> t : ℕ  ⊢ (if t + 1 = 0 then Fn (z / NP) (z % NP) n else (pc (z / NP) 2 - pc (z % NP) 2) * Rz (t + 1 - 1) (n + 1) z + if t + 1 = 1 then 0 else ↑(t + 1 - 1) * Rz (t + 1 - 2) (n + 1) z) = (pc (z / NP) 2 - pc (z % NP) 2) * Rz t (n + 1) z + ↑t * Rz (t - 1) (n + 1) z -/ by_cases c : t = 0 <;> simp [c]
  --> r1 : ∀ (t n : ℕ), Rz t n z = ∑ k ∈ range nU, 0.999997 * √(π / (pa (z / NP) + pa (z % NP))) ^ 3 * uw k * √(π / (p + ex (ue k))) ^ 3 * rexp (-(p * ex (ue k) / (p + ex (ue k))) * ‖pP (z / NP) - pP (z % NP)‖ ^ 2) * qm_gauss_derivative t (p * ex (ue k) / (p + ex (ue k))) (pc (z / NP) 2 - pc (z % NP) 2) * (-2 * (p * ex (ue k) / (p + ex (ue k)))) ^ n
  have r2 (v) := gd_rec (fun u n => Ry u v n z) _ _ (pc (z / NP) 1 - pc (z % NP) 1) (fun n => (by rw [Ry, if_pos rfl] : Ry 0 v n z = Rz v n z).trans (r1 v n))
    fun t n => by rw [Ry]; /-> v t : ℕ  ⊢ (if t + 1 = 0 then Rz v n z else (pc (z / NP) 1 - pc (z % NP) 1) * Ry (t + 1 - 1) v (n + 1) z + if t + 1 = 1 then 0 else ↑(t + 1 - 1) * Ry (t + 1 - 2) v (n + 1) z) = (pc (z / NP) 1 - pc (z % NP) 1) * Ry t v (n + 1) z + ↑t * Ry (t - 1) v (n + 1) z -/ by_cases c : t = 0 <;> simp [c]
  have r3 (u v) := gd_rec (fun t n => Rx t u v n z) _ _ (pc (z / NP) 0 - pc (z % NP) 0) (fun n => (by rw [Rx, if_pos rfl] : Rx 0 u v n z = Ry u v n z).trans (r2 v u n))
    fun t n => by rw [Rx]; /-> u v t : ℕ  ⊢ (if t + 1 = 0 then Ry u v n z else (pc (z / NP) 0 - pc (z % NP) 0) * Rx (t + 1 - 1) u v (n + 1) z + if t + 1 = 1 then 0 else ↑(t + 1 - 1) * Rx (t + 1 - 2) u v (n + 1) z) = (pc (z / NP) 0 - pc (z % NP) 0) * Rx t u v (n + 1) z + ↑t * Rx (t - 1) u v (n + 1) z -/ by_cases c : t = 0 <;> simp [c]
  rw [r3]; unfold ee HG
  rw [hermiteGauss_interaction (pa_pos _) (pa_pos _) uk_rapid.weight, ← hp]
  simp only [uk, sum_mul, mul_assoc (0.999997 * uw _)]
  rw [(HI.sum (range nU) fun k _ => (hg_hi p0 (ue k) _ _ _).mul (0.999997 * uw k)).2, mul_sum, mul_sum]
  exact sc fun _ _ => by simp only [hermiteGauss, Fin.prod_univ_three, Pi.add_apply, pP, PiLp.sub_apply, Matrix.cons_val]; /-> x✝ : x✝¹ < nU  ⊢ (long) -/ ring

theorem aS_eq (m n) : ∫ x, AO m x * AO n x = aS m n := by
  have h (f c g d) : HI (fun x => cg f c x * cg g d x) (o1d f c g d 0 * o1d f c g d 1 * o1d f c g d 2) :=
    ⟨by fun_prop, (gto_overlap (add_pos (ua_pos _) (ua_pos _))).trans (Fin.prod_univ_three _)⟩
  refine ((HI.sum _ fun p _ => HI.sum _ fun q _ => HI.sum _ fun c _ => HI.sum _ fun d _ => (h _ c _ d).mul _).cg (fun x => ?_) rfl).2
  --> x : Space
  --> ⊢ AO m x * AO n x = ∑ i ∈ range (aon m), ∑ i_1 ∈ range (aon n), ∑ i_2 ∈ range (fnc (ao0 m + i)), ∑ i_3 ∈ range (fnc (ao0 n + i_1)), fco (ao0 m + i) i_2 * fco (ao0 n + i_1) i_3 * (cg (ao0 m + i) i_2 x * cg (ao0 n + i_1) i_3 x)
  simp only [AO, sum_mul_sum, mul_mul_mul_comm (fco _ _) (cg ..)]

def hset (m n : ℕ) := (range (aon m)).sigma fun p => (range (aon n)).sigma fun q => range (tet (pL (pid (ao0 m + p) (ao0 n + q))))
variable (F : Ui.Facts)
include F
theorem AO_mul {m n} (hm : m < NM) (hn : n < NM) (x) : AO m x * AO n x = ∑ a ∈ hset m n, Ec (ao0 m + a.1) (ao0 n + a.2.1) a.2.2 * HG (pid (ao0 m + a.1) (ao0 n + a.2.1)) a.2.2 x := by
  simp only [AO, sum_mul_sum, hset, sum_sigma]; refine sc fun p hp => sc fun q hq => ?_
  --> p : ℕ;  hp : p < aon m;  q : ℕ;  hq : q < aon n
  --> ⊢ ∑ i ∈ range (fnc (ao0 m + p)), ∑ j ∈ range (fnc (ao0 n + q)), fco (ao0 m + p) i * cg (ao0 m + p) i x * (fco (ao0 n + q) j * cg (ao0 n + q) j x) = ∑ x_1 ∈ range (tet (pL (pid (ao0 m + p) (ao0 n + q)))), Ec (ao0 m + p) (ao0 n + q) x_1 * HG (pid (ao0 m + p) (ao0 n + q)) x_1 x
  obtain ⟨-, a, b⟩ := F.2.1 (ao0 m + p) (by have := F.1.2.1 m hm; omega) (ao0 n + q) (by have := F.1.2.1 n hn; /-> this : ao0 n + aon n ≤ NF  ⊢ ao0 n + q < NF -/ omega)
  --> a : psl (pid (ao0 m + p) (ao0 n + q)) 0 = fsh (ao0 m + p) ∧ psl (pid (ao0 m + p) (ao0 n + q)) 1 = fsh (ao0 n + q) ∨ psl (pid (ao0 m + p) (ao0 n + q)) 0 = fsh (ao0 n + q) ∧ psl (pid (ao0 m + p) (ao0 n + q)) 1 = fsh (ao0 m + p)
  --> b : ∀ c < fnc (ao0 m + p), ∀ d < fnc (ao0 n + q), ∀ t < fpw (ao0 m + p) c 0 + fpw (ao0 n + q) d 0 + 1, ∀ u < fpw (ao0 m + p) c 1 + fpw (ao0 n + q) d 1 + 1, ∀ v < fpw (ao0 m + p) c 2 + fpw (ao0 n + q) d 2 + 1, uix t u v < tet (pL (pid (ao0 m + p) (ao0 n + q))) ∧ umo (uix t u v) 0 = t ∧ umo (uix t u v) 1 = u ∧ umo (uix t u v) 2 = v
  generalize ao0 m + p = f at *; generalize ao0 n + q = g at *
  --> f g : ℕ
  --> a : psl (pid f g) 0 = fsh f ∧ psl (pid f g) 1 = fsh g ∨ psl (pid f g) 0 = fsh g ∧ psl (pid f g) 1 = fsh f
  --> b : ∀ c < fnc f, ∀ d < fnc g, ∀ t < fpw f c 0 + fpw g d 0 + 1, ∀ u < fpw f c 1 + fpw g d 1 + 1, ∀ v < fpw f c 2 + fpw g d 2 + 1, uix t u v < tet (pL (pid f g)) ∧ …
  --> ⊢ ∑ i ∈ range (fnc f), ∑ j ∈ range (fnc g), fco f i * cg f i x * (fco g j * cg g j x) = ∑ x_1 ∈ range (tet (pL (pid f g))), Ec f g x_1 * HG (pid f g) x_1 x
  have e1 : pa (pid f g) = ua (fsh f) + ua (fsh g) := by rcases a with a | a <;> simp only [pa, a, add_comm]
  have e2 : pP (pid f g) = productCentre (ua (fsh f)) (pos (uA (fsh f))) (ua (fsh g)) (pos (uA (fsh g))) := by
    ext k; /-> k : Fin 3  ⊢ (pP (pid f g)).ofLp k = (productCentre (ua (fsh f)) (pos (uA (fsh f))) (ua (fsh g)) (pos (uA (fsh g)))).ofLp k -/ rcases a with a | a <;> fin_cases k <;> simp [pP, pc, e1, a, productCentre, pos, add_comm]
  simp only [Ec, sum_mul]
  --> ⊢ … = ∑ x_1 ∈ range (tet (pL (pid f g))), ∑ x_2 ∈ range (fnc f), ∑ x_3 ∈ range (fnc g), ∑ x_4 ∈ range (fpw f x_2 0 + fpw g x_3 0 + 1), ∑ x_5 ∈ range (fpw f x_2 1 + fpw g x_3 1 + 1), ∑ i ∈ range (fpw f x_2 2 + fpw g x_3 2 + 1), (if uix x_4 x_5 i = x_1 then fco f x_2 * fco g x_3 * (e1d f x_2 g x_3 0 x_4 * e1d f x_2 g x_3 1 x_5 * e1d f x_2 g x_3 2 i) else 0) * HG (pid f g) x_1 x
  rw [sum_comm (s := range (tet _))]; refine sc fun c hc => ?_
  --> c : ℕ;  hc : c < fnc f
  --> ⊢ ∑ j ∈ range (fnc g), fco f c * cg f c x * (fco g j * cg g j x) = ∑ x_1 ∈ range (tet (pL (pid f g))), ∑ x_2 ∈ range (fnc g), ∑ x_3 ∈ range (fpw f c 0 + fpw g x_2 0 + 1), ∑ x_4 ∈ range (fpw f c 1 + fpw g x_2 1 + 1), ∑ i ∈ range (fpw f c 2 + fpw g x_2 2 + 1), (if uix x_3 x_4 i = x_1 then fco f c * fco g x_2 * (e1d f c g x_2 0 x_3 * e1d f c g x_2 1 x_4 * e1d f c g x_2 2 i) else 0) * HG (pid f g) x_1 x
  rw [sum_comm (s := range (tet _))]; refine sc fun d hd => ?_
  --> d : ℕ;  hd : d < fnc g
  --> ⊢ fco f c * cg f c x * (fco g d * cg g d x) = ∑ x_1 ∈ range (tet (pL (pid f g))), ∑ x_2 ∈ range (fpw f c 0 + fpw g d 0 + 1), ∑ x_3 ∈ range (fpw f c 1 + fpw g d 1 + 1), ∑ i ∈ range (fpw f c 2 + fpw g d 2 + 1), (if uix x_2 x_3 i = x_1 then fco f c * fco g d * (e1d f c g d 0 x_2 * e1d f c g d 1 x_3 * e1d f c g d 2 i) else 0) * HG (pid f g) x_1 x
  rw [mul_mul_mul_comm, cg, cg, gto_mul (add_pos (ua_pos _) (ua_pos _))]; simp only [hermiteSum, mul_sum, Matrix.cons_val]
  rw [sum_comm (s := range (tet _))]; refine sc fun t ht => ?_
  --> t : ℕ;  ht : t < fpw f c 0 + fpw g d 0 + 1  ⊢ (long)
  rw [sum_comm (s := range (tet _))]; refine sc fun u hu => ?_
  --> u : ℕ;  hu : u < fpw f c 1 + fpw g d 1 + 1  ⊢ (long)
  rw [sum_comm (s := range (tet _))]; refine sc fun v hv => ?_
  --> v : ℕ;  hv : v < fpw f c 2 + fpw g d 2 + 1  ⊢ (long)
  simp only [ite_mul, zero_mul, sum_ite_eq, mem_range, b c hc d hd t ht u hu v hv, if_true, HG, e1, e2, e1d, pos, Matrix.cons_val]; ring

theorem aH_eq {m n} (hm : m < NM) (hn : n < NM) : form₁ uv (AO m) (AO n) = aH m n := by
  have h (f c g d) : HI (fun x => ∑ k, pd (unit k) (cg f c) x * pd (unit k) (cg g d) x) (kin f c g d) :=
    (HI.sum univ (f := fun k x => pd (unit k) (cg f c) x * pd (unit k) (cg g d) x) fun k _ => ⟨by have := cg_trial f c; have := cg_trial g d; fun_prop, gto_slopes (add_pos (ua_pos (fsh f)) (ua_pos (fsh g))) k⟩).cg (fun _ => rfl)
      (by simp only [Fin.sum_univ_three, Fin.prod_univ_three]; /-> f c g d : ℕ  ⊢ (long) -/ rfl)
  have v (i m) (hm : m ∈ range (tet (pL i))) : HI (fun x => uv x * HG i m x) (VH i m) := by
    refine (HI.sum (range 5) fun A _ => HI.sum (range nU) fun k _ => (hg_hi (pa_pos i) (ue k) ![umo m 0, umo m 1, umo m 2] (pP i) (pos A)).mul (-0.999997 * nucZ A * lw k)).cg
      (fun x => by simp only [uv, HG, sum_mul, mul_assoc]) ?_
    --> ⊢ VH i m = ∑ i_1 ∈ range 5, ∑ i_2 ∈ range nU, -0.999997 * nucZ i_1 * lw i_2 * (√(π / (pa i + ex (ue i_2))) ^ 3 * hermiteGauss (pa i * ex (ue i_2) / (pa i + ex (ue i_2))) ![umo m 0, umo m 1, umo m 2] (pP i - pos i_1))
    simp only [VH, if_pos (mem_range.1 hm), hga, hermiteGauss, Fin.prod_univ_three, Sphere.norm_sq, pP, pos, PiLp.sub_apply, Matrix.cons_val]
  refine ((((HI.sum _ fun p _ => HI.sum _ fun q _ => HI.sum _ fun c _ => HI.sum _ fun d _ => (h _ c _ d).mul _).mul _).add
    (HI.sum _ fun p _ => HI.sum _ fun q _ => HI.sum _ fun m hm => (v _ m hm).mul _)).cg (fun x => ?_) rfl).2
  --> x : Space  ⊢ (long)
  congr 1
  --> ⊢ ∑ k, pd (unit k) (AO m) x * pd (unit k) (AO n) x / 2 = 1 / 2 * ∑ i ∈ range (aon m), ∑ i_1 ∈ range (aon n), ∑ i_2 ∈ range (fnc (ao0 m + i)), ∑ i_3 ∈ range (fnc (ao0 n + i_1)), fco (ao0 m + i) i_2 * fco (ao0 n + i_1) i_3 * ∑ k, pd (unit k) (cg (ao0 m + i) i_2) x * pd (unit k) (cg (ao0 n + i_1) i_3) x
  · have d (n k) : pd (unit k) (AO n) x = ∑ p ∈ range (aon n), ∑ c ∈ range (fnc (ao0 n + p)), fco (ao0 n + p) c * pd (unit k) (cg (ao0 n + p) c) x := by
      unfold AO; rw [pd_sum _ fun p _ => DifferentiableAt.fun_sum fun c _ => (cg_diff _ _ _).const_mul _]
      --> ⊢ ∑ i ∈ range (aon n), pd (unit k) (fun y => ∑ i_1 ∈ range (fnc (ao0 n + i)), fco (ao0 n + i) i_1 * cg (ao0 n + i) i_1 y) x = …
      exact sc fun p _ => by rw [pd_sum _ fun c _ => (cg_diff _ _ _).const_mul _]; /-> p : ℕ;  x✝ : p < aon n  ⊢ ∑ i ∈ range (fnc (ao0 n + p)), pd (unit k) (fun y => fco (ao0 n + p) i * cg (ao0 n + p) i y) x = … -/ simp only [pd_const_mul]
    rw [← sum_div, one_div_mul_eq_div]; congr 1
    --> ⊢ ∑ i, pd (unit i) (AO m) x * pd (unit i) (AO n) x = …
    simp only [d, sum_mul_sum, Fin.sum_univ_three, ← sum_add_distrib]; exact sc fun _ _ => sc fun _ _ => sc fun _ _ => sc fun _ _ => by ring
  --> ⊢ uv x * (AO m x * AO n x) = ∑ i ∈ range (aon m), ∑ i_1 ∈ range (aon n), ∑ i_2 ∈ range (tet (pL (pid (ao0 m + i) (ao0 n + i_1)))), Ec (ao0 m + i) (ao0 n + i_1) i_2 * (uv x * HG (pid (ao0 m + i) (ao0 n + i_1)) i_2 x)
  · simp only [AO_mul F hm hn, hset, sum_sigma, mul_sum, mul_left_comm (uv x)]

theorem uG_eq {x y z w} (hx : x < NM) (hy : y < NM) (hz : z < NM) (hw : w < NM) : ee (AO x * AO y) (AO z * AO w) = uG (pix x y) (pix z w) := by
  have k {x y} (hx : x < NM) (hy : y < NM) : utr (pix x y) 0 < NM ∧ utr (pix x y) 1 < NM ∧ AO x * AO y = AO (utr (pix x y) 0) * AO (utr (pix x y) 1) := by
    rcases F.1.2.2 x hx y hy with a | a <;> simp only [a, hx, hy, true_and, mul_comm]
  obtain ⟨a0, a1, a⟩ := k hx hy; obtain ⟨b0, b1, b⟩ := k hz hw
  --> a0 : utr (pix x y) 0 < NM;  a1 : utr (pix x y) 1 < NM
  --> a : AO x * AO y = AO (utr (pix x y) 0) * AO (utr (pix x y) 1);  b0 : utr (pix z w) 0 < NM
  --> b1 : utr (pix z w) 1 < NM;  b : AO z * AO w = AO (utr (pix z w) 0) * AO (utr (pix z w) 1)
  rw [a, b]; clear a b; generalize pix x y = a at *; generalize pix z w = b at *
  --> a : ℕ;  a0 : utr a 0 < NM;  a1 : utr a 1 < NM;  b : ℕ;  b0 : utr b 0 < NM;  b1 : utr b 1 < NM
  --> ⊢ ee (AO (utr a 0) * AO (utr a 1)) (AO (utr b 0) * AO (utr b 1)) = uG a b
  simp only [ee, Pi.mul_apply, AO_mul F a0 a1, AO_mul F b0 b1]
  --> ⊢ ∫ (x : Space) (y : Space), ((∑ a_1 ∈ hset (utr a 0) (utr a 1), Ec (ao0 (utr a 0) + a_1.fst) (ao0 (utr a 1) + a_1.snd.fst) a_1.snd.snd * HG (pid (ao0 (utr a 0) + a_1.fst) (ao0 (utr a 1) + a_1.snd.fst)) a_1.snd.snd x) * ∑ a ∈ hset (utr b 0) (utr b 1), Ec (ao0 (utr b 0) + a.fst) (ao0 (utr b 1) + a.snd.fst) a.snd.snd * HG (pid (ao0 (utr b 0) + a.fst) (ao0 (utr b 1) + a.snd.fst)) a.snd.snd y) * uk (x - y) = uG a b
  rw [interaction_sum_sum uk_rapid.weight _ _ _ _ (fun _ _ => HG_rapid _ _) fun _ _ => HG_rapid _ _]
  --> ⊢ ∑ i ∈ hset (utr a 0) (utr a 1), Ec (ao0 (utr a 0) + i.fst) (ao0 (utr a 1) + i.snd.fst) i.snd.snd * ∑ j ∈ hset (utr b 0) (utr b 1), Ec (ao0 (utr b 0) + j.fst) (ao0 (utr b 1) + j.snd.fst) j.snd.snd * ∫ (x : Space) (y : Space), HG (pid (ao0 (utr a 0) + i.fst) (ao0 (utr a 1) + i.snd.fst)) i.snd.snd x * HG (pid (ao0 (utr b 0) + j.fst) (ao0 (utr b 1) + j.snd.fst)) j.snd.snd y * uk (x - y) = uG a b
  have lt {m n p q} (hm : m < NM) (hn : n < NM) (hp : p < aon m) (hq : q < aon n) : pid (ao0 m + p) (ao0 n + q) < NP :=
    (F.2.1 _ (by have := F.1.2.1 m hm; omega) _ (by have := F.1.2.1 n hn; omega)).1
  have ez {f g m} (h : Ez f g m = 0) : Ec f g m = 0 := by
    simp only [Ez, sum_eq_zero_iff] at h
    --> h : ∀ i ∈ range (fnc f), ∀ i_1 ∈ range (fnc g), ∀ i_2 ∈ range (fpw f i 0 + fpw g i_1 0 + 1), ∀ i_3 ∈ range (fpw f i 1 + fpw g i_1 1 + 1), ∀ i_4 ∈ range (fpw f i 2 + fpw g i_1 2 + 1), (if uix i_2 i_3 i_4 = m then 1 else 0) = 0
    exact sum_eq_zero fun c hc => sum_eq_zero fun d hd => sum_eq_zero fun t ht => sum_eq_zero fun u hu => sum_eq_zero fun v hv =>
      if_neg (by simpa using h c hc d hd t ht u hu v hv)
  simp only [hset, sum_sigma]; refine sc fun p hp => sc fun q hq => sc fun m hm => ?_
  --> p : ℕ;  hp : p < aon (utr a 0);  q : ℕ;  hq : q < aon (utr a 1);  m : ℕ
  --> hm : m < tet (pL (pid (ao0 (utr a 0) + p) (ao0 (utr a 1) + q)))  ⊢ (long)
  split_ifs with c
  --> c : Ez (ao0 (utr a 0) + p) (ao0 (utr a 1) + q) m = 0
  --> ⊢ Ec (ao0 (utr a 0) + p) (ao0 (utr a 1) + q) m * ∑ x ∈ range (aon (utr b 0)), ∑ x_1 ∈ range (aon (utr b 1)), ∑ x_2 ∈ range (tet (pL (pid (ao0 (utr b 0) + x) (ao0 (utr b 1) + x_1)))), Ec (ao0 (utr b 0) + x) (ao0 (utr b 1) + x_1) x_2 * ∫ (x_3 : Space) (y : Space), HG (pid (ao0 (utr a 0) + p) (ao0 (utr a 1) + q)) m x_3 * HG (pid (ao0 (utr b 0) + x) (ao0 (utr b 1) + x_1)) x_2 y * uk (x_3 - y) = 0
  · simp [ez c]
  --> c : ¬Ez (ao0 (utr a 0) + p) (ao0 (utr a 1) + q) m = 0  ⊢ (long)
  have hi := lt a0 a1 hp hq
  --> hi : pid (ao0 (utr a 0) + p) (ao0 (utr a 1) + q) < NP  ⊢ (long)
  congr 1; simp only [uT, F.2.2.1 _ hi m hm]; refine sc fun r hr => sc fun s hs => sc fun n hn => ?_
  --> r : ℕ;  hr : r < aon (utr b 0);  s : ℕ;  hs : s < aon (utr b 1);  n : ℕ
  --> hn : n < tet (pL (pid (ao0 (utr b 0) + r) (ao0 (utr b 1) + s)))  ⊢ (long)
  split_ifs with c
  --> c : Ez (ao0 (utr b 0) + r) (ao0 (utr b 1) + s) n = 0
  --> ⊢ Ec (ao0 (utr b 0) + r) (ao0 (utr b 1) + s) n * ∫ (x : Space) (y : Space), HG (pid (ao0 (utr a 0) + p) (ao0 (utr a 1) + q)) m x * HG (pid (ao0 (utr b 0) + r) (ao0 (utr b 1) + s)) n y * uk (x - y) = 0
  · simp [ez c]
  --> c : ¬Ez (ao0 (utr b 0) + r) (ao0 (utr b 1) + s) n = 0
  --> ⊢ Ec (ao0 (utr b 0) + r) (ao0 (utr b 1) + s) n * ∫ (x : Space) (y : Space), HG (pid (ao0 (utr a 0) + p) (ao0 (utr a 1) + q)) m x * HG (pid (ao0 (utr b 0) + r) (ao0 (utr b 1) + s)) n y * uk (x - y) = Es (ao0 (utr b 0) + r) (ao0 (utr b 1) + s) n * uR (rof (pid (ao0 (utr b 0) + r) (ao0 (utr b 1) + s) + pid (ao0 (utr a 0) + p) (ao0 (utr a 1) + q) * NP) + adm m n)
  have hj := lt b0 b1 hr hs
  --> hj : pid (ao0 (utr b 0) + r) (ao0 (utr b 1) + s) < NP
  rw [Es, mul_assoc]; congr 1
  --> ⊢ … = (-1) ^ (umo n 0 + umo n 1 + umo n 2) * …
  generalize pid (ao0 (utr a 0) + p) _ = i at *; generalize pid (ao0 (utr b 0) + r) _ = j at *
  --> i : ℕ;  hm : m < tet (pL i);  hi : i < NP;  j : ℕ;  hn : n < tet (pL j);  hj : j < NP
  --> ⊢ ∫ (x : Space) (y : Space), HG i m x * HG j n y * uk (x - y) = … * uR (rof (j + i * NP) + adm m n)
  obtain ⟨u, v⟩ := F.2.2.2.1 i hi j hj
  --> u : ∀ m < tet (pL i + pL j), rfind 21 0 1048576 (rof (j + i * NP) + m) = j + i * NP
  --> v : ∀ m < tet (pL i), ∀ n < tet (pL j), adm m n < tet (pL i + pL j) ∧ ∀ k < 3, umo (adm m n) k = umo m k + umo n k
  obtain ⟨v, v'⟩ := v m hm n hn
  --> v : adm m n < tet (pL i + pL j);  v' : ∀ k < 3, umo (adm m n) k = umo m k + umo n k
  have := ee_HG (j + i * NP) m n
  --> this : ee (HG ((j + i * NP) / NP) m) (HG ((j + i * NP) % NP) n) = (-1) ^ (umo n 0 + umo n 1 + umo n 2) * Rx (umo m 0 + umo n 0) (umo m 1 + umo n 1) (umo m 2 + umo n 2) 0 (j + i * NP)
  rw [Nat.add_mul_div_right _ _ (by omega), Nat.div_eq_of_lt hj, zero_add, Nat.add_mul_mod_self_right, Nat.mod_eq_of_lt hj] at this
  --> this : ee (HG i m) (HG j n) = …
  simp only [uR, u _ v, Nat.add_sub_cancel_left, v' 0 (by omega), v' 1 (by omega), v' 2 (by omega)]; /-> ⊢ … = … * Rx (umo m 0 + umo n 0) (umo m 1 + umo n 1) (umo m 2 + umo n 2) 0 (j + i * NP) -/ exact this
omit F in
theorem uE2s_eq : uE2s 0 = uE2 0 := by
  delta uE2s; beta_reduce
  extract_lets -underBinder a0 a1 a2 a3 a4 a5 a6 a7 a8 a9 a10 a11 a12 a13 a14 a15 a16 a17 a18
  --> a0 : ℕ → ℝ;  a1 : ℕ → ℕ → ℕ → ℕ → ℝ;  a2 : ℕ → ℕ → ℝ;  a3 : ℕ → ℕ → ℕ → ℝ;  a4 : ℕ → ℕ → ℝ
  --> a5 a6 : ℕ → ℕ → ℕ → ℝ;  a7 a8 a9 a10 a11 a12 a13 a14 a15 : ℕ → ℕ → ℕ → ℕ → ℝ;  a16 a17 a18 : ℕ → ℕ → ℝ
  --> ⊢ (long)
  have e : a0 = uR := rfl
  clear_value a0; subst e
  have e : a1 = uK := rfl
  clear_value a1; subst e
  have e : a2 = uT := rfl
  clear_value a2; subst e
  have e : a3 = uB := rfl
  clear_value a3; subst e
  have e : a4 = uG := rfl
  clear_value a4; subst e
  have e : a5 = uQ := rfl
  clear_value a5; subst e
  have e : a6 = uJ1 := rfl
  clear_value a6; subst e
  have e : a7 = uJ2 := rfl
  clear_value a7; subst e
  have e : a8 = uJ := rfl
  clear_value a8; subst e
  have e : a9 = uX1 := rfl
  clear_value a9; subst e
  have e : a10 = uX2 := rfl
  clear_value a10; subst e
  have e : a11 = uX := rfl
  clear_value a11; subst e
  have e : a12 = uA1 := rfl
  clear_value a12; subst e
  have e : a13 = uTA := rfl
  clear_value a13; subst e
  have e : a14 = uUA := rfl
  clear_value a14; subst e
  have e : a15 = uLad := rfl
  clear_value a15; subst e
  have e : a16 = uL2 := rfl
  clear_value a16; subst e
  have e : a17 = uRing := rfl
  clear_value a17; subst e
  have e : a18 = uRi := rfl
  clear_value a18; subst e
  rfl
end W
end
end

-- Module Ci
section
noncomputable section
namespace W
open QM Finset QM.CI

def dl (p q : ℕ) : ℝ := if p = q then 1 else 0
theorem dl_comm (p q) : dl p q = dl q p := by simp only [dl, eq_comm]
def qa (p : ℕ) : Module.End ℝ CI.Vec := if p < 28 then cre p else ann p
def qc (p : ℕ) : Module.End ℝ CI.Vec := if p < 28 then ann p else cre p
def vac : CI.Vec := basis (range 28)
theorem qa_vac (p) : qa p vac = 0 := by unfold qa vac; /-> ⊢ (if p < 28 then cre p else ann p) (basis (range 28)) = 0 -/ split_ifs with h <;> simp only [cre_basis, ann_basis, mem_range, h, if_true, if_false]
theorem qa_qc (p q v) : qa p (qc q v) = dl p q • v - qc q (qa p v) := by
  unfold qa qc dl
  --> ⊢ (if p < 28 then cre p else ann p) ((if q < 28 then ann q else cre q) v) = (if p = q then 1 else 0) • v - (if q < 28 then ann q else cre q) ((if p < 28 then cre p else ann p) v)
  by_cases a : p < 28 <;> by_cases b : q < 28 <;> simp only [a, b, if_true, if_false]
  --> a : p < 28;  b : q < 28  ⊢ (cre p) ((ann q) v) = (if p = q then 1 else 0) • v - (ann q) ((cre p) v)
  · rw [ann_cre]; /-> ⊢ (cre p) ((ann q) v) = (if p = q then 1 else 0) • v - ((if q = p then v else 0) - (cre p) ((ann q) v)) -/ simp [eq_comm]
  --> a : p < 28;  b : ¬q < 28  ⊢ (cre p) ((cre q) v) = (if p = q then 1 else 0) • v - (cre q) ((cre p) v)
  · rw [cre_cre, if_neg (by omega)]; /-> ⊢ -(cre q) ((cre p) v) = 0 • v - (cre q) ((cre p) v) -/ simp
  --> a : ¬p < 28;  b : q < 28  ⊢ (ann p) ((ann q) v) = (if p = q then 1 else 0) • v - (ann q) ((ann p) v)
  · rw [ann_ann, if_neg (by omega)]; /-> ⊢ -(ann q) ((ann p) v) = 0 • v - (ann q) ((ann p) v) -/ simp
  --> a : ¬p < 28;  b : ¬q < 28  ⊢ (ann p) ((cre q) v) = (if p = q then 1 else 0) • v - (cre q) ((ann p) v)
  · rw [ann_cre]; /-> ⊢ (if p = q then v else 0) - (cre q) ((ann p) v) = (if p = q then 1 else 0) • v - (cre q) ((ann p) v) -/ simp
theorem dot_qc {n p} (h : p < n) (u v) : dot n (qc p u) v = dot n u (qa p v) := by
  unfold qa qc; split_ifs
  --> h✝ : p < 28  ⊢ ((dot n) ((ann p) u)) v = ((dot n) u) ((cre p) v)
  · rw [dot_comm, ← dot_cre h, dot_comm]
  --> h✝ : ¬p < 28  ⊢ ((dot n) ((cre p) u)) v = ((dot n) u) ((ann p) v)
  · exact dot_cre h u v
theorem dot_qc' {n p} (h : p < n) (u v) : dot n u (qc p v) = dot n (qa p u) v := by rw [dot_comm, dot_qc h, dot_comm]

def S4 {M} [AddCommMonoid M] (n : ℕ) (f : ℕ → ℕ → ℕ → ℕ → M) : M := ∑ i ∈ range n, ∑ j ∈ range n, ∑ a ∈ range n, ∑ b ∈ range n, f i j a b
def S2 (n : ℕ) (f : ℕ → ℕ → ℝ) : ℝ := ∑ i ∈ range n, ∑ j ∈ range n, f i j
theorem S2c {n} {f g : ℕ → ℕ → ℝ} (h : ∀ i < n, ∀ j < n, f i j = g i j) : S2 n f = S2 n g := sc fun i hi => sc (h i hi)
theorem S4c {n} {f g : ℕ → ℕ → ℕ → ℕ → ℝ} (h : ∀ i < n, ∀ j < n, ∀ a < n, ∀ b < n, f i j a b = g i j a b) : S4 n f = S4 n g :=
  sc fun i hi => sc fun j hj => S2c (h i hi j hj)
structure Amp (t : ℕ → ℕ → ℕ → ℕ → ℝ) : Prop where
  l : ∀ i j a b, t i j a b = -t j i a b
  r : ∀ i j a b, t i j a b = -t i j b a
  z1 : ∀ {i}, ¬i < 28 → ∀ j a b, t i j a b = 0
  z3 : ∀ {a}, a < 28 → ∀ i j b, t i j a b = 0
def civ (n : ℕ) (t : ℕ → ℕ → ℕ → ℕ → ℝ) : CI.Vec := vac + (1 / 4 : ℝ) • S4 n fun i j a b => t i j a b • qc a (qc b (qc j (qc i vac)))
def nrm (n : ℕ) (t : ℕ → ℕ → ℕ → ℕ → ℝ) : ℝ := 1 + S4 n (fun i j a b => t i j a b * t i j a b) / 4
def gP (n : ℕ) (t : ℕ → ℕ → ℕ → ℕ → ℝ) (p q : ℕ) : ℝ := (∑ i ∈ range n, S2 n fun j b => t i j p b * t i j q b) / 2
def gH (n : ℕ) (t : ℕ → ℕ → ℕ → ℕ → ℝ) (p q : ℕ) : ℝ := (∑ j ∈ range n, S2 n fun a b => t p j a b * t q j a b) / 2
def XX (n : ℕ) (t : ℕ → ℕ → ℕ → ℕ → ℝ) (a i b j : ℕ) : ℝ := S2 n fun k c => t i k a c * t j k b c
def PP (n : ℕ) (t : ℕ → ℕ → ℕ → ℕ → ℝ) (p r q s : ℕ) : ℝ := S2 n (fun i j => t i j p r * t i j q s) / 2
def HH (n : ℕ) (t : ℕ → ℕ → ℕ → ℕ → ℝ) (p r q s : ℕ) : ℝ := S2 n (fun a b => t p r a b * t q s a b) / 2
def oδ (m p q : ℕ) : ℝ := if p < m ∧ q < m then dl p q else 0

namespace Amp
variable {t : ℕ → ℕ → ℕ → ℕ → ℝ} (h : Amp t) {n : ℕ} (hn : 28 ≤ n)
include h
theorem z2 {j} (c : ¬j < 28) (i a b) : t i j a b = 0 := by rw [h.l, h.z1 c, neg_zero]
theorem z4 {b} (c : b < 28) (i j a) : t i j a b = 0 := by rw [h.r, h.z3 c, neg_zero]
theorem supp {i j a b} (c : t i j a b ≠ 0) : i < 28 ∧ j < 28 ∧ ¬a < 28 ∧ ¬b < 28 :=
  ⟨not_not.1 fun e => c (h.z1 e ..), not_not.1 fun e => c (h.z2 e ..), fun e => c (h.z3 e ..), fun e => c (h.z4 e ..)⟩
omit h in
theorem vac_qc (hn : 28 ≤ n) (p v) : dot n vac (qc p v) = 0 := by
  rw [vac, dot_basis (range_subset_range.2 hn), qc]; /-> ⊢ (if p < 28 then ann p else cre p) v (range 28) = 0 -/ split_ifs with c <;> simp only [ann_apply, cre_apply, mem_range, c, if_true, if_false]
omit h in
theorem vac_vac (hn : 28 ≤ n) : dot n vac vac = 1 := by rw [vac, dot_basis (range_subset_range.2 hn)]; /-> ⊢ basis (range 28) (range 28) = 1 -/ simp [basis]
include hn
omit h hn in
theorem ket (L : CI.Vec →ₗ[ℝ] ℝ) : L (civ n t) = L vac + S4 n (fun i j a b => t i j a b * L (qc a (qc b (qc j (qc i vac))))) / 4 := by
  simp only [civ, S4, map_add, map_smul, map_sum, smul_eq_mul]; /-> ⊢ L vac + 1 / 4 * ∑ x ∈ range n, ∑ x_1 ∈ range n, ∑ x_2 ∈ range n, ∑ x_3 ∈ range n, t x x_1 x_2 x_3 * L ((qc x_2) ((qc x_3) ((qc x_1) ((qc x) vac)))) = L vac + (∑ x ∈ range n, ∑ x_1 ∈ range n, ∑ x_2 ∈ range n, ∑ x_3 ∈ range n, t x x_1 x_2 x_3 * L ((qc x_2) ((qc x_3) ((qc x_1) ((qc x) vac))))) / 4 -/ ring
omit hn in
theorem bra (w) (f : ℕ → ℕ → ℕ → ℕ → ℝ) (e : ∀ i j a b, i < 28 → j < 28 → ¬a < 28 → ¬b < 28 → a < n → b < n → dot n vac (qa i (qa j (qa b (qa a w)))) = f i j a b) :
    dot n (civ n t) w = dot n vac w + S4 n (fun i j a b => t i j a b * f i j a b) / 4 := by
  refine (ket ((dot n).flip w)).trans (congrArg (dot n vac w + · / 4) ?_)
  --> ⊢ (S4 n fun i j a b => t i j a b * ((dot n).flip w) ((qc a) ((qc b) ((qc j) ((qc i) vac))))) = S4 n …
  refine S4c fun i hi j hj a ha b hb => ?_
  --> i : ℕ;  hi : i < n;  j : ℕ;  hj : j < n;  a : ℕ;  ha : a < n;  b : ℕ;  hb : b < n
  --> ⊢ t i j a b * ((dot n).flip w) ((qc a) ((qc b) ((qc j) ((qc i) vac)))) = t i j a b * f i j a b
  by_cases c : t i j a b = 0; /-> c : t i j a b = 0 -/ simp [c]
  --> c : ¬t i j a b = 0
  obtain ⟨c1, c2, c3, c4⟩ := h.supp c
  --> c1 : i < 28;  c2 : j < 28;  c3 : ¬a < 28;  c4 : ¬b < 28
  rw [← e i j a b c1 c2 c3 c4 ha hb, ← dot_qc hi, ← dot_qc hj, ← dot_qc hb, ← dot_qc ha]; /-> ⊢ … = t i j a b * ((dot n) ((qc a) ((qc b) ((qc j) ((qc i) vac))))) w -/ rfl
omit h in
theorem a0 : dot n vac (civ n t) = 1 := by simp [ket, vac_qc hn, vac_vac hn, S4]
omit h in
theorem a2 (p q) : dot n vac (qa p (qa q (civ n t))) = 0 :=
  (ket (dot n vac ∘ₗ qa p ∘ₗ qa q)).trans (by simp [qa_qc, qa_vac, vac_qc hn, S4])
omit h in
theorem a6 (p q r s u w) : dot n vac (qa p (qa q (qa r (qa s (qa u (qa w (civ n t))))))) = 0 :=
  (ket (dot n vac ∘ₗ qa p ∘ₗ qa q ∘ₗ qa r ∘ₗ qa s ∘ₗ qa u ∘ₗ qa w)).trans (by simp [qa_qc, qa_vac, S4])
omit h hn in
theorem sdl {p} (hp : p < n) (f : ℕ → ℝ) : ∑ i ∈ range n, dl p i * f i = f p := by simp [dl, hp]
def alt (t : ℕ → ℕ → ℕ → ℕ → ℝ) (i j a b : ℕ) : ℝ := t i j a b - t i a j b + t i b j a + t j a i b - t j b i a + t a b i j
theorem a4 {p q r s} (hp : p < n) (hq : q < n) (hr : r < n) (hs : s < n) : dot n vac (qa p (qa q (qa s (qa r (civ n t))))) = alt t p q r s := by
  refine (ket (dot n vac ∘ₗ qa p ∘ₗ qa q ∘ₗ qa s ∘ₗ qa r)).trans ?_
  --> ⊢ ((dot n) vac ∘ₗ qa p ∘ₗ qa q ∘ₗ qa s ∘ₗ qa r) vac + (S4 n fun i j a b => t i j a b * ((dot n) vac ∘ₗ qa p ∘ₗ qa q ∘ₗ qa s ∘ₗ qa r) ((qc a) ((qc b) ((qc j) ((qc i) vac))))) / 4 = alt t p q r s
  simp only [LinearMap.comp_apply, qa_qc, qa_vac, map_zero, map_sub, map_smul, sub_zero, smul_eq_mul, vac_vac hn, S4, mul_sub, sum_sub_distrib]
  simp only [dl, ite_mul, mul_ite, zero_mul, mul_zero, one_mul, mul_one, sum_ite_irrel, sum_const_zero, sum_ite_eq, mem_range, hp, hq, hr, hs, if_true]
  --> ⊢ 0 + (t p q r s - t q p r s - (t p s r q - t q s r p - (t s p r q - t s q r p)) - (t p q s r - t q p s r - (t p s q r - t q s p r - (t s p q r - t s q p r)) - (t p r s q - t q r s p - (t p r q s - t q r p s - (t s r q p - t s r p q)) - (t r p s q - t r q s p - (t r p q s - t r q p s - (t r s q p - t r s p q)))))) / 4 = alt t p q r s
  simp only [alt, h.l q p, h.l r p, h.l s p, h.l r q, h.l s q, h.l s r, h.r _ _ q p, h.r _ _ r p, h.r _ _ s p, h.r _ _ r q, h.r _ _ s q, h.r _ _ s r]; ring

theorem e00 : dot n (civ n t) (civ n t) = nrm n t := by
  rw [h.bra _ t fun i j a b hi hj ha hb ha' hb' => by rw [h.a4 hn (by omega) (by omega) ha' hb']; simp [alt, h.z3 hi, h.z3 hj], a0 hn]; /-> ⊢ 1 + (S4 n fun i j a b => t i j a b * t i j a b) / 4 = nrm n t -/ rfl
theorem e02 (p q) : dot n (civ n t) (qa p (qa q (civ n t))) = 0 := by
  rw [h.bra _ (fun _ _ _ _ => 0) (by intros; exact a6 hn ..), a2 hn]; /-> ⊢ 0 + (S4 n fun i j a b => t i j a b * 0) / 4 = 0 -/ simp [S4]
theorem e04 {p q r s} (hp : p < n) (hq : q < n) (hr : r < n) (hs : s < n) : dot n (civ n t) (qa p (qa q (qa s (qa r (civ n t))))) = alt t p q r s := by
  rw [h.bra (qa p (qa q (qa s (qa r (civ n t))))) (fun _ _ _ _ => 0) fun i j a b _ _ _ _ _ _ =>
    (ket (dot n vac ∘ₗ qa i ∘ₗ qa j ∘ₗ qa b ∘ₗ qa a ∘ₗ qa p ∘ₗ qa q ∘ₗ qa s ∘ₗ qa r)).trans (by simp [qa_qc, qa_vac, S4]), h.a4 hn hp hq hr hs]; /-> ⊢ alt t p q r s + (S4 n fun i j a b => t i j a b * 0) / 4 = alt t p q r s -/ simp [S4]
theorem e13 {p} (hp : p < n) (q r s) : dot n (qa p (civ n t)) (qa q (qa r (qa s (civ n t)))) = 0 := by
  rw [← dot_qc' hp, h.bra _ (fun _ _ _ _ => 0) (by intros; simp [qa_qc, vac_qc hn, a6 hn]), vac_qc hn]; simp [S4]
theorem e11 {p q} (hp : p < n) (hq : q < n) : dot n (qa p (civ n t)) (qa q (civ n t)) = gP n t p q + gH n t p q := by
  rw [← dot_qc' hp, h.bra _ (fun i j a b => dl p a * t i j q b - dl p b * t i j q a + dl p i * t q j a b - dl p j * t q i a b) fun i j a b hi hj ha hb ha' hb' => by
    --> i j a b : ℕ;  hi : i < 28;  hj : j < 28;  ha : ¬a < 28;  hb : ¬b < 28;  ha' : a < n;  hb' : b < n
    --> ⊢ ((dot n) vac) ((qa i) ((qa j) ((qa b) ((qa a) ((qc p) ((qa q) (civ n t))))))) = dl p a * t i j q b - dl p b * t i j q a + dl p i * t q j a b - dl p j * t q i a b
    simp (disch := omega) only [qa_qc, map_sub, map_smul, smul_eq_mul, vac_qc hn, h.a4 hn, alt, h.z3 hi, h.z3 hj, h.z4 hi, h.z4 hj, h.z1 ha, h.z1 hb, h.z2 ha, h.z2 hb, dl_comm _ p]
    --> ⊢ dl p a * (t i j q b - 0 + 0 + 0 - 0 + 0) - (dl p b * (t i j q a - 0 + 0 + 0 - 0 + 0) - (dl p j * (0 - t i q b a + 0 + 0 - 0 + 0) - (dl p i * (0 - t j q b a + 0 + 0 - 0 + 0) - 0))) = …
    simp only [h.r _ _ b a, h.r _ _ b q, h.r _ _ a q, h.l j q, h.l i q]; ring, vac_qc hn]
  --> ⊢ 0 + (S4 n fun i j a b => t i j a b * (dl p a * t i j q b - dl p b * t i j q a + dl p i * t q j a b - dl p j * t q i a b)) / 4 = gP n t p q + gH n t p q
  simp only [S4, mul_sub, mul_add, sum_sub_distrib, sum_add_distrib, mul_left_comm _ (dl _ _), ← mul_sum _ _ (dl _ _), sdl hp]
  --> ⊢ 0 + (∑ x ∈ range n, ∑ x_1 ∈ range n, ∑ i ∈ range n, t x x_1 p i * t x x_1 q i - ∑ x ∈ range n, ∑ x_1 ∈ range n, ∑ x_2 ∈ range n, t x x_1 x_2 p * t x x_1 q x_2 + ∑ i ∈ range n, ∑ i_1 ∈ range n, ∑ i_2 ∈ range n, t p i i_1 i_2 * t q i i_1 i_2 - ∑ x ∈ range n, ∑ i ∈ range n, ∑ i_1 ∈ range n, t x p i i_1 * t q x i i_1) / 4 = gP n t p q + gH n t p q
  simp only [h.r _ _ _ p, h.l _ p, neg_mul, sum_neg_distrib, gP, gH, S2]; /-> ⊢ 0 + (… - -∑ x ∈ range n, ∑ x_1 ∈ range n, ∑ x_2 ∈ range n, t x x_1 p x_2 * t x x_1 q x_2 + … - -∑ x ∈ range n, ∑ x_1 ∈ range n, ∑ x_2 ∈ range n, t p x x_1 x_2 * t q x x_1 x_2) / 4 = (∑ i ∈ range n, ∑ x ∈ range n, ∑ x_1 ∈ range n, t i x p x_1 * t i x q x_1) / 2 + (∑ j ∈ range n, ∑ x ∈ range n, ∑ x_1 ∈ range n, t p j x x_1 * t q j x x_1) / 2 -/ ring
theorem e22 {p q r s} (hp : p < n) (hq : q < n) (hr : r < n) (hs : s < n) : dot n (qa r (qa p (civ n t))) (qa s (qa q (civ n t))) =
    PP n t p r q s + HH n t p r q s + XX n t p r q s - XX n t p r s q - XX n t r p q s + XX n t r p s q := by
  rw [← dot_qc' hr, ← dot_qc' hp, h.bra _ (fun i j a b => (dl p a * dl r b - dl r a * dl p b) * t i j q s + (dl p i * dl r j - dl r i * dl p j) * t q s a b +
      (dl r i * dl p a - dl p i * dl r a) * (t s j q b - t q j s b) - (dl r j * dl p a - dl p j * dl r a) * (t s i q b - t q i s b) -
      (dl r i * dl p b - dl p i * dl r b) * (t s j q a - t q j s a) + (dl r j * dl p b - dl p j * dl r b) * (t s i q a - t q i s a)) fun i j a b hi hj ha hb ha' hb' => by
    --> i j a b : ℕ;  hi : i < 28;  hj : j < 28;  ha : ¬a < 28;  hb : ¬b < 28;  ha' : a < n;  hb' : b < n
    --> ⊢ (long)
    simp (disch := omega) only [qa_qc, map_sub, map_smul, smul_eq_mul, vac_qc hn, h.a4 hn, alt, h.z3 hi, h.z3 hj, h.z4 hi, h.z4 hj, h.z1 ha, h.z1 hb, h.z2 ha, h.z2 hb,
      dl_comm a, dl_comm b, dl_comm i, dl_comm j]
    simp only [h.r _ _ b a, h.r _ _ b q, h.r _ _ a q, h.r _ _ b s, h.r _ _ a s, h.l j q, h.l i q, h.l j s, h.l i s]; ring, vac_qc hn]
  --> ⊢ 0 + (S4 n fun i j a b => t i j a b * ((dl p a * dl r b - dl r a * dl p b) * t i j q s + (dl p i * dl r j - dl r i * dl p j) * t q s a b + (dl r i * dl p a - dl p i * dl r a) * (t s j q b - t q j s b) - (dl r j * dl p a - dl p j * dl r a) * (t s i q b - t q i s b) - (dl r i * dl p b - dl p i * dl r b) * (t s j q a - t q j s a) + (dl r j * dl p b - dl p j * dl r b) * (t s i q a - t q i s a))) / 4 = …
  simp only [S4, mul_sub, sub_mul, mul_add, sum_sub_distrib, sum_add_distrib, mul_assoc (dl _ _), mul_left_comm (t ..) (dl _ _), ← mul_sum _ _ (dl _ _), sdl hp, sdl hr]
  have k1 (p r q s) : ∑ i ∈ range n, ∑ b ∈ range n, t i r p b * t s i q b = -XX n t p r q s := by simp only [XX, S2, h.l _ r, neg_mul, sum_neg_distrib]
  have k2 (p r q s) : ∑ j ∈ range n, ∑ a ∈ range n, t r j a p * t s j q a = -XX n t p r q s := by simp only [XX, S2, h.r _ _ _ p, neg_mul, sum_neg_distrib]
  have k3 (p r q s) : ∑ i ∈ range n, ∑ a ∈ range n, t i r a p * t s i q a = XX n t p r q s := S2c fun i _ a _ => by rw [h.l, h.r r, neg_neg]
  simp only [k1, k2, k3, h.r _ _ r p, h.l r p, neg_mul, sum_neg_distrib]
  simp only [XX, PP, HH, S2]; ring

theorem rdm1 {p q} (hp : p < n) (hq : q < n) : dot n (ann p (civ n t)) (ann q (civ n t)) = nrm n t * oδ 28 p q + (gP n t p q - gH n t q p) := by
  have e (p) : ann p = if p < 28 then qc p else qa p := by unfold qa qc; /-> ⊢ ann p = if p < 28 then if p < 28 then ann p else cre p else if p < 28 then cre p else ann p -/ split_ifs <;> rfl
  have e20 (p q) := (dot_comm _ _).trans (h.e02 hn p q)
  --> e20 : ∀ (p q : ℕ), ((dot n) ((qa p) ((qa q) (civ n t)))) (civ n t) = 0
  by_cases a : p < 28 <;> by_cases b : q < 28 <;>
    simp [e, a, b, oδ, dot_qc hp, dot_qc' hq, qa_qc, h.e00 hn, h.e02 hn, e20, h.e11 hn, hp, hq, gP, gH, S2, h.z1, h.z3, dl_comm q p, mul_comm, sub_eq_add_neg]

set_option maxHeartbeats 2000000 in
theorem rdm2 {p q r s} (hp : p < n) (hq : q < n) (hr : r < n) (hs : s < n) : dot n (ann r (ann p (civ n t))) (ann s (ann q (civ n t))) =
    nrm n t * (oδ 28 p q * oδ 28 r s - oδ 28 p s * oδ 28 r q) + oδ 28 p q * (gP n t r s - gH n t s r) + oδ 28 r s * (gP n t p q - gH n t q p) -
      oδ 28 p s * (gP n t r q - gH n t q r) - oδ 28 r q * (gP n t p s - gH n t s p) + t q s p r + t p r q s + PP n t p r q s + HH n t p r q s -
      XX n t p s q r - XX n t r q s p + XX n t p q s r + XX n t r s q p := by
  have e (p) : ann p = if p < 28 then qc p else qa p := by unfold qa qc; split_ifs <;> rfl
  have e20 (p q) := (dot_comm _ _).trans (h.e02 hn p q)
  --> e20 : ∀ (p q : ℕ), ((dot n) ((qa p) ((qa q) (civ n t)))) (civ n t) = 0
  have e31 {p} (hp : p < n) (q r s) := (dot_comm _ _).trans (h.e13 hn hp q r s)
  --> e31 : ∀ {p : ℕ}, p < n → ∀ (q r s : ℕ), ((dot n) ((qa q) ((qa r) ((qa s) (civ n t))))) ((qa p) (civ n t)) = 0
  have e40 {p q r s} (hp : p < n) (hq : q < n) (hr : r < n) (hs : s < n) := (dot_comm _ _).trans (h.e04 hn hp hq hr hs)
  --> e40 : ∀ {p q r s : ℕ}, p < n → q < n → r < n → s < n → ((dot n) ((qa p) ((qa q) ((qa s) ((qa r) (civ n t)))))) (civ n t) = alt t p q r s
  have d1 {p q} (a : p < 28) (b : ¬q < 28) : dl p q = 0 := if_neg (by omega)
  have d2 {p q} (a : ¬p < 28) (b : q < 28) : dl p q = 0 := if_neg (by omega)
  have hh : HH n t s q r p = HH n t p r q s := by unfold HH; congr 1; /-> ⊢ (S2 n fun a b => t s q a b * t r p a b) = S2 n fun a b => t p r a b * t q s a b -/ exact S2c fun _ _ _ _ => by rw [h.l s, h.l r]; /-> x✝² : x✝³ < n;  x✝ : x✝¹ < n  ⊢ -t q s x✝³ x✝¹ * -t p r x✝³ x✝¹ = t p r x✝³ x✝¹ * t q s x✝³ x✝¹ -/ ring
  have cc (u v) : dot n (qc r (qc p u)) v = dot n u (qa p (qa r v)) := by rw [dot_qc hr, dot_qc hp]
  by_cases a : p < 28 <;> by_cases b : q < 28 <;> by_cases c : r < 28 <;> by_cases d : s < 28 <;>
  · simp only [e, a, b, c, d, oδ, if_true, if_false, and_true, and_false, ← hh]
    repeat (first | simp only [dot_qc hp, dot_qc hr, qa_qc, map_sub, map_smul, LinearMap.sub_apply, LinearMap.smul_apply, smul_eq_mul] | simp only [dot_qc' hq, dot_qc' hs])
    simp only [h.e00 hn, h.e02 hn, e20, h.e04 hn, e40, h.e13 hn, e31, h.e11 hn, h.e22 hn, hp, hq, hr, hs]
    simp only [gP, gH, XX, PP, HH, S2, alt, h.z1, h.z2, h.z3, h.z4, d1, d2, a, b, c, d, not_false_eq_true, mul_zero, zero_mul, sum_const_zero,
      h.l r p, h.l s q, h.r _ _ r p, h.r _ _ s q]
    ring

theorem mem (sp : ∀ i j a b, t i j a b ≠ 0 → a % 2 = i % 2 ∧ b % 2 = j % 2 ∨ a % 2 = j % 2 ∧ b % 2 = i % 2) : civ n t ∈ sector n (· % 2) 14 14 := by
  have v : vac ∈ sector n (· % 2) 14 14 := basis_mem ⟨range_subset_range.2 hn, by decide, by decide, by decide⟩
  refine add_mem v (Submodule.smul_mem _ _ (sum_mem fun i _ => sum_mem fun j _ => sum_mem fun a ha => sum_mem fun b hb => ?_))
  --> i : ℕ;  x✝¹ : i ∈ range n;  j : ℕ;  x✝ : j ∈ range n;  a : ℕ;  ha : a ∈ range n;  b : ℕ
  --> hb : b ∈ range n
  --> ⊢ (fun i j a b => t i j a b • (qc a) ((qc b) ((qc j) ((qc i) vac)))) i j a b ∈ sector n (fun x => x % 2) 14 14
  by_cases c : t i j a b = 0; simp [c]
  --> c : ¬t i j a b = 0
  obtain ⟨c1, c2, c3, c4⟩ := h.supp c
  --> c1 : i < 28;  c2 : j < 28;  c3 : ¬a < 28;  c4 : ¬b < 28
  refine Submodule.smul_mem _ _ ?_
  --> ⊢ (qc a) ((qc b) ((qc j) ((qc i) vac))) ∈ sector n (fun x => x % 2) 14 14
  simp only [qc, c1, c2, c3, c4, if_true, if_false]
  --> ⊢ (cre a) ((cre b) ((ann j) ((ann i) vac))) ∈ sector n (fun x => x % 2) 14 14
  have k {i j} (hi : i < 28) (e : a % 2 = i % 2 ∧ b % 2 = j % 2) : cre a (cre b (ann i (ann j vac))) ∈ sector n (· % 2) 14 14 := by
    have := excite_mem (q := i) (excite_mem (q := j) v (mem_range.1 hb) e.2) (mem_range.1 ha) e.1
    --> this : (cre a) ((ann i) ((cre b) ((ann j) vac))) ∈ sector n (fun x => x % 2) 14 14
    rwa [ann_cre, if_neg (by omega), zero_sub, map_neg, neg_mem_iff] at this
  rcases sp _ _ _ _ c with e | e
  --> e : a % 2 = i % 2 ∧ b % 2 = j % 2
  · rw [ann_ann, map_neg, map_neg]; /-> ⊢ -(cre a) ((cre b) ((ann i) ((ann j) vac))) ∈ sector n (fun x => x % 2) 14 14 -/ exact neg_mem (k c1 e)
  --> e : a % 2 = j % 2 ∧ b % 2 = i % 2
  · exact k c2 e
end Amp

theorem sum_two (M : ℕ) (f : ℕ → ℝ) : ∑ i ∈ range (2 * M), f i = ∑ i ∈ range M, (f (2 * i) + f (2 * i + 1)) := by
  induction M with
  | zero => simp
  | succ M ih => rw [mul_add_one, sum_range_succ, sum_range_succ, sum_range_succ, ih, add_assoc]
def spT (T : ℕ → ℕ → ℕ → ℕ → ℝ) (i j a b : ℕ) : ℝ := (if a % 2 = i % 2 ∧ b % 2 = j % 2 then T (i / 2) (j / 2) (a / 2) (b / 2) else 0) -
  if a % 2 = j % 2 ∧ b % 2 = i % 2 then T (i / 2) (j / 2) (b / 2) (a / 2) else 0
structure Dbl (T : ℕ → ℕ → ℕ → ℕ → ℝ) : Prop where
  s : ∀ i j a b, T i j a b = T j i b a
  z : ∀ i j a b, 14 ≤ i ∨ 14 ≤ j ∨ a < 14 ∨ b < 14 → T i j a b = 0
theorem Dbl.amp {T} (h : Dbl T) : Amp (spT T) where
  l i j a b := by simp only [spT, h.s (j / 2) (i / 2)]; /-> ⊢ ((if a % 2 = i % 2 ∧ b % 2 = j % 2 then T (i / 2) (j / 2) (a / 2) (b / 2) else 0) - if a % 2 = j % 2 ∧ b % 2 = i % 2 then T (i / 2) (j / 2) (b / 2) (a / 2) else 0) = -((if a % 2 = j % 2 ∧ b % 2 = i % 2 then T (i / 2) (j / 2) (b / 2) (a / 2) else 0) - if a % 2 = i % 2 ∧ b % 2 = j % 2 then T (i / 2) (j / 2) (a / 2) (b / 2) else 0) -/ ring
  r i j a b := by simp only [spT, and_comm]; ring
  z1 c j a b := by rw [spT, h.z _ _ _ _ (by omega), h.z _ _ _ _ (by omega)]; /-> ⊢ ((if a % 2 = i✝ % 2 ∧ b % 2 = j % 2 then 0 else 0) - if a % 2 = j % 2 ∧ b % 2 = i✝ % 2 then 0 else 0) = 0 -/ simp
  z3 c i j b := by rw [spT, h.z _ _ _ _ (by omega), h.z _ _ _ _ (by omega)]; /-> ⊢ ((if a✝ % 2 = i % 2 ∧ b % 2 = j % 2 then 0 else 0) - if a✝ % 2 = j % 2 ∧ b % 2 = i % 2 then 0 else 0) = 0 -/ simp
section
variable (M : ℕ) (T : ℕ → ℕ → ℕ → ℕ → ℝ)
def UU (i j a b : ℕ) : ℝ := 2 * T i j a b - T i j b a
def nS : ℝ := 1 + S4 M fun i j a b => T i j a b * UU T i j a b
def dP (p q : ℕ) : ℝ := ∑ i ∈ range M, S2 M fun j b => T i j p b * UU T i j q b
def dH (p q : ℕ) : ℝ := ∑ j ∈ range M, S2 M fun a b => T p j a b * UU T q j a b
def Xd (p q r s : ℕ) : ℝ := S2 M fun k c => UU T q k p c * UU T r k s c
def Xe (p q r s : ℕ) : ℝ := S2 M fun k c => T s k p c * UU T r k q c + T s k c p * UU T r k c q
def Lp (p q r s : ℕ) : ℝ := S2 M fun i j => T i j p r * UU T i j q s
def Lh (p q r s : ℕ) : ℝ := S2 M fun a b => T p r a b * UU T q s a b
/-- A quarter of the spin-free density matrix is the symmetric part of half of this. -/
def GS (p q r s : ℕ) : ℝ := nS M T * (2 * (oδ 14 p q * oδ 14 r s) - oδ 14 p s * oδ 14 q r) + 4 * (oδ 14 p q * (dP M T r s - dH M T s r)) -
  2 * (oδ 14 p s * (dP M T r q - dH M T q r)) + UU T q s p r + UU T p r q s + Lp M T p q r s + Lh M T p q r s + 2 * Xd M T p q r s - 2 * Xe M T p q r s
end
theorem S4_swap (M) (f : ℕ → ℕ → ℕ → ℕ → ℝ) : S4 M f = S4 M fun p q r s => f r s p q := by
  unfold S4; rw [sum_rot]; /-> ⊢ ∑ c ∈ range M, ∑ a ∈ range M, ∑ b ∈ range M, ∑ b_1 ∈ range M, f a b c b_1 = ∑ i ∈ range M, ∑ j ∈ range M, ∑ a ∈ range M, ∑ b ∈ range M, (fun p q r s => f r s p q) i j a b -/ exact sc fun _ _ => sum_rot ..

set_option maxHeartbeats 2000000 in
theorem ci_energy {T} (h : Dbl T) {M} (hM : 14 ≤ M) (c : ℝ) (o : ℕ → ℕ → ℝ) (g : ℕ → ℕ → ℕ → ℕ → ℝ) (hg : ∀ p q r s, g p q r s = g r s p q) :
    ∃ v ∈ sector (2 * M) (· % 2) 14 14, dot (2 * M) v v = nS M T ∧
      element (2 * M) (· % 2) c (fun p q => o (p / 2) (q / 2)) (fun p q r s => g (p / 2) (q / 2) (r / 2) (s / 2)) v v =
        c * nS M T + S2 M (fun p q => 2 * o p q * (nS M T * oδ 14 p q + (dP M T p q - dH M T q p))) + S4 M fun p q r s => GS M T p q r s * g p q r s := by
  have hn : 28 ≤ 2 * M := by omega
  have d0 (i : ℕ) : 2 * i / 2 = i := by omega
  have d1 (i : ℕ) : (2 * i + 1) / 2 = i := by omega
  have m0 (i : ℕ) : 2 * i % 2 = 0 := by omega
  have m1 (i : ℕ) : (2 * i + 1) % 2 = 1 := by omega
  have sy (f g : ℕ → ℕ → ℝ) (e : ∀ i j, f i j + f j i = g i j + g j i) : ∑ i ∈ range M, ∑ j ∈ range M, f i j = ∑ i ∈ range M, ∑ j ∈ range M, g i j := by
    have := sc (n := M) fun i _ => sc (n := M) fun j _ => e i j
    --> this : ∑ i ∈ range M, ∑ i_1 ∈ range M, (f i i_1 + f i_1 i) = ∑ i ∈ range M, ∑ i_1 ∈ range M, (g i i_1 + g i_1 i)
    simp only [sum_add_distrib] at this
    --> this : ∑ x ∈ range M, ∑ x_1 ∈ range M, f x x_1 + ∑ x ∈ range M, ∑ x_1 ∈ range M, f x_1 x = ∑ x ∈ range M, ∑ x_1 ∈ range M, g x x_1 + ∑ x ∈ range M, ∑ x_1 ∈ range M, g x_1 x
    rw [sum_comm (f := fun i j => f j i), sum_comm (f := fun i j => g j i)] at this; /-> this : … + ∑ y ∈ range M, ∑ x ∈ range M, f y x = … + ∑ y ∈ range M, ∑ x ∈ range M, g y x -/ linarith
  have N : nrm (2 * M) (spT T) = nS M T := by
    simp only [nrm, nS, S4, sum_two, ← sum_add_distrib, sum_div]; congr 1
    exact sc fun _ _ => sc fun _ _ => sy _ _ fun _ _ => by simp only [spT, d0, d1, m0, m1, UU, zero_ne_one, one_ne_zero, and_true, and_false, if_true, if_false]; /-> x✝⁴ : x✝⁵ < M;  x✝² : x✝³ < M  ⊢ (long) -/ ring
  have P (p q) : gP (2 * M) (spT T) p q = if p % 2 = q % 2 then dP M T (p / 2) (q / 2) else 0 := by
    simp only [gP, dP, S2, sum_two, ← sum_add_distrib, sum_div, ite_sum_zero]
    have sy (f g : ℕ → ℕ → ℕ → ℝ) (e : ∀ i j b, f i j b + f j i b = g i j b + g j i b) :
        ∑ i ∈ range M, ∑ j ∈ range M, ∑ b ∈ range M, f i j b = ∑ i ∈ range M, ∑ j ∈ range M, ∑ b ∈ range M, g i j b := by
      have := sc (n := M) fun i _ => sc (n := M) fun j _ => sc (n := M) fun b _ => e i j b
      --> this : ∑ i ∈ range M, ∑ i_1 ∈ range M, ∑ i_2 ∈ range M, (f i i_1 i_2 + f i_1 i i_2) = ∑ i ∈ range M, ∑ i_1 ∈ range M, ∑ i_2 ∈ range M, (g i i_1 i_2 + g i_1 i i_2)
      simp only [sum_add_distrib] at this
      --> this : ∑ x ∈ range M, ∑ x_1 ∈ range M, ∑ x_2 ∈ range M, f x x_1 x_2 + ∑ x ∈ range M, ∑ x_1 ∈ range M, ∑ x_2 ∈ range M, f x_1 x x_2 = ∑ x ∈ range M, ∑ x_1 ∈ range M, ∑ x_2 ∈ range M, g x x_1 x_2 + ∑ x ∈ range M, ∑ x_1 ∈ range M, ∑ x_2 ∈ range M, g x_1 x x_2
      rw [sum_comm (f := fun i j => ∑ b ∈ range M, f j i b), sum_comm (f := fun i j => ∑ b ∈ range M, g j i b)] at this; /-> this : … + ∑ y ∈ range M, ∑ x ∈ range M, ∑ b ∈ range M, f y x b = … + ∑ y ∈ range M, ∑ x ∈ range M, ∑ b ∈ range M, g y x b -/ linarith
    refine sy _ _ fun i j b => ?_
    --> i j b : ℕ  ⊢ (long)
    rcases Nat.mod_two_eq_zero_or_one p with a | a <;> rcases Nat.mod_two_eq_zero_or_one q with e | e <;>
      simp only [spT, d0, d1, m0, m1, UU, zero_ne_one, one_ne_zero, and_true, and_false, if_true, if_false, a, e, h.s j i] <;> ring
  have H (p q) : gH (2 * M) (spT T) p q = if q % 2 = p % 2 then dH M T (p / 2) (q / 2) else 0 := by
    simp only [gH, dH, S2, sum_two, ← sum_add_distrib, sum_div, ite_sum_zero]
    refine sc fun j _ => sy _ _ fun i b => ?_
    --> j : ℕ;  x✝ : j < M;  i b : ℕ  ⊢ (long)
    rcases Nat.mod_two_eq_zero_or_one p with a | a <;> rcases Nat.mod_two_eq_zero_or_one q with e | e <;>
      simp only [spT, d0, d1, m0, m1, UU, zero_ne_one, one_ne_zero, and_true, and_false, if_true, if_false, a, e] <;> ring
  have O (p q) : oδ 28 p q = if p % 2 = q % 2 then oδ 14 (p / 2) (q / 2) else 0 := by
    simp only [oδ, dl, ← ite_and]; /-> ⊢ (if (p < 28 ∧ q < 28) ∧ p = q then 1 else 0) = if p % 2 = q % 2 ∧ (p / 2 < 14 ∧ q / 2 < 14) ∧ p / 2 = q / 2 then 1 else 0 -/ exact if_congr (by omega) rfl rfl
  have Os (p q) : oδ 14 p q = oδ 14 q p := by simp only [oδ, and_comm, dl_comm]
  refine ⟨civ (2 * M) (spT T), h.amp.mem hn fun i j a b e => ?_, (h.amp.e00 hn).trans N, ?_⟩
  --> i j a b : ℕ;  e : spT T i j a b ≠ 0  ⊢ a % 2 = i % 2 ∧ b % 2 = j % 2 ∨ a % 2 = j % 2 ∧ b % 2 = i % 2
  · by_contra c; rw [not_or] at c; /-> c : ¬(a % 2 = i % 2 ∧ b % 2 = j % 2) ∧ ¬(a % 2 = j % 2 ∧ b % 2 = i % 2)  ⊢ False -/ exact e (by rw [spT, if_neg c.1, if_neg c.2, sub_self])
  --> ⊢ element (2 * M) (fun x => x % 2) c (fun p q => o (p / 2) (q / 2)) … (civ (2 * M) (spT T)) (civ (2 * M) (spT T)) = …
  rw [element, h.amp.e00 hn, N]; congr 1; congr 1
  --> ⊢ ∑ p ∈ range (2 * M), ∑ q ∈ range (2 * M), (if p % 2 = q % 2 then o (p / 2) (q / 2) else 0) * ((dot (2 * M)) ((ann p) (civ (2 * M) (spT T)))) ((ann q) (civ (2 * M) (spT T))) = …
  · rw [sc fun p hp => sc fun q hq => by rw [h.amp.rdm1 hn hp hq]]
    --> ⊢ ∑ i ∈ range (2 * M), ∑ i_1 ∈ range (2 * M), (if i % 2 = i_1 % 2 then o (i / 2) (i_1 / 2) else 0) * (nrm (2 * M) (spT T) * oδ 28 i i_1 + (gP (2 * M) (spT T) i i_1 - gH (2 * M) (spT T) i_1 i)) = …
    simp only [sum_two, ← sum_add_distrib]
    exact S2c fun _ _ _ _ => by simp only [N, P, H, O, d0, d1, m0, m1, zero_ne_one, one_ne_zero, if_true, if_false]; /-> x✝² : x✝³ < M;  x✝ : x✝¹ < M  ⊢ o x✝³ x✝¹ * (nS M T * oδ 14 x✝³ x✝¹ + (dP M T x✝³ x✝¹ - dH M T x✝¹ x✝³)) + 0 * (nS M T * 0 + (0 - 0)) + (0 * (nS M T * 0 + (0 - 0)) + o x✝³ x✝¹ * (nS M T * oδ 14 x✝³ x✝¹ + (dP M T x✝³ x✝¹ - dH M T x✝¹ x✝³))) = 2 * o x✝³ x✝¹ * (nS M T * oδ 14 x✝³ x✝¹ + (dP M T x✝³ x✝¹ - dH M T x✝¹ x✝³)) -/ ring
  --> ⊢ (∑ p ∈ range (2 * M), ∑ q ∈ range (2 * M), ∑ r ∈ range (2 * M), ∑ s ∈ range (2 * M), (if p % 2 = q % 2 ∧ r % 2 = s % 2 then g (p / 2) (q / 2) (r / 2) (s / 2) else 0) * ((dot (2 * M)) ((ann r) ((ann p) (civ (2 * M) (spT T))))) ((ann s) ((ann q) (civ (2 * M) (spT T))))) / 2 = …
  trans (S4 M (fun p q r s => GS M T p q r s * g p q r s) + S4 M fun p q r s => GS M T r s p q * g r s p q) / 2
  swap; rw [← S4_swap M fun p q r s => GS M T p q r s * g p q r s]; /-> ⊢ ((S4 M …) + S4 M fun p q r s => GS M T p q r s * g p q r s) / 2 = S4 M fun p q r s => GS M T p q r s * g p q r s -/ ring
  --> ⊢ … = ((S4 M …) + S4 M fun p q r s => GS M T r s p q * g r s p q) / 2
  rw [sc fun p hp => sc fun q hq => sc fun r hr => sc fun s hs => by rw [h.amp.rdm2 hn hp hq hr hs]]
  congr 1; simp only [sum_two, S4, ← sum_add_distrib]
  refine S4c fun p _ q _ r _ s _ => ?_
  --> p : ℕ;  x✝³ : p < M;  q : ℕ;  x✝² : q < M;  r : ℕ;  x✝¹ : r < M;  s : ℕ;  x✝ : s < M  ⊢ (long)
  let F (X : ℕ → ℕ → ℕ → ℕ → ℝ) (p q r s : ℕ) := X (2 * p) (2 * q) (2 * r) (2 * s) + X (2 * p) (2 * q) (2 * r + 1) (2 * s + 1) +
    X (2 * p + 1) (2 * q + 1) (2 * r) (2 * s) + X (2 * p + 1) (2 * q + 1) (2 * r + 1) (2 * s + 1)
  have x1 (p q r s) : F (fun p q r s => XX (2 * M) (spT T) p q s r - XX (2 * M) (spT T) p s q r) p q r s = 2 * Xd M T p q r s - 2 * Xe M T p q r s := by
    simp only [F, XX, Xd, Xe, S2, sum_two, mul_sum, ← sum_add_distrib, ← sum_sub_distrib]
    exact S2c fun _ _ _ _ => by simp only [spT, d0, d1, m0, m1, UU, zero_ne_one, one_ne_zero, and_true, and_false, if_true, if_false]; /-> x✝² : x✝³ < M;  x✝ : x✝¹ < M  ⊢ (long) -/ ring
  have x2 : F (fun p q r s => PP (2 * M) (spT T) p r q s + HH (2 * M) (spT T) p r q s) p q r s = Lp M T p q r s + Lp M T r s p q + Lh M T p q r s + Lh M T r s p q := by
    simp only [F, PP, HH, Lp, Lh, S2, sum_two, sum_div, ← sum_add_distrib]
    exact S2c fun _ _ _ _ => by simp only [spT, d0, d1, m0, m1, UU, zero_ne_one, one_ne_zero, and_true, and_false, if_true, if_false, h.s r p, h.s s q]; ring
  have x3 := x1 r s p q; replace x1 := x1 p q r s
  --> x3 : F (fun p q r s => XX (2 * M) (spT T) p q s r - XX (2 * M) (spT T) p s q r) r s p q = 2 * Xd M T r s p q - 2 * Xe M T r s p q
  --> x1 : F (fun p q r s => XX (2 * M) (spT T) p q s r - XX (2 * M) (spT T) p s q r) p q r s = 2 * Xd M T p q r s - 2 * Xe M T p q r s
  --> ⊢ (long)
  simp only [F] at x1 x2 x3
  simp only [N, P, H, O, GS, spT, UU, d0, d1, m0, m1, zero_ne_one, one_ne_zero, and_true, and_false, if_true, if_false, zero_mul, hg r s p q, h.s r p, h.s s q, Os q r, Os s p]
  linear_combination g p q r s * (x1 + x2 + x3)
end W
end
end

-- Module Up
section
noncomputable section
namespace W
open QM Finset Real MeasureTheory Numerics

def Sys' : Particles 28 := ⟨fun _ => 1, fun x => 0 + ∑ i, uv (x i) + ∑ i, ∑ j ∈ Iio i, uk (x i - x j), Pauli 14⟩
theorem uk_sym (x y : Space) : uk (x - y) = uk (y - x) := by simp only [uk, norm_sub_rev x]
theorem uk_weight (n) (i j : Fin n) : Weight fun x : Config n => uk (x i - x j) := by
  obtain ⟨C, h⟩ := rapid_bd uk_rapid
  --> C : ℝ;  h : ∀ (y : Space), |uk y| ≤ C
  exact (Slow.of_bounded (uk_rapid.measurable.comp (by fun_prop)) C fun x => h _).weight
theorem els : Elements (form Sys') 0 (form₁ uv) ee :=
  elements_form (w := fun x y => uk (x - y)) (fun _ => rfl) ⟨fun _ => rfl, uk_sym, uv_rapid.weight, uk_weight⟩
theorem ee_comm {f g} (hf : Rapid f) (hg : Rapid g) : ee f g = ee g f := by
  obtain ⟨C, h⟩ := rapid_bd uk_rapid
  --> C : ℝ;  h : ∀ (y : Space), |uk y| ≤ C
  rw [ee, integral_integral_swap ((hf.integrable.mul_prod hg.integrable).mul_bdd (c := C) (uk_rapid.measurable.comp (by fun_prop)).aestronglyMeasurable (.of_forall fun _ => h _))]
  --> ⊢ ∫ (y : Space) (x : Space), f x * g y * uk (x - y) = ee g f
  unfold ee; congr 1; ext x; congr 1; ext y; /-> x y : Space  ⊢ f y * g x * uk (y - x) = g x * f y * uk (x - y) -/ rw [uk_sym, mul_comm (f y)]
def MO : ℕ → Space → ℝ := combine NM AO CM
theorem MO_trial (i) : Trial (MO i) := by have := AO_trial; unfold MO combine; /-> this : ∀ (n : ℕ), Trial (AO n)  ⊢ Trial fun y => ∑ p ∈ range NM, CM i p * AO p y -/ fun_prop
def gM (p q r s : ℕ) : ℝ := ee (MO p * MO q) (MO r * MO s)
theorem tr_mul {f g : Space → ℝ} (hf : Trial f) (hg : Trial g) : Rapid (f * g) := by change Rapid fun x => f x * g x; fun_prop
theorem gM1 (p q r s) : gM p q r s = gM q p r s := by rw [gM, mul_comm]; /-> ⊢ ee (MO q * MO p) (MO r * MO s) = gM q p r s -/ rfl
theorem gM2 (p q r s) : gM p q r s = gM p q s r := by rw [gM, mul_comm (MO r)]; /-> ⊢ ee (MO p * MO q) (MO s * MO r) = gM p q s r -/ rfl
theorem gM3 (p q r s) : gM p q r s = gM r s p q := ee_comm (tr_mul (MO_trial _) (MO_trial _)) (tr_mul (MO_trial _) (MO_trial _))
theorem TT_dbl : Dbl TT where
  s i j a b := if_congr (by omega) rfl (add_comm _ _)
  z i j a b h := if_pos (by omega)
theorem TT_z {i j} (h : 14 ≤ i ∨ 14 ≤ j ∨ Numerics.mk i j = 0) (a b) : TT i j a b = 0 := if_pos (by unfold Numerics.mk at h; /-> h : 14 ≤ i ∨ 14 ≤ j ∨ msk i j + msk j i = 0  ⊢ 14 ≤ i ∨ 14 ≤ j ∨ a < 14 ∨ b < 14 ∨ msk i j + msk j i = 0 -/ omega)
theorem TU_eq : UU TT = TU := rfl
theorem TU_z {i j} (h : 14 ≤ i ∨ 14 ≤ j ∨ Numerics.mk i j = 0) (a b) : TU i j a b = 0 := by simp [TU, TT_z h]
theorem S4_12 (n) (f : ℕ → ℕ → ℕ → ℕ → ℝ) : S4 n f = S4 n fun p q r s => f q p r s := sum_comm
theorem S4_23 (n) (f : ℕ → ℕ → ℕ → ℕ → ℝ) : S4 n f = S4 n fun p q r s => f p r q s := sc fun _ _ => sum_comm
theorem S4_34 (n) (f : ℕ → ℕ → ℕ → ℕ → ℝ) : S4 n f = S4 n fun p q r s => f p q s r := sc fun _ _ => sc fun _ _ => sum_comm
theorem S4_add (n) (f g : ℕ → ℕ → ℕ → ℕ → ℝ) : S4 n f + S4 n g = S4 n fun p q r s => f p q r s + g p q r s := by simp only [S4, sum_add_distrib]
theorem quarter (n) (f : ℕ → ℕ → ℕ → ℕ → ℝ) (h1 : ∀ x y z w, f y x w z = f x y z w) (h2 : ∀ x y z w, f z w x y = f x y z w) :
    S4 n (fun x y z w => if y ≤ x ∧ z ≤ x ∧ w ≤ x then w4 x y z w * f x y z w else 0) = S4 n f := by
  let c (x y z w) := if y ≤ x ∧ z ≤ x ∧ w ≤ x then w4 x y z w else 0
  have hc (x y z w) : c x y z w + c y x w z + (c z w x y + c w z y x) = 4 := by
    obtain ⟨m, hm⟩ : ∃ m, (x ≤ m ∧ y ≤ m ∧ z ≤ m ∧ w ≤ m) ∧ (x = m ∨ y = m ∨ z = m ∨ w = m) := ⟨max (max x y) (max z w), by omega⟩
    have e {x y z w} (hm : (x ≤ m ∧ y ≤ m ∧ z ≤ m ∧ w ≤ m) ∧ (x = m ∨ y = m ∨ z = m ∨ w = m)) : c x y z w = if x = m then w4 m y z w else 0 :=
      if_ctx_congr (by omega) (fun h => by rw [h]) fun _ => rfl
    rw [e hm, e (by omega), e (by omega), e (by omega)]
    --> ⊢ ((if x = m then w4 m y z w else 0) + if y = m then w4 m x w z else 0) + ((if z = m then w4 m w x y else 0) + if w = m then w4 m z y x else 0) = 4
    by_cases a : x = m <;> by_cases b : y = m <;> by_cases c : z = m <;> by_cases d : w = m <;> first | omega | norm_num [w4, a, b, c, d]
  let g (x y z w) := c x y z w * f x y z w
  trans S4 n g
  --> ⊢ (S4 n fun x y z w => if y ≤ x ∧ z ≤ x ∧ w ≤ x then w4 x y z w * f x y z w else 0) = S4 n g
  · simp only [g, c, ite_mul, zero_mul]
  --> ⊢ S4 n g = S4 n f
  have a := (S4_12 n g).trans (S4_34 ..)
  --> a : S4 n g = S4 n fun p q r s => g q p s r
  have b := S4_swap n g
  --> b : S4 n g = S4 n fun p q r s => g r s p q
  have d := a.trans (S4_swap ..)
  --> d : S4 n g = S4 n fun p q r s => g s r q p
  have : S4 n g + S4 n g + (S4 n g + S4 n g) = S4 n f + S4 n f + (S4 n f + S4 n f) := by
    nth_rewrite 4 [d]; nth_rewrite 3 [b]; nth_rewrite 2 [a]
    --> ⊢ (S4 n g + S4 n fun p q r s => g q p s r) + ((S4 n fun p q r s => g r s p q) + S4 n fun p q r s => g s r q p) = S4 n f + S4 n f + (S4 n f + S4 n f)
    simp only [S4_add]; refine S4c fun x _ y _ z _ w _ => ?_
    --> x : ℕ;  x✝³ : x < n;  y : ℕ;  x✝² : y < n;  z : ℕ;  x✝¹ : z < n;  w : ℕ;  x✝ : w < n
    --> ⊢ g x y z w + g y x w z + (g z w x y + g w z y x) = f x y z w + f x y z w + (f x y z w + f x y z w)
    simp only [g, h1 z w x y, h2 x y z w, h1 x y z w]; /-> ⊢ c x y z w * f x y z w + c y x w z * f x y z w + (c z w x y * f x y z w + c w z y x * f x y z w) = … -/ linear_combination f x y z w * hc x y z w
  linarith

variable (F : Ui.Facts)
include F
theorem cut {f : ℕ → ℝ} (h : ∀ i, 14 ≤ i → f i = 0) : ∑ i ∈ range NM, f i = ∑ i ∈ range 14, f i :=
  (sum_subset (range_subset_range.2 F.1.1) fun i _ hi => h i (by simpa using hi)).symm
theorem cut2 {f : ℕ → ℕ → ℝ} (h : ∀ i j, 14 ≤ i ∨ 14 ≤ j → f i j = 0) : ∑ i ∈ range NM, ∑ j ∈ range NM, f i j = ∑ i ∈ range 14, ∑ j ∈ range 14, f i j :=
  (cut F fun i hi => sum_eq_zero fun j _ => h i j (.inl hi)).trans (sc fun i _ => cut F fun j hj => h i j (.inr hj))
theorem gM_eq (p q r s) : gM p q r s = S4 NM fun x y z w => CM p x * CM q y * uG (pix x y) (pix z w) * (CM r z * CM s w) :=
  (els.two_combine (fun _ _ => AO_trial _) p q r s).trans (S4c fun x hx y hy z hz w hw => by rw [uG_eq F hx hy hz hw])
theorem uJ_eq (i j a b) : uJ i j a b = gM a b i j := by
  rw [gM_eq F, S4_34]; simp only [uJ, uJ2, uJ1, uQ, mul_sum]; /-> ⊢ ∑ x ∈ range NM, ∑ x_1 ∈ range NM, ∑ x_2 ∈ range NM, ∑ i_1 ∈ range NM, CM a x * (CM b x_1 * (CM j x_2 * (CM i i_1 * uG (pix x x_1) (pix i_1 x_2)))) = S4 NM fun p q r s => CM a p * CM b q * uG (pix p q) (pix s r) * (CM i s * CM j r) -/ exact S4c fun _ _ _ _ _ _ _ _ => by ring
theorem uX_eq (i j a b) : uX i j a b = gM a i j b := by
  rw [gM_eq F, S4_34, S4_23]; simp only [uX, uX2, uX1, uQ, mul_sum]; /-> ⊢ ∑ x ∈ range NM, ∑ x_1 ∈ range NM, ∑ x_2 ∈ range NM, ∑ i_1 ∈ range NM, CM a x * (CM b x_1 * (CM i x_2 * (CM j i_1 * uG (pix x x_2) (pix i_1 x_1)))) = S4 NM fun p q r s => CM a p * CM i r * uG (pix p r) (pix s q) * (CM j s * CM b q) -/ exact S4c fun _ _ _ _ _ _ _ _ => by ring

theorem ladder : S4 NM (fun p q r s => W.Lp NM TT p q r s * gM p q r s) = ∑ x ∈ range NM, ∑ y ∈ range NM, uL2 x y := by
  have ts (x z i j) : uTA z x j i = uTA x z i j := by
    simp only [uTA, uA1, mul_sum]; rw [sum_comm]; /-> ⊢ ∑ y ∈ range NM, ∑ x_1 ∈ range NM, CM x_1 z * (CM y x * TT j i x_1 y) = ∑ a ∈ range NM, ∑ i_1 ∈ range NM, CM a x * (CM i_1 z * TT i j a i_1) -/ exact S2c fun a _ b _ => by rw [TT_dbl.s]; /-> a : ℕ;  x✝¹ : a < NM;  b : ℕ;  x✝ : b < NM  ⊢ CM b z * (CM a x * TT i j a b) = CM a x * (CM b z * TT i j a b) -/ ring
  have tz {i j} (h : 14 ≤ i ∨ 14 ≤ j ∨ Numerics.mk i j = 0) (x z) : uTA x z i j = 0 := by simp [uTA, uA1, TT_z h]
  have L (x y z w) : uLad x y z w = S2 14 fun i j => uTA x z i j * uUA y w i j := by
    obtain ⟨a, b⟩ := F.2.2.2.2.2.1
    --> a : ∀ n < usz 6, apl n 0 < 14 ∧ apl n 1 < 14
    --> b : ∀ i < 14, ∀ j < 14, Numerics.mk i j = 0 ∨ (∑ n ∈ range (usz 6), if apl n 0 = i ∧ apl n 1 = j then 1 else 0) = 1
    trans S2 14 fun i j => (∑ n ∈ range (usz 6), if apl n 0 = i ∧ apl n 1 = j then 1 else 0 : ℕ) • (uTA x z i j * uUA y w i j)
    --> ⊢ uLad x y z w = S2 14 fun i j => (∑ n ∈ range (usz 6), if apl n 0 = i ∧ apl n 1 = j then 1 else 0) • (uTA x z i j * uUA y w i j)
    · simp only [S2, sum_smul]; rw [sum_rot]; refine sc fun q hq => ?_
      --> q : ℕ;  hq : q < usz 6
      --> ⊢ uTA x z (apl q 0) (apl q 1) * uUA y w (apl q 0) (apl q 1) = ∑ a ∈ range 14, ∑ b ∈ range 14, (if apl q 0 = a ∧ apl q 1 = b then 1 else 0) • (uTA x z a b * uUA y w a b)
      simp only [ite_and, ite_smul, zero_smul, one_smul, sum_ite_irrel, sum_const_zero, sum_ite_eq, mem_range, a q hq, if_true]
    --> ⊢ (S2 14 fun i j => (∑ n ∈ range (usz 6), if apl n 0 = i ∧ apl n 1 = j then 1 else 0) • (uTA x z i j * uUA y w i j)) = …
    · refine S2c fun i hi j hj => ?_
      --> i : ℕ;  hi : i < 14;  j : ℕ;  hj : j < 14  ⊢ … = uTA x z i j * uUA y w i j
      rcases b i hi j hj with c | c
      --> c : Numerics.mk i j = 0
      · simp [tz (.inr (.inr c))]
      --> c : (∑ n ∈ range (usz 6), if apl n 0 = i ∧ apl n 1 = j then 1 else 0) = 1
      · rw [c, one_smul]
  have Q := quarter NM (fun x y z w => uLad x y z w * ee (AO x * AO y) (AO z * AO w)) (fun x y z w => by
    --> x y z w : ℕ
    --> ⊢ uLad y x w z * ee (AO y * AO x) (AO w * AO z) = uLad x y z w * ee (AO x * AO y) (AO z * AO w)
    rw [mul_comm (AO y), mul_comm (AO w)]; congr 1
    --> ⊢ uLad y x w z = uLad x y z w
    simp only [L, S2, uUA, mul_sub, sum_sub_distrib]; congr 1
    --> ⊢ ∑ x_1 ∈ range 14, ∑ x_2 ∈ range 14, uTA y w x_1 x_2 * (2 * uTA x z x_1 x_2) = ∑ x_1 ∈ range 14, ∑ x_2 ∈ range 14, uTA x z x_1 x_2 * (2 * uTA y w x_1 x_2)
    · exact S2c fun _ _ _ _ => by ring
    --> ⊢ ∑ x_1 ∈ range 14, ∑ x_2 ∈ range 14, uTA y w x_1 x_2 * uTA x z x_2 x_1 = ∑ x_1 ∈ range 14, ∑ x_2 ∈ range 14, uTA x z x_1 x_2 * uTA y w x_2 x_1
    · rw [sum_comm]; exact S2c fun _ _ _ _ => by ring) fun x y z w => by
    --> x y z w : ℕ
    --> ⊢ uLad z w x y * ee (AO z * AO w) (AO x * AO y) = uLad x y z w * ee (AO x * AO y) (AO z * AO w)
    rw [ee_comm (tr_mul (AO_trial _) (AO_trial _)) (tr_mul (AO_trial _) (AO_trial _))]; congr 1
    --> ⊢ uLad z w x y = uLad x y z w
    simp only [L, S2, uUA, ts x z, ts y w]; /-> ⊢ ∑ x_1 ∈ range 14, ∑ x_2 ∈ range 14, uTA x z x_2 x_1 * (2 * uTA y w x_2 x_1 - uTA y w x_1 x_2) = ∑ i ∈ range 14, ∑ j ∈ range 14, uTA x z i j * (2 * uTA y w i j - uTA y w j i) -/ exact sum_comm
  --> Q : (S4 NM fun x y z w => if y ≤ x ∧ z ≤ x ∧ w ≤ x then w4 x y z w * (uLad x y z w * ee (AO x * AO y) (AO z * AO w)) else 0) = S4 NM fun x y z w => uLad x y z w * ee (AO x * AO y) (AO z * AO w)
  refine Eq.trans ?_ (Q.symm.trans (S4c fun x hx y hy z hz w hw => by rw [uG_eq F hx hy hz hw]))
  --> ⊢ … = S4 NM fun x y z w => uLad x y z w * ee (AO x * AO y) (AO z * AO w)
  have sw (f : ℕ → ℕ → ℕ → ℕ → ℕ → ℕ → ℕ → ℕ → ℝ) : S4 NM (fun p q r s => S4 NM (f p q r s)) = S4 NM fun x y z w => S4 NM fun p q r s => f p q r s x y z w := by
    have e (f : ℕ → ℕ → ℕ → ℕ → ℝ) : S4 NM f = ∑ a ∈ range NM ×ˢ range NM ×ˢ range NM ×ˢ range NM, f a.1 a.2.1 a.2.2.1 a.2.2.2 := by simp only [S4, sum_product]
    simp only [e]; /-> ⊢ ∑ a ∈ range NM ×ˢ range NM ×ˢ range NM ×ˢ range NM, ∑ a_1 ∈ range NM ×ˢ range NM ×ˢ range NM ×ˢ range NM, f a.1 a.2.1 a.2.2.1 a.2.2.2 a_1.1 a_1.2.1 a_1.2.2.1 a_1.2.2.2 = ∑ a ∈ range NM ×ˢ range NM ×ˢ range NM ×ˢ range NM, ∑ a_1 ∈ range NM ×ˢ range NM ×ˢ range NM ×ˢ range NM, f a_1.1 a_1.2.1 a_1.2.2.1 a_1.2.2.2 a.1 a.2.1 a.2.2.1 a.2.2.2 -/ exact sum_comm
  have ms (c : ℝ) (f : ℕ → ℕ → ℕ → ℕ → ℝ) : c * S4 NM f = S4 NM fun x y z w => c * f x y z w := by simp only [S4, mul_sum]
  simp only [gM_eq F, ms]; rw [sw]; refine S4c fun x hx y hy z hz w hw => ?_
  --> x : ℕ;  hx : x < NM;  y : ℕ;  hy : y < NM;  z : ℕ;  hz : z < NM;  w : ℕ;  hw : w < NM
  --> ⊢ (S4 NM fun p q r s => Lp NM TT p q r s * (CM p x * CM q y * uG (pix x y) (pix z w) * (CM r z * CM s w))) = …
  rw [uG_eq F hx hy hz hw, L, S2, ← cut2 F fun i j h => by rw [tz (by omega), zero_mul]]
  --> ⊢ … = (∑ i ∈ range NM, ∑ j ∈ range NM, uTA x z i j * uUA y w i j) * uG (pix x y) (pix z w)
  simp only [S4, W.Lp, S2, sum_mul]
  --> ⊢ ∑ x_1 ∈ range NM, ∑ x_2 ∈ range NM, ∑ x_3 ∈ range NM, ∑ x_4 ∈ range NM, ∑ x_5 ∈ range NM, ∑ i ∈ range NM, TT x_5 i x_1 x_3 * UU TT x_5 i x_2 x_4 * (CM x_1 x * CM x_2 y * uG (pix x y) (pix z w) * (CM x_3 z * CM x_4 w)) = ∑ x_1 ∈ range NM, ∑ i ∈ range NM, uTA x z x_1 i * uUA y w x_1 i * uG (pix x y) (pix z w)
  refine (sc fun p _ => sc fun q _ => S4_swap NM _).trans ?_; simp only [S4]
  --> ⊢ ∑ x_1 ∈ range NM, ∑ i ∈ range NM, ∑ x_2 ∈ range NM, ∑ x_3 ∈ range NM, ∑ x_4 ∈ range NM, ∑ x_5 ∈ range NM, TT x_2 x_3 x_1 x_4 * UU TT x_2 x_3 i x_5 * (CM x_1 x * CM i y * uG (pix x y) (pix z w) * (CM x_4 z * CM x_5 w)) = …
  rw [sum_rot]; refine sc fun i _ => ?_
  --> i : ℕ;  x✝ : i < NM
  --> ⊢ ∑ a ∈ range NM, ∑ b ∈ range NM, ∑ x_1 ∈ range NM, ∑ x_2 ∈ range NM, ∑ x_3 ∈ range NM, TT i x_1 a x_2 * UU TT i x_1 b x_3 * (CM a x * CM b y * uG (pix x y) (pix z w) * (CM x_2 z * CM x_3 w)) = ∑ i_1 ∈ range NM, uTA x z i i_1 * uUA y w i i_1 * uG (pix x y) (pix z w)
  rw [sum_rot]; refine sc fun j _ => ?_
  --> j : ℕ;  x✝ : j < NM
  --> ⊢ ∑ a ∈ range NM, ∑ b ∈ range NM, ∑ x_1 ∈ range NM, ∑ x_2 ∈ range NM, TT i j a x_1 * UU TT i j b x_2 * (… * (CM x_1 z * CM x_2 w)) = uTA x z i j * uUA y w i j * uG (pix x y) (pix z w)
  rw [show uUA y w i j = ∑ q ∈ range NM, ∑ s ∈ range NM, CM q y * CM s w * UU TT i j q s by
    simp only [uUA, uTA, uA1, mul_sum, ← sum_sub_distrib, UU, TT_dbl.s j i]; /-> ⊢ ∑ x ∈ range NM, ∑ x_1 ∈ range NM, (2 * (CM x y * (CM x_1 w * TT i j x x_1)) - CM x y * (CM x_1 w * TT i j x_1 x)) = ∑ q ∈ range NM, ∑ s ∈ range NM, CM q y * CM s w * (2 * TT i j q s - TT i j s q) -/ exact S2c fun _ _ _ _ => by ring]
  --> ⊢ … = (uTA x z i j * ∑ q ∈ range NM, ∑ s ∈ range NM, CM q y * CM s w * UU TT i j q s) * uG (pix x y) (pix z w)
  simp only [uTA, uA1, mul_sum _ _ (CM _ _)]; simp only [sum_mul_sum]; simp only [sum_mul]
  --> ⊢ … = ∑ x_1 ∈ range NM, ∑ x_2 ∈ range NM, ∑ x_3 ∈ range NM, ∑ i_1 ∈ range NM, CM x_1 x * (CM x_3 z * TT i j x_1 x_3) * (CM x_2 y * CM i_1 w * UU TT i j x_2 i_1) * uG (pix x y) (pix z w)
  exact S4c fun _ _ _ _ _ _ _ _ => by ring

theorem ring_eq : S4 NM (fun p q r s => 2 * Xd NM TT p q r s * gM p q r s) + S4 NM (fun p q r s => -2 * Xe NM TT p q r s * gM p q r s) = ∑ i ∈ range 14, ∑ j ∈ range 14, uRi i j := by
  let R (i j) := S2 NM fun a b => 2 * Xd NM TT a i j b * gM a i j b + -2 * Xe NM TT a b j i * gM a b j i
  have r (i j) : uRing i j = R i j := S2c fun a _ b _ => by
    --> i j a : ℕ;  x✝¹ : a < NM;  b : ℕ;  x✝ : b < NM
    --> ⊢ (2 * ∑ k ∈ range 14, if Numerics.mk i k * Numerics.mk j k = 0 then 0 else ∑ c ∈ range NM, TU i k a c * TU j k b c) * uX i j a b - (2 * ∑ k ∈ range 14, if Numerics.mk i k * Numerics.mk j k = 0 then 0 else ∑ c ∈ range NM, (TT i k a c * TU j k b c + TT k i a c * TU k j b c)) * uJ j i a b = 2 * Xd NM TT a i j b * gM a i j b + -2 * Xe NM TT a b j i * gM a b j i
    have k (f : ℕ → ℝ) (h : ∀ k, (14 ≤ i ∨ 14 ≤ k ∨ Numerics.mk i k = 0) ∨ (14 ≤ j ∨ 14 ≤ k ∨ Numerics.mk j k = 0) → f k = 0) :
        ∑ k ∈ range 14, (if Numerics.mk i k * Numerics.mk j k = 0 then 0 else f k) = ∑ k ∈ range NM, f k := by
      rw [cut F fun k hk => h k (by omega)]; /-> ⊢ (∑ k ∈ range 14, if Numerics.mk i k * Numerics.mk j k = 0 then 0 else f k) = ∑ i ∈ range 14, f i -/ exact sc fun k _ => ite_eq_right_iff.2 fun e => (h k (by rw [Nat.mul_eq_zero] at e; omega)).symm
    have us (i j a b) : TU i j a b = TU j i b a := by simp only [TU, TT_dbl.s i j]
    rw [k _ (by rintro k (h | h) <;> simp [TU_z h]), k _ (by rintro k (h | h) <;> simp [TT_dbl.s k i, us k j, TU_z h, TT_z h]), uX_eq F, uJ_eq F,
      sc (n := NM) (f := fun k => ∑ c ∈ range NM, (_ + _)) fun k _ => sc fun c _ => by rw [TT_dbl.s k i, us k j]]
    --> ⊢ (2 * ∑ k ∈ range NM, …) * gM a i j b - (2 * ∑ i_1 ∈ range NM, ∑ i_2 ∈ range NM, (TT i i_1 a i_2 * TU j i_1 b i_2 + TT i i_1 i_2 a * TU j i_1 i_2 b)) * gM a b j i = …
    simp only [Xd, Xe, S2, TU_eq]; /-> ⊢ … = (2 * ∑ k ∈ range NM, ∑ c ∈ range NM, TU i k a c * TU j k b c) * gM a i j b + (-2 * ∑ i_1 ∈ range NM, ∑ i_2 ∈ range NM, (TT i i_1 a i_2 * TU j i_1 b i_2 + TT i i_1 i_2 a * TU j i_1 i_2 b)) * gM a b j i -/ ring
  have s (i j) : R j i = R i j := sum_comm.trans (S2c fun a _ b _ => by
    --> i j a : ℕ;  x✝¹ : a < NM;  b : ℕ;  x✝ : b < NM
    --> ⊢ 2 * Xd NM TT b j i a * gM b j i a + -2 * Xe NM TT b a i j * gM b a i j = 2 * Xd NM TT a i j b * gM a i j b + -2 * Xe NM TT a b j i * gM a b j i
    rw [gM3 b j, gM1 i a, gM2 a i b, gM1 b a, gM2 a b i]; /-> ⊢ 2 * Xd NM TT b j i a * gM a i j b + -2 * Xe NM TT b a i j * gM a b j i = … -/ congr 3 <;> exact S2c fun _ _ _ _ => by simp only [UU]; ring)
  trans ∑ i ∈ range 14, ∑ j ∈ range 14, R i j
  --> ⊢ … = ∑ i ∈ range 14, ∑ j ∈ range 14, R i j
  · rw [← cut2 F (by rintro i j (h | h) <;> simp [R, S2, Xd, Xe, TU_eq, TU_z (.inl h), TT_z (.inl h)])]
    --> ⊢ … = ∑ i ∈ range NM, ∑ j ∈ range NM, R i j
    refine Eq.trans ?_ (S4_add NM _ _); congr 1
    --> ⊢ … = S4 NM fun i j i_1 j_1 => 2 * Xd NM TT i_1 i j j_1 * gM i_1 i j j_1
    · exact (S4_12 ..).trans (S4_23 ..)
    --> ⊢ (S4 NM …) = S4 NM fun i j i_1 j_1 => -2 * Xe NM TT i_1 j_1 j i * gM i_1 j_1 j i
    · exact (S4_swap ..).trans (S4_12 ..)
  --> ⊢ ∑ i ∈ range 14, ∑ j ∈ range 14, R i j = ∑ i ∈ range 14, ∑ j ∈ range 14, uRi i j
  · have := S2c (n := 14) (f := fun i j => uRi i j + uRi j i) (g := fun i j => R i j + R i j) fun i _ j _ => by
      --> i : ℕ;  x✝¹ : i < 14;  j : ℕ;  x✝ : j < 14  ⊢ uRi i j + uRi j i = R i j + R i j
      simp only [uRi, r, s i j]; /-> ⊢ ((if j < i then 2 * R i j else if j = i then R i j else 0) + if i < j then 2 * R i j else if i = j then R i j else 0) = R i j + R i j -/ split_ifs <;> first | omega | ring
    --> this : (S2 14 fun i j => uRi i j + uRi j i) = S2 14 fun i j => R i j + R i j
    simp only [S2, sum_add_distrib] at this; rw [sum_comm (f := fun i j => uRi j i)] at this; /-> this : ∑ x ∈ range 14, ∑ x_1 ∈ range 14, uRi x x_1 + ∑ y ∈ range 14, ∑ x ∈ range 14, uRi y x = ∑ x ∈ range 14, ∑ x_1 ∈ range 14, R x x_1 + ∑ x ∈ range 14, ∑ x_1 ∈ range 14, R x x_1 -/ linarith

theorem nS_eq : nS NM TT = unrm := congrArg (1 + ·) (cut2 F fun i j h => by simp [TT_z (i := i) (j := j) (by omega)])
theorem dd_eq (p q) : dP NM TT p q - dH NM TT q p = dd p q := by
  unfold dd; congr 1
  --> ⊢ dP NM TT p q = ∑ i ∈ range 14, ∑ j ∈ range 14, ∑ b ∈ range NM, TT i j p b * TU i j q b
  · exact cut2 F fun i j h => by simp [TT_z (i := i) (j := j) (by omega)]
  --> ⊢ dH NM TT q p = if p < 14 ∧ q < 14 then ∑ j ∈ range 14, ∑ a ∈ range NM, ∑ b ∈ range NM, TT q j a b * TU p j a b else 0
  · split_ifs with c
    --> c : p < 14 ∧ q < 14
    --> ⊢ dH NM TT q p = ∑ j ∈ range 14, ∑ a ∈ range NM, ∑ b ∈ range NM, TT q j a b * TU p j a b
    · exact cut F fun j h => by simp [S2, TT_z (.inr (.inl h))]
    --> c : ¬(p < 14 ∧ q < 14)  ⊢ dH NM TT q p = 0
    · rcases (show 14 ≤ p ∨ 14 ≤ q by omega) with h | h <;> simp [dH, S2, TU_eq, TU_z (.inl h), TT_z (.inl h)]

theorem two_eq : S4 NM (fun p q r s => GS NM TT p q r s * gM p q r s) = uE2 0 := by
  have o (f : ℕ → ℕ → ℝ) : ∑ p ∈ range NM, ∑ q ∈ range NM, oδ 14 p q * f p q = ∑ i ∈ range 14, f i i := by
    rw [cut2 F fun i j h => by rw [oδ, if_neg (by omega), zero_mul]]
    --> ⊢ ∑ i ∈ range 14, ∑ j ∈ range 14, oδ 14 i j * f i j = ∑ i ∈ range 14, f i i
    exact sc fun i hi => by rw [sc fun j hj => by rw [oδ, if_pos ⟨hi, hj⟩], Amp.sdl hi]
  have o1 (f : ℕ → ℕ → ℕ → ℕ → ℝ) : S4 NM (fun p q r s => oδ 14 p q * f p q r s) = ∑ i ∈ range 14, ∑ r ∈ range NM, ∑ s ∈ range NM, f i i r s := by
    simp only [S4, ← mul_sum, o]
  have o2 (f : ℕ → ℕ → ℕ → ℕ → ℝ) : S4 NM (fun p q r s => oδ 14 p s * f p q r s) = ∑ i ∈ range 14, ∑ q ∈ range NM, ∑ r ∈ range NM, f i q r i := by
    rw [S4_34, S4_23, o1]
  have a1 := o1 fun p q r s => oδ 14 r s * (unrm * (2 * gM p q r s))
  --> a1 : (S4 NM fun p q r s => oδ 14 p q * (oδ 14 r s * (unrm * (2 * gM p q r s)))) = ∑ i ∈ range 14, ∑ r ∈ range NM, ∑ s ∈ range NM, oδ 14 r s * (unrm * (2 * gM i i r s))
  have a2 := o2 fun p q r s => oδ 14 q r * (unrm * -gM p q r s)
  --> a2 : (S4 NM fun p q r s => oδ 14 p s * (oδ 14 q r * (unrm * -gM p q r s))) = ∑ i ∈ range 14, ∑ q ∈ range NM, ∑ r ∈ range NM, oδ 14 q r * (unrm * -gM i q r i)
  simp only [o] at a1 a2
  --> a1 : … = ∑ x ∈ range 14, ∑ i ∈ range 14, unrm * (2 * gM x x i i)
  --> a2 : … = ∑ x ∈ range 14, ∑ i ∈ range 14, unrm * -gM x i i x
  have a3 := o1 fun p q r s => 4 * dd r s * gM r s p q
  --> a3 : (S4 NM fun p q r s => oδ 14 p q * (4 * dd r s * gM r s p q)) = ∑ i ∈ range 14, ∑ r ∈ range NM, ∑ s ∈ range NM, 4 * dd r s * gM r s i i
  have a4 := o2 fun p q r s => -(2 * dd r q * gM q p s r)
  --> a4 : (S4 NM fun p q r s => oδ 14 p s * -(2 * dd r q * gM q p s r)) = ∑ i ∈ range 14, ∑ q ∈ range NM, ∑ r ∈ range NM, -(2 * dd r q * gM q i i r)
  have a5 : S4 NM (fun i j a b => TU i j a b * gM a i j b) = _ := cut2 F fun i j h => by simp [TU_z (i := i) (j := j) (by omega)]
  --> a5 : (S4 NM fun i j a b => TU i j a b * gM a i j b) = ∑ i ∈ range 14, ∑ j ∈ range 14, ∑ a ∈ range NM, ∑ b ∈ range NM, (fun i j a b => TU i j a b * gM a i j b) i j a b
  have a6 := a5
  --> a6 : (S4 NM fun i j a b => TU i j a b * gM a i j b) = ∑ i ∈ range 14, ∑ j ∈ range 14, ∑ a ∈ range NM, ∑ b ∈ range NM, (fun i j a b => TU i j a b * gM a i j b) i j a b
  rw [S4_23] at a5; rw [S4_23, S4_12, S4_34] at a6
  --> a5 : (S4 NM fun p q r s => TU p r q s * gM q p r s) = …
  --> a6 : (S4 NM fun p q r s => TU q s p r * gM p q s r) = …
  have a7 : S4 NM (fun p q r s => Lh NM TT p q r s * gM p q r s) = ∑ p ∈ range 14, ∑ q ∈ range 14, ∑ r ∈ range 14, ∑ s ∈ range 14,
      (if Numerics.mk p r * Numerics.mk q s = 0 then 0 else ∑ a ∈ range NM, ∑ b ∈ range NM, TT p r a b * TU q s a b) * gM p q r s := by
    have z {p q r s} (h : (14 ≤ p ∨ 14 ≤ r ∨ Numerics.mk p r = 0) ∨ (14 ≤ q ∨ 14 ≤ s ∨ Numerics.mk q s = 0)) : Lh NM TT p q r s = 0 := by
      rcases h with h | h <;> simp [Lh, S2, TU_eq, TU_z h, TT_z h]
    refine (cut2 F fun p q h => sum_eq_zero fun r _ => sum_eq_zero fun s _ => mul_eq_zero_of_left (z (by omega)) _).trans (S2c fun p _ q _ =>
      (cut2 F fun r s h => mul_eq_zero_of_left (z (by omega)) _).trans (S2c fun r _ s _ => ?_))
    --> p : ℕ;  x✝³ : p < 14;  q : ℕ;  x✝² : q < 14;  r : ℕ;  x✝¹ : r < 14;  s : ℕ;  x✝ : s < 14
    --> ⊢ Lh NM TT p q r s * gM p q r s = …
    congr 1; split_ifs with c
    --> c : Numerics.mk p r * Numerics.mk q s = 0  ⊢ Lh NM TT p q r s = 0
    · exact z (by rw [Nat.mul_eq_zero] at c; /-> c : Numerics.mk p r = 0 ∨ Numerics.mk q s = 0  ⊢ (14 ≤ p ∨ 14 ≤ r ∨ Numerics.mk p r = 0) ∨ 14 ≤ q ∨ 14 ≤ s ∨ Numerics.mk q s = 0 -/ omega)
    --> c : ¬Numerics.mk p r * Numerics.mk q s = 0
    --> ⊢ Lh NM TT p q r s = ∑ a ∈ range NM, ∑ b ∈ range NM, TT p r a b * TU q s a b
    · rfl
  rw [uE2, ← ladder F, ← ring_eq F]
  simp only [uJ_eq F, uX_eq F]; rw [← a7]
  have e := congr($a1 + $a2 + ($a3 + $a4) + ($a5 + $a6))
  rw [← two_mul] at e; simp only [← sum_add_distrib, ← sub_eq_add_neg, ← mul_add unrm, ← mul_sum _ _ unrm] at e
  rw [← e]; simp only [S4_add]; refine S4c fun p _ q _ r _ s _ => ?_
  --> p : ℕ;  x✝³ : p < NM;  q : ℕ;  x✝² : q < NM;  r : ℕ;  x✝¹ : r < NM;  s : ℕ;  x✝ : s < NM
  --> ⊢ GS NM TT p q r s * gM p q r s = oδ 14 p q * (oδ 14 r s * (unrm * (2 * gM p q r s))) + oδ 14 p s * (oδ 14 q r * (unrm * -gM p q r s)) + (oδ 14 p q * (4 * dd r s * gM r s p q) + oδ 14 p s * -(2 * dd r q * gM q p s r)) + (TU p r q s * gM q p r s + TU q s p r * gM p q s r) + Lp NM TT p q r s * gM p q r s + Lh NM TT p q r s * gM p q r s + (2 * Xd NM TT p q r s * gM p q r s + -2 * Xe NM TT p q r s * gM p q r s)
  simp only [GS, nS_eq F, dd_eq F, TU_eq, gM3 r s p q, gM1 q p, gM2 _ _ s r]; ring

theorem upper (O : Od.Facts) : quantity ≤ Eup := by
  have ho : Orbitals NM MO := orbitals_of_gramSchmidt (fun _ _ => AO_trial _) aS C0 gW (fun _ _ _ _ => aS_eq _ _) (fun j _ i _ => by rw [gW]; /-> j : ℕ;  x✝¹ : j < NM;  i : ℕ;  x✝ : i ≤ j  ⊢ mS i j - ∑ k ∈ range i, gW k j * gW k i / gW k k = ∑ p ∈ range NM, C0 j p * ∑ q ∈ range NM, aS p q * C0 i q - ∑ k ∈ range i, gW k j * gW k i / gW k k -/ rfl)
    (fun i p => by rw [CM]) F.2.2.2.2.1
  have hs := CI.SpinOrbitals.interleave (φ := fun _ => MO) fun _ _ => ho
  --> hs : CI.SpinOrbitals (2 * NM) (fun x => x % 2) fun p => MO (p / 2)
  obtain ⟨v, hv, n, e⟩ := ci_energy TT_dbl F.1.1 0 (fun p q => form₁ uv (MO p) (MO q)) gM gM3
  --> v : CI.Vec;  hv : v ∈ CI.sector (2 * NM) (fun x => x % 2) 14 14
  --> n : ((CI.dot (2 * NM)) v) v = nS NM TT
  --> e : CI.element (2 * NM) (fun x => x % 2) 0 (fun p q => form₁ uv (MO (p / 2)) (MO (q / 2))) (fun p q r s => gM (p / 2) (q / 2) (r / 2) (s / 2)) v v = (0 * nS NM TT + S2 NM fun p q => 2 * form₁ uv (MO p) (MO q) * (nS NM TT * oδ 14 p q + (dP NM TT p q - dH NM TT q p))) + S4 NM fun p q r s => GS NM TT p q r s * gM p q r s
  replace n := (CI.overlap_wave (N := 28) hs rfl hv hv).trans (n.trans (nS_eq F))
  --> n : ∫ (x : Config 28), CI.wave 28 14 (2 * NM) (fun x => x % 2) (fun p => MO (p / 2)) v x * CI.wave 28 14 (2 * NM) (fun x => x % 2) (fun p => MO (p / 2)) v x = unrm
  replace e := (CI.element_wave els hs rfl hv hv).trans e
  --> e : form Sys' (CI.wave 28 14 (2 * NM) (fun x => x % 2) (fun p => MO (p / 2)) v) (CI.wave 28 14 (2 * NM) (fun x => x % 2) (fun p => MO (p / 2)) v) = …
  rw [two_eq F, form_self, zero_mul, zero_add, show S2 NM _ = uE1 from S2c fun p _ q _ => by
    --> e : Sys'.energy … = (S2 NM …) + uE2 0;  p : ℕ;  x✝¹ : p < NM;  q : ℕ;  x✝ : q < NM
    --> ⊢ 2 * form₁ uv (MO p) (MO q) * (nS NM TT * oδ 14 p q + (dP NM TT p q - dH NM TT q p)) = (2 * ∑ x ∈ range NM, ∑ y ∈ range NM, CM p x * aH x y * CM q y) * ((unrm * if p < 14 ∧ q < 14 then if p = q then 1 else 0 else 0) + dd p q)
    rw [nS_eq F, dd_eq F, MO, els.one_combine fun _ _ => AO_trial _, sc fun x hx => sc fun y hy => by rw [aH_eq F hx hy]]; rfl] at e
  --> e : Sys'.energy (CI.wave 28 14 (2 * NM) (fun x => x % 2) (fun p => MO (p / 2)) v) = uE1 + uE2 0
  have ht := CI.trial_wave (N := 28) (up := 14) (v := v) hs
  --> ht : Trial (CI.wave 28 14 (2 * NM) (fun x => x % 2) (fun p => MO (p / 2)) v)
  have hp := CI.pauli_wave (N := 28) (up := 14) (v := v) (M := 2 * NM) (spin := (· % 2)) (b := fun p => MO (p / 2))
  --> hp : Pauli 14 (CI.wave 28 14 (2 * NM) (fun x => x % 2) (fun p => MO (p / 2)) v)
  generalize CI.wave 28 14 (2 * NM) _ _ v = φ at *
  --> φ : Config 28 → ℝ;  n : ∫ (x : Config 28), φ x * φ x = unrm;  e : Sys'.energy φ = uE1 + uE2 0
  --> ht : Trial φ;  hp : Pauli 14 φ
  have w0 := sys_regular.weight
  --> w0 : Weight Sys.potential
  have w1 : Weight Sys'.potential := by
    have k (g : Fin 28 → Fin 28 → Config 28 → ℝ) (_ : ∀ i j, Weight (g i j)) : Weight fun x : Config 28 => 0 + ∑ i, uv (x i) + ∑ i, ∑ j ∈ Iio i, g i j x := by
      have := uv_rapid.weight; /-> this : Weight uv -/ fun_prop
    exact k _ (uk_weight 28)
  obtain ⟨c, hc⟩ : ∃ c, c = Enuc + 378 * par 0 + 784 * par 1 := ⟨_, rfl⟩
  have T (ψ : Config 28 → ℝ) (hψ : Test ψ) : 0.999997 * form Sys ψ ψ ≤ form Sys' ψ ψ + 0.999997 * c * ∫ x, ψ x ^ 2 := by
    rw [form_self, form_self, energy_eq w0 hψ.trial, energy_eq w1 hψ.trial]
    --> ⊢ 0.999997 * (∑ i, (∫ (x : Config 28), gradSqOf i ψ x) / (2 * Sys.mass i) + ∫ (x : Fin 28 → Space), Sys.potential x * ψ x ^ 2) ≤ (∑ i, (∫ (x : Config 28), gradSqOf i ψ x) / (2 * Sys'.mass i) + ∫ (x : Fin 28 → Space), Sys'.potential x * ψ x ^ 2) + …
    have I : ∫ x, 0.999997 * (Sys.potential x * ψ x ^ 2) ≤ ∫ x, (Sys'.potential x * ψ x ^ 2 + 0.999997 * c * ψ x ^ 2 +
        0.999997 * 0.00000001 * ∑ i, ∑ j ∈ Iio i, 1 / ‖x i - x j‖ ^ 2 * ψ x ^ 2) := integral_mono_ae (by fun_prop) (by fun_prop) (by
      --> ⊢ (fun x => 0.999997 * (Sys.potential x * ψ x ^ 2)) ≤ᵐ[volume] fun x => Sys'.potential x * ψ x ^ 2 + 0.999997 * c * ψ x ^ 2 + 0.999997 * 1e-8 * ∑ i, ∑ j < i, 1 / ‖x i - x j‖ ^ 2 * ψ x ^ 2
      filter_upwards [ae_all_iff.2 fun i : Fin 28 => ae_all_iff.2 fun A => ae_particle (volume.ae_ne (pos A)) i] with x hx
      --> x : Fin 28 → Space;  hx : ∀ (i : Fin 28) (i_1 : ℕ), x i ≠ pos i_1
      --> ⊢ 0.999997 * (Sys.potential x * ψ x ^ 2) ≤ Sys'.potential x * ψ x ^ 2 + 0.999997 * c * ψ x ^ 2 + 0.999997 * 1e-8 * ∑ i, ∑ j < i, 1 / ‖x i - x j‖ ^ 2 * ψ x ^ 2
      simp only [← sum_mul, ← mul_assoc, ← add_mul]; refine mul_le_mul_of_nonneg_right ?_ (sq_nonneg _)
      --> ⊢ 0.999997 * Sys.potential x ≤ Sys'.potential x + 0.999997 * c + 0.999997 * 1e-8 * ∑ i, ∑ i_1 < i, 1 / ‖x i - x i_1‖ ^ 2
      have a (i) : 0.999997 * -∑ A ∈ range 5, nucZ A * yuk ‖x i - pos A‖ ≤ uv (x i) + 0.999997 * 28 * par 1 := by
        have := sle (n := 5) fun A _ => mul_le_mul_of_nonneg_left (yuk_lower O (norm_pos_iff.2 (sub_ne_zero.2 (hx i A)))) (nucZ_pos A).le
        --> this : ∑ i_1 ∈ range 5, nucZ i_1 * ∑ k ∈ range nU, lw k * rexp (-ex (ue k) * ‖x i - pos i_1‖ ^ 2) ≤ ∑ i_1 ∈ range 5, nucZ i_1 * (yuk ‖x i - pos i_1‖ + par 1)
        simp only [mul_add, sum_add_distrib, ← sum_mul, nucZ_sum] at this
        --> this : … ≤ ∑ x_1 ∈ range 5, nucZ x_1 * yuk ‖x i - pos x_1‖ + 28 * par 1
        simp only [uv, mul_assoc, ← mul_sum]; /-> ⊢ … ≤ -0.999997 * ∑ i_1 ∈ range 5, nucZ i_1 * ∑ i_2 ∈ range nU, lw i_2 * rexp (-ex (ue i_2) * ‖x i - pos i_1‖ ^ 2) + 0.999997 * (28 * par 1) -/ linarith
      have b (i j) : 0.999997 * yuk ‖x i - x j‖ ≤ uk (x i - x j) + 0.999997 * 0.00000001 * (1 / ‖x i - x j‖ ^ 2) + 0.999997 * par 0 := by
        simp only [uk, mul_assoc, ← mul_sum]; /-> ⊢ 0.999997 * yuk ‖x i - x j‖ ≤ 0.999997 * ∑ i_1 ∈ range nU, uw i_1 * rexp (-ex (ue i_1) * ‖x i - x j‖ ^ 2) + 0.999997 * (1e-8 * (1 / ‖x i - x j‖ ^ 2)) + 0.999997 * par 0 -/ linear_combination 0.999997 * yuk_upper O (norm_nonneg (x i - x j))
      have a := sum_le_sum (s := univ) fun i _ => a i
      --> a : ∑ i, 0.999997 * -∑ A ∈ range 5, nucZ A * yuk ‖x i - pos A‖ ≤ ∑ i, (uv (x i) + 0.999997 * 28 * par 1)
      have b := sum_le_sum (s := univ) fun i _ => sum_le_sum (s := Iio i) fun j _ => b i j
      --> b : ∑ i, ∑ i_1 < i, 0.999997 * yuk ‖x i - x i_1‖ ≤ ∑ i, ∑ i_1 < i, (uk (x i - x i_1) + 0.999997 * 1e-8 * (1 / ‖x i - x i_1‖ ^ 2) + 0.999997 * par 0)
      simp only [sum_add_distrib, sum_const, Fin.card_Iio, ← sum_smul, show ∑ i : Fin 28, i.1 = 378 by decide] at a b
      --> a : … ≤ ∑ x_1, uv (x x_1) + #univ • (0.999997 * 28 * par 1)
      --> b : … ≤ ∑ x_1, ∑ x_2 < x_1, uk (x x_1 - x x_2) + ∑ x_1, ∑ x_2 < x_1, 0.999997 * 1e-8 * (1 / ‖x x_1 - x x_2‖ ^ 2) + 378 • (0.999997 * par 0)
      simp only [← mul_sum, card_univ, Fintype.card_fin, nsmul_eq_mul, Nat.cast_ofNat] at a b
      --> a : 0.999997 * ∑ i, -∑ A ∈ range 5, nucZ A * yuk ‖x i - pos A‖ ≤ ∑ x_1, uv (x x_1) + 28 * (0.999997 * 28 * par 1)
      --> b : 0.999997 * ∑ i, ∑ i_1 < i, yuk ‖x i - x i_1‖ ≤ … + 0.999997 * 1e-8 * ∑ i, ∑ i_1 < i, 1 / ‖x i - x i_1‖ ^ 2 + 378 * (0.999997 * par 0)
      simp only [pot_eq, Sys']; /-> ⊢ 0.999997 * (Enuc + ∑ i, -∑ A ∈ range 5, nucZ A * yuk ‖x i - pos A‖ + ∑ i, ∑ j < i, yuk ‖x i - x j‖) ≤ 0 + ∑ i, uv (x i) + ∑ i, ∑ j < i, uk (x i - x j) + 0.999997 * c + … -/ linarith)
    rw [integral_add (by fun_prop) (by fun_prop), integral_add (by fun_prop) (by fun_prop), integral_const_mul, integral_const_mul, integral_const_mul,
      integral_finsetSum _ fun _ _ => by fun_prop] at I
    --> I : 0.999997 * ∫ (a : Fin 28 → Space), Sys.potential a * ψ a ^ 2 ≤ ((∫ (a : Fin 28 → Space), Sys'.potential a * ψ a ^ 2) + 0.999997 * c * ∫ (a : Fin 28 → Space), ψ a ^ 2) + 0.999997 * 1e-8 * ∑ i, ∫ (a : Fin 28 → Space), ∑ j < i, 1 / ‖a i - a j‖ ^ 2 * ψ a ^ 2
    have g0 (i : Fin 28) : 0 ≤ ∫ x, gradSqOf i ψ x := integral_nonneg fun x => by unfold gradSqOf; /-> i : Fin 28;  x : Config 28  ⊢ 0 x ≤ ∑ k, pd (unitOf i k) ψ x ^ 2 -/ positivity
    have H := sum_le_sum (s := univ) fun (i : Fin 28) _ => show ∫ x : Config 28, ∑ j ∈ Iio i, 1 / ‖x i - x j‖ ^ 2 * ψ x ^ 2 ≤ 112 * ∫ x, gradSqOf i ψ x by
      rw [integral_finsetSum _ fun _ _ => by fun_prop]
      --> ⊢ ∑ i_1 < i, ∫ (a : Config 28), 1 / ‖a i - a i_1‖ ^ 2 * ψ a ^ 2 ≤ 112 * ∫ (x : Config 28), gradSqOf i ψ x
      refine (sum_le_sum fun j hj => hardy_pair hψ (mem_Iio.1 hj).ne').trans ((sum_le_univ_sum_of_nonneg fun _ => by linarith [g0 i]).trans ?_)
      --> ⊢ ∑ x, 4 * ∫ (x : Config 28), gradSqOf i ψ x ≤ 112 * ∫ (x : Config 28), gradSqOf i ψ x
      simp; /-> ⊢ 28 * (4 * ∫ (x : Config 28), gradSqOf i ψ x) ≤ 112 * ∫ (x : Config 28), gradSqOf i ψ x -/ linarith
    --> H : ∑ i, ∫ (x : Config 28), ∑ j < i, 1 / ‖x i - x j‖ ^ 2 * ψ x ^ 2 ≤ ∑ i, 112 * ∫ (x : Config 28), gradSqOf i ψ x
    rw [← mul_sum] at H
    --> H : ∑ i, ∫ (x : Config 28), ∑ j < i, 1 / ‖x i - x j‖ ^ 2 * ψ x ^ 2 ≤ 112 * ∑ i, ∫ (x : Config 28), gradSqOf i ψ x
    simp only [show ∀ i, Sys.mass i = 1 from fun _ => rfl, show ∀ i, Sys'.mass i = 1 from fun _ => rfl, ← sum_div]
    --> ⊢ 0.999997 * ((∑ i, ∫ (x : Config 28), gradSqOf i ψ x) / (2 * 1) + …) ≤ ((∑ i, ∫ (x : Config 28), gradSqOf i ψ x) / (2 * 1) + …) + …
    linarith [sum_nonneg (s := univ) fun i _ => g0 i]
  obtain ⟨U, hU⟩ := ht.exists_approximates
  --> U : ℕ → Config 28 → ℝ;  hU : Approximates U φ
  have L := le_of_tendsto_of_tendsto' ((hU.tendsto_form hU w0).const_mul _) ((hU.tendsto_form hU w1).add (hU.value.sq.integral.const_mul _)) fun n => T _ (hU.test n)
  --> L : 0.999997 * form Sys φ φ ≤ form Sys' φ φ + 0.999997 * c * ∫ (x : Config 28), φ x ^ 2
  have u := F.2.2.2.2.2.2.1
  --> u : 0 < unrm
  simp only [← sq] at n
  --> n : ∫ (x : Config 28), φ x ^ 2 = unrm
  rw [form_self, form_self, e, n] at L
  --> L : 0.999997 * Sys.energy φ ≤ uE1 + uE2 0 + 0.999997 * c * unrm
  refine sys_regular.groundEnergy_le ((smoothable_pauli 14).admits ht hp) (n ▸ u) ?_
  --> ⊢ Sys.energy φ ≤ Eup * ∫ (x : Config 28), φ x ^ 2
  rw [n, Eup, uE2s_eq, ← hc, add_mul, div_mul_eq_mul_div, mul_div_mul_right _ _ u.ne']; norm_num at L ⊢; /-> L : 999997 / 1000000 * Sys.energy φ ≤ uE1 + uE2 0 + 999997 / 1000000 * c * unrm  ⊢ Sys.energy φ ≤ c * unrm + (uE1 + uE2 0) / (999997 / 1000000) -/ linarith
end W
end
end

-- Module At
def At.Facts : Prop :=
  (∀ «A» : ℕ, «A» < (5 : ℕ) → (∀ «w» : ℕ, «w» < (Numerics.«nw» «A») → (((Numerics.«ol» «A» «w») < (Numerics.«nL» «A»)) ∧ (((0 : ℝ) < (Numerics.«eps» «A» «w»)) ∧ (∀ «p» : ℕ, «p» < (Numerics.«npr» «A» (Numerics.«ol» «A» «w»)) → (((Numerics.«pe» «A» (Numerics.«ol» «A» «w») «p») … (the rest restates the numerics in Lean)
section
noncomputable section
namespace W
open QM Finset Real MeasureTheory Numerics
attribute [local irreducible] Good

def orb (A w : ℕ) (r : ℝ) : ℝ := ∑ p ∈ range (npr A (ol A w)), oc A w p * prim A (ol A w) p r
theorem orb_good (A w) : Good (orb A w) := .sum _ fun _ => (prim_good ..).smul _
theorem Good.zero : Good fun _ => 0 := by simpa using (tm_good 0 one_pos).smul 0
theorem Good.ite {f} (h : Good f) (c : Prop) [Decidable c] : Good fun r => if c then f r else 0 := by
  split_ifs; /-> h✝ : c  ⊢ Good fun r => f r -/ exacts [h, .zero]
theorem tri_iff (a b c) : tri a b c = 1 ↔ Tri a b c := by simp only [tri, Tri]; split_ifs <;> simp_all
theorem ov_sum {ι} (s : Finset ι) (l : ℕ) (c d a : ι → ℝ) (n : ι → ℕ) (h : ∀ i, 0 < a i) :
    ov l (fun r => ∑ i ∈ s, c i * tm (n i) (a i) r) (fun r => ∑ i ∈ s, d i * tm (n i) (a i) r) =
      ∑ i ∈ s, c i * ∑ j ∈ s, d j * gmo (l + 1 + (n i + n j)) (a i + a j) := by
  trans ∫ r in Set.Ioi 0, ∑ i ∈ s, c i * ∑ j ∈ s, d j * tm (l + 1 + (n i + n j)) (a i + a j) r
  --> ⊢ … = ∫ (r : ℝ) in Set.Ioi 0, ∑ i ∈ s, c i * ∑ j ∈ s, d j * tm (l + 1 + (n i + n j)) (a i + a j) r
  · unfold ov; congr 1; ext r; simp only [mul_sum, sum_mul]; rw [sum_comm]
    --> r : ℝ
    --> ⊢ ∑ y ∈ s, ∑ x ∈ s, r ^ 2 * (r ^ l * (c y * tm (n y) (a y) r) * (r ^ l * (d x * tm (n x) (a x) r))) = ∑ x ∈ s, ∑ i ∈ s, c x * (d i * tm (l + 1 + (n x + n i)) (a x + a i) r)
    exact sum_congr rfl fun i _ => sum_congr rfl fun j _ => by simp only [tm, neg_add, add_mul, exp_add]; /-> i : ι;  x✝¹ : i ∈ s;  j : ι;  x✝ : j ∈ s  ⊢ r ^ 2 * (r ^ l * (c i * ((r ^ 2) ^ n i * rexp (-a i * r ^ 2))) * (r ^ l * (d j * ((r ^ 2) ^ n j * rexp (-a j * r ^ 2))))) = c i * (d j * ((r ^ 2) ^ (l + 1 + (n i + n j)) * (rexp (-a i * r ^ 2) * rexp (-a j * r ^ 2)))) -/ ring
  --> ⊢ ∫ (r : ℝ) in Set.Ioi 0, ∑ i ∈ s, c i * ∑ j ∈ s, d j * tm (l + 1 + (n i + n j)) (a i + a j) r = …
  · have I (i j) := (tm_int (l + 1 + (n i + n j)) (add_pos (h i) (h j))).const_mul (d j)
    --> I : ∀ (i j : ι), Integrable (fun x => d j * tm (l + 1 + (n i + n j)) (a i + a j) x) (volume.restrict (Set.Ioi 0))
    rw [integral_finsetSum _ fun i _ => (integrable_finsetSum _ fun j _ => I i j).const_mul _]
    --> ⊢ ∑ i ∈ s, ∫ (a_1 : ℝ) in Set.Ioi 0, c i * ∑ i_1 ∈ s, d i_1 * tm (l + 1 + (n i + n i_1)) (a i + a i_1) a_1 = …
    refine sum_congr rfl fun i _ => ?_
    --> i : ι;  x✝ : i ∈ s
    --> ⊢ ∫ (a_1 : ℝ) in Set.Ioi 0, c i * ∑ i_1 ∈ s, d i_1 * tm (l + 1 + (n i + n i_1)) (a i + a i_1) a_1 = c i * ∑ j ∈ s, d j * gmo (l + 1 + (n i + n j)) (a i + a j)
    rw [integral_const_mul, integral_finsetSum _ fun j _ => I i j]
    --> ⊢ c i * ∑ i_1 ∈ s, ∫ (a_1 : ℝ) in Set.Ioi 0, … = …
    simp only [integral_const_mul, tm_integral _ (add_pos (h _) (h _))]
theorem oS_eq (A v w) : oS A v w = if ol A v = ol A w then ov (ol A v) (orb A v) (orb A w) else 0 := by
  unfold oS; split_ifs with c
  --> c : ol A v = ol A w
  --> ⊢ ∑ p ∈ range (npr A (ol A v)), oc A v p * ∑ q ∈ range (npr A (ol A v)), oc A w q * pS A (ol A v) p q = ov (ol A v) (orb A v) (orb A w)
  · unfold orb prim; rw [← c, ov_sum _ _ _ _ _ _ fun _ => ex_pos _]; /-> ⊢ … = ∑ i ∈ range (npr A (ol A v)), oc A v i * ∑ j ∈ range (npr A (ol A v)), oc A w j * gmo (ol A v + 1 + (pj A (ol A v) i + pj A (ol A v) j)) (ex (pe A (ol A v) i) + ex (pe A (ol A v) j)) -/ rfl
  --> c : ¬ol A v = ol A w  ⊢ 0 = 0
  · rfl
section
variable {u : Space → ℝ} (C : Space) (l : ℕ) (R : ℝ → ℝ)
theorem RF_smul (S : ℝ → ℝ) (c : ℝ) : RF C l R (fun r => c * S r) u = c * RF C l R S u := by
  simp only [RF, ip, ob, mul_assoc c, integral_const_mul, mul_sum]; /-> ⊢ ∑ k ∈ range (2 * l + 1), (∫ (y : Space), R ‖y - C‖ * Y l k (y - C) * u y) * (c * ∫ (a : Space), S ‖a - C‖ * Y l k (a - C) * u a) = ∑ i ∈ range (2 * l + 1), c * ((∫ (y : Space), R ‖y - C‖ * Y l i (y - C) * u y) * ∫ (y : Space), S ‖y - C‖ * Y l i (y - C) * u y) -/ exact sc fun _ _ => by ring
theorem RF_sum (hu : Test u) {ι} (s : Finset ι) {f : ι → ℝ → ℝ} (h : ∀ i, Good (f i)) :
    RF C l R (fun r => ∑ i ∈ s, f i r) u = ∑ i ∈ s, RF C l R (f i) u := by
  simp only [RF]; rw [sum_comm]; refine sc fun k _ => ?_
  --> k : ℕ;  x✝ : k < 2 * l + 1
  --> ⊢ ip (ob C R l k) u * ip (ob C (fun r => ∑ i ∈ s, f i r) l k) u = ∑ x ∈ s, ip (ob C R l k) u * ip (ob C (f x) l k) u
  have := ip_sum s (fun _ => 1) (fun i _ => (h i).ob C l k) hu.rapid
  --> this : ip (fun x => ∑ i ∈ s, 1 * ob C (f i) l k x) u = ∑ i ∈ s, 1 * ip (ob C (f i) l k) u
  simp only [one_mul] at this
  --> this : ip (fun x => ∑ x_1 ∈ s, ob C (f x_1) l k x) u = ∑ x ∈ s, ip (ob C (f x) l k) u
  rw [← mul_sum, ← this]; congr 2; ext; /-> ⊢ ob C (fun r => ∑ i ∈ s, f i r) l k x✝ = ∑ x ∈ s, ob C (f x) l k x✝ -/ simp only [ob, sum_mul]
theorem RF_ite (S : ℝ → ℝ) (c : Prop) [Decidable c] : RF C l R (fun r => if c then S r else 0) u = if c then RF C l R S u else 0 := by
  split_ifs; rfl; /-> h✝ : ¬c  ⊢ RF C l R (fun r => 0) u = 0 -/ simp [RF, ip, ob]
theorem RF_comm (S) : RF C l R S u = RF C l S R u := by simp only [RF, mul_comm]
theorem RF_lin (hu : Test u) {ι} (s : Finset ι) (c : ι → ℝ) {f : ι → ℝ → ℝ} (h : ∀ i, Good (f i)) :
    RF C l R (fun r => ∑ i ∈ s, c i * f i r) u = ∑ i ∈ s, c i * RF C l R (f i) u := by
  rw [RF_sum C l R hu s fun i => (h i).smul _]; /-> ⊢ ∑ i ∈ s, RF C l R (fun r => c i * f i r) u = ∑ i ∈ s, c i * RF C l R (f i) u -/ simp only [RF_smul]
end

def zt (A L s q w m : ℕ) (r : ℝ) : ℝ :=
  Xi L (ol A (qi A L (1 - s) q)) (ol A w) * r ^ (L + ol A (qi A L (1 - s) q) - ol A w) * (Xm A L m r * orb A (qi A L (1 - s) q) r)
theorem zt_good (A L s q w m) : Good (zt A L s q w m) := (Xm_good ..).mul (orb_good ..) _ _
def zeta (A w : ℕ) (r : ℝ) : ℝ := ∑ L ∈ range (nL A), ∑ s ∈ range 2, ∑ q ∈ range (nd A L),
  if qi A L s q = w then ∑ m ∈ range (nm A L), sg s * (th A L m * bb A L m q) * zt A L s q w m r else 0
def zsum (A w : ℕ) (c : ℕ → ℕ → ℕ → ℝ) (r : ℝ) : ℝ :=
  ∑ k ∈ range (nk A + 1), ∑ e ∈ range (siz 1), ∑ m ∈ range (mr A w k), c k e m * tm m (xt k + ex e) r
theorem xt_pos (k e) : 0 < xt k + ex e := by have := ex_pos e; have := ex_pos (xe (k - 1)); unfold xt; /-> this✝ : 0 < ex e;  this : 0 < ex (xe (k - 1))  ⊢ 0 < (if k = 0 then 0 else ex (xe (k - 1))) + ex e -/ split_ifs <;> linarith
theorem zsum_good (A w c) : Good (zsum A w c) := .sum _ fun _ => .sum _ fun _ => .sum _ fun _ => (tm_good _ (xt_pos ..)).smul _
theorem sum_list {n c : ℕ} {ls : ℕ → ℕ} (f : ℕ → ℝ) (h : ∀ i < c, ls i < n) (h' : ∀ q < n, f q = 0 ∨ ∑ i ∈ range c, (if ls i = q then 1 else 0) = 1) :
    ∑ i ∈ range c, f (ls i) = ∑ q ∈ range n, f q := by
  refine (scat (fun i hi => h i (mem_range.1 hi)) fun _ q => f q).symm.trans (sc fun q hq => ?_)
  rcases h' q hq with e | e
  · simp [e]
  · have := congrArg (· • f q) e
    simpa only [sum_smul, ite_smul, one_smul, zero_smul] using this
theorem zcoF_eq (F : At.Facts) {A w} (hA : A < 5) (hw : w < nw A) (k e m) : zcoF A w k e m = zco A w k e m := by
  obtain ⟨-, -, -, -, -, F6, F7, -⟩ := F
  --> F6 : ∀ A < 5, ∀ w < nw A, ∀ L < nL A, ∀ s < 2, (∀ i < cnt A w L s, qls A w L i < nd A L) ∧ ∀ q < nd A L, qi A L s q ≠ w ∨ (∑ i ∈ range (cnt A w L s), if qls A w L i = q then 1 else 0) = 1
  --> F7 : ∀ A < 5, ∀ l < 20, ∀ e < siz 1, (∀ i < plc A l e, pls A l e i < npr A l) ∧ ∀ p < npr A l, pe A l p ≠ e ∨ (∑ i ∈ range (plc A l e), if pls A l e i = p then 1 else 0) = 1
  unfold zcoF; split_ifs with h
  swap; /-> h : ¬(k ≠ 0 ∧ e < siz 1)  ⊢ zco A w k e m = zco A w k e m -/ rfl
  --> h : k ≠ 0 ∧ e < siz 1
  --> ⊢ ∑ L ∈ range (nL A), ∑ s ∈ range 2, ∑ i ∈ range (cnt A w L s), zcoQ A w k e m L s (qls A w L i) = zco A w k e m
  have z (L q v sh k) : zinF A L q v sh k e m = zin A L q v sh k e m := by
    unfold zinF; split_ifs with hv
    swap; /-> hv : ¬ol A v < 20  ⊢ zin A L q v sh k e m = zin A L q v sh k e m -/ rfl
    --> hv : ol A v < 20
    --> ⊢ ∑ i ∈ range (plc A (ol A v) e), zinP A L q v sh k e m (pls A (ol A v) e i) = zin A L q v sh k e m
    obtain ⟨a, b⟩ := F7 A hA _ hv e h.2
    --> a : ∀ i < plc A (ol A v) e, pls A (ol A v) e i < npr A (ol A v)
    --> b : ∀ p < npr A (ol A v), pe A (ol A v) p ≠ e ∨ (∑ i ∈ range (plc A (ol A v) e), if pls A (ol A v) e i = p then 1 else 0) = 1
    refine (sum_list (zinP A L q v sh k e m) a fun p hp => (b p hp).imp (fun c => if_neg c) id).trans (sc fun p _ => if_congr Iff.rfl ?_ rfl)
    --> p : ℕ;  x✝ : p < npr A (ol A v)
    --> ⊢ (if sh + pj A (ol A v) p ≤ m ∧ m - (sh + pj A (ol A v) p) < nn A L k then oc A v p * Xh A L q k (m - (sh + pj A (ol A v) p)) else 0) = oc A v p * ∑ n ∈ range (nn A L k), if sh + pj A (ol A v) p + n = m then Xh A L q k n else 0
    split_ifs with c
    --> c : sh + pj A (ol A v) p ≤ m ∧ m - (sh + pj A (ol A v) p) < nn A L k
    --> ⊢ oc A v p * Xh A L q k (m - (sh + pj A (ol A v) p)) = oc A v p * ∑ n ∈ range (nn A L k), if sh + pj A (ol A v) p + n = m then Xh A L q k n else 0
    · rw [sum_eq_single_of_mem _ (mem_range.2 c.2) fun n _ ne => if_neg (by omega), if_pos (by omega)]
    --> c : ¬(sh + pj A (ol A v) p ≤ m ∧ m - (sh + pj A (ol A v) p) < nn A L k)
    --> ⊢ 0 = oc A v p * ∑ n ∈ range (nn A L k), if sh + pj A (ol A v) p + n = m then Xh A L q k n else 0
    · rw [sum_eq_zero fun n hn => if_neg (by have := mem_range.1 hn; omega), mul_zero]
  rw [zco, if_neg h.1]; refine sc fun L hL => sc fun s hs => ?_
  --> L : ℕ;  hL : L < nL A;  s : ℕ;  hs : s < 2
  --> ⊢ … = if cnt A w L s = 0 then 0 else ∑ q ∈ range (nd A L), if qi A L s q = w then sg s * Xi L (ol A (qi A L (1 - s) q)) (ol A w) * zin A L q (qi A L (1 - s) q) ((L + ol A (qi A L (1 - s) q) - ol A w) / 2) (k - 1) e m else 0
  obtain ⟨a, b⟩ := F6 A hA w hw L hL s hs
  --> a : ∀ i < cnt A w L s, qls A w L i < nd A L
  --> b : ∀ q < nd A L, qi A L s q ≠ w ∨ (∑ i ∈ range (cnt A w L s), if qls A w L i = q then 1 else 0) = 1
  split_ifs with c
  --> c : cnt A w L s = 0  ⊢ ∑ i ∈ range (cnt A w L s), zcoQ A w k e m L s (qls A w L i) = 0
  · rw [c, sum_range_zero]
  --> c : ¬cnt A w L s = 0
  --> ⊢ ∑ i ∈ range (cnt A w L s), zcoQ A w k e m L s (qls A w L i) = ∑ q ∈ range (nd A L), if qi A L s q = w then sg s * Xi L (ol A (qi A L (1 - s) q)) (ol A w) * zin A L q (qi A L (1 - s) q) ((L + ol A (qi A L (1 - s) q) - ol A w) / 2) (k - 1) e m else 0
  · exact (sum_list (zcoQ A w k e m L s) a fun p hp => (b p hp).imp (fun c => if_neg c) id).trans (sc fun q _ => by rw [zcoQ, z])
theorem res2_eq (F : At.Facts) {A w} (hA : A < 5) (hw : w < nw A) : ov (ol A w) (zsum A w (zco A w)) (zsum A w (zco A w)) = res2 A w := by
  have := ov_sum ((range (nk A + 1)).sigma fun k => range (siz 1) ×ˢ range (mr A w k)) (ol A w) (fun i => zco A w i.1 i.2.1 i.2.2)
    (fun i => zco A w i.1 i.2.1 i.2.2) (fun i => xt i.1 + ex i.2.1) (fun i => i.2.2) fun _ => xt_pos ..
  simp only [sum_sigma, sum_product] at this
  let B (k k2) := ∑ e ∈ range (siz 1), ∑ e2 ∈ range (siz 1), ∑ m2 ∈ range (mr A w k2), ∑ m ∈ range (mr A w k),
    zco A w k2 e2 m2 * (zco A w k e m * gmo (ol A w + 1 + (m + m2)) (xt k + ex e + (xt k2 + ex e2)))
  have sy (k k2) : B k2 k = B k k2 := sum_comm.trans (sc fun e _ => sc fun e2 _ => sum_comm.trans (sc fun m _ => sc fun m2 _ => by
    --> k k2 e : ℕ;  x✝³ : e < siz 1;  e2 : ℕ;  x✝² : e2 < siz 1;  m : ℕ;  x✝¹ : m < mr A w k2;  m2 : ℕ
    --> x✝ : m2 < mr A w k
    --> ⊢ zco A w k e m2 * (zco A w k2 e2 m * gmo (ol A w + 1 + (m + m2)) (xt k2 + ex e2 + (xt k + ex e))) = zco A w k2 e2 m * (zco A w k e m2 * gmo (ol A w + 1 + (m2 + m)) (xt k + ex e + (xt k2 + ex e2)))
    rw [mul_left_comm, add_comm m, add_comm (xt k2 + _)]))
  have half (n) : ∑ k ∈ range n, ∑ k2 ∈ range n, B k k2 = ∑ k ∈ range n, (B k k + 2 * ∑ k2 ∈ range k, B k k2) := by
    induction n with
    --> ⊢ ∑ k ∈ range 0, ∑ k2 ∈ range 0, B k k2 = ∑ k ∈ range 0, (B k k + 2 * ∑ k2 ∈ range k, B k k2)
    | zero => rfl
    --> ih : ∑ k ∈ range n, ∑ k2 ∈ range n, B k k2 = ∑ k ∈ range n, (B k k + 2 * ∑ k2 ∈ range k, B k k2)
    --> ⊢ ∑ k ∈ range (n + 1), ∑ k2 ∈ range (n + 1), B k k2 = ∑ k ∈ range (n + 1), (B k k + 2 * ∑ k2 ∈ range k, B k k2)
    | succ n ih => rw [sum_range_succ, sum_range_succ _ n, sum_range_succ _ n, ← ih]; simp only [sum_range_succ, sum_add_distrib, sy n]; /-> ⊢ ∑ x ∈ range n, ∑ k2 ∈ range n, B x k2 + ∑ x ∈ range n, B n x + (∑ x ∈ range n, B n x + B n n) = ∑ x ∈ range n, ∑ k2 ∈ range n, B x k2 + (B n n + 2 * ∑ x ∈ range n, B n x) -/ ring
  refine this.trans (Eq.trans (sc fun k _ => ?_) ((half _).trans (sc fun k _ => ?_)))
  --> k : ℕ;  x✝ : k < nk A + 1
  --> ⊢ ∑ x ∈ range (siz 1), ∑ x_1 ∈ range (mr A w k), zco A w k x x_1 * ∑ x_2 ∈ range (nk A + 1), ∑ x_3 ∈ range (siz 1), ∑ x_4 ∈ range (mr A w x_2), zco A w x_2 x_3 x_4 * gmo (ol A w + 1 + (x_1 + x_4)) (xt k + ex x + (xt x_2 + ex x_3)) = ∑ k2 ∈ range (nk A + 1), B k k2
  · simp only [mul_sum]; rw [sum_rot]; refine sc fun k2 _ => sc fun e _ => ?_
    --> k2 : ℕ;  x✝¹ : k2 < nk A + 1;  e : ℕ;  x✝ : e < siz 1
    --> ⊢ ∑ b ∈ range (mr A w k), ∑ x ∈ range (siz 1), ∑ i ∈ range (mr A w k2), zco A w k e b * (zco A w k2 x i * gmo (ol A w + 1 + (b + i)) (xt k + ex e + (xt k2 + ex x))) = ∑ e2 ∈ range (siz 1), ∑ m2 ∈ range (mr A w k2), ∑ m ∈ range (mr A w k), zco A w k2 e2 m2 * (zco A w k e m * gmo (ol A w + 1 + (m + m2)) (xt k + ex e + (xt k2 + ex e2)))
    rw [← sum_rot]; /-> ⊢ ∑ a ∈ range (siz 1), ∑ b ∈ range (mr A w k2), ∑ c ∈ range (mr A w k), zco A w k e c * (zco A w k2 a b * gmo (ol A w + 1 + (c + b)) (xt k + ex e + (xt k2 + ex a))) = … -/ exact sc fun _ _ => sc fun _ _ => sc fun _ _ => mul_left_comm ..
  --> k : ℕ;  x✝ : k < nk A + 1  ⊢ (long)
  have key (k2) (h : k2 ≤ k) (c : ℕ → ℕ → ℕ → ℝ) (hc : ∀ k e m, m < mr A w k → c k e m = zco A w k e m) : B k k2 = ∑ e ∈ range (siz 1), ∑ e2 ∈ range (siz 1),
      if (∑ m ∈ range (mr A w k), if c k e m = 0 then 0 else 1) * (∑ m ∈ range (mr A w k2), if c k2 e2 m = 0 then 0 else 1) = 0 then 0 else
      ∑ m2 ∈ range (mr A w k2), c k2 e2 m2 * ∑ m ∈ range (mr A w k), c k e m * gmT k e k2 e2 (ol A w + 1 + (m + m2)) := sc fun e _ => sc fun e2 _ => by
    --> k2 : ℕ;  h : k2 ≤ k;  c : ℕ → ℕ → ℕ → ℝ;  hc : ∀ (k e m : ℕ), m < mr A w k → c k e m = zco A w k e m
    --> e : ℕ;  x✝¹ : e < siz 1;  e2 : ℕ;  x✝ : e2 < siz 1
    --> ⊢ ∑ m2 ∈ range (mr A w k2), ∑ m ∈ range (mr A w k), zco A w k2 e2 m2 * (zco A w k e m * gmo (ol A w + 1 + (m + m2)) (xt k + ex e + (xt k2 + ex e2))) = if ((∑ m ∈ range (mr A w k), if c k e m = 0 then 0 else 1) * ∑ m ∈ range (mr A w k2), if c k2 e2 m = 0 then 0 else 1) = 0 then 0 else ∑ m2 ∈ range (mr A w k2), c k2 e2 m2 * ∑ m ∈ range (mr A w k), c k e m * gmT k e k2 e2 (ol A w + 1 + (m + m2))
    split_ifs with z
    --> z : ((∑ m ∈ range (mr A w k), if c k e m = 0 then 0 else 1) * ∑ m ∈ range (mr A w k2), if c k2 e2 m = 0 then 0 else 1) = 0
    --> ⊢ ∑ m2 ∈ range (mr A w k2), ∑ m ∈ range (mr A w k), zco A w k2 e2 m2 * (zco A w k e m * gmo (ol A w + 1 + (m + m2)) (xt k + ex e + (xt k2 + ex e2))) = 0
    · refine sum_eq_zero fun m2 h2 => sum_eq_zero fun m h1 => ?_
      --> m2 : ℕ;  h2 : m2 ∈ range (mr A w k2);  m : ℕ;  h1 : m ∈ range (mr A w k)
      rcases Nat.mul_eq_zero.1 z with z | z
      --> z : (∑ m ∈ range (mr A w k), if c k e m = 0 then 0 else 1) = 0
      · have := sum_eq_zero_iff.1 z m h1; simp [hc _ _ _ (mem_range.1 h1)] at this; /-> this : zco A w k e m = 0 -/ simp [this]
      --> z : (∑ m ∈ range (mr A w k2), if c k2 e2 m = 0 then 0 else 1) = 0
      · have := sum_eq_zero_iff.1 z m2 h2; simp [hc _ _ _ (mem_range.1 h2)] at this; /-> this : zco A w k2 e2 m2 = 0 -/ simp [this]
    --> z : ¬((∑ m ∈ range (mr A w k), if c k e m = 0 then 0 else 1) * ∑ m ∈ range (mr A w k2), if c k2 e2 m = 0 then 0 else 1) = 0
    --> ⊢ ∑ m2 ∈ range (mr A w k2), ∑ m ∈ range (mr A w k), zco A w k2 e2 m2 * (zco A w k e m * gmo (ol A w + 1 + (m + m2)) (xt k + ex e + (xt k2 + ex e2))) = ∑ m2 ∈ range (mr A w k2), c k2 e2 m2 * ∑ m ∈ range (mr A w k), c k e m * gmT k e k2 e2 (ol A w + 1 + (m + m2))
    · simp only [mul_sum]; /-> ⊢ … = ∑ x ∈ range (mr A w k2), ∑ i ∈ range (mr A w k), c k2 e2 x * (c k e i * gmT k e k2 e2 (ol A w + 1 + (i + x))) -/ exact sc fun m2 h2 => sc fun m h1 => by rw [hc _ _ _ h1, hc _ _ _ h2, gmT, if_pos h]
  exact congrArg₂ (· + 2 * ·) (key k le_rfl (fun k e m => if m < mr A w k then zcoF A w k e m else 0) fun _ _ _ h => (if_pos h).trans (zcoF_eq F hA hw ..))
    (sc fun k2 h => key k2 h.le (fun k e m => if m < mr A w k then zcoF A w k e m else 0) fun _ _ _ h => (if_pos h).trans (zcoF_eq F hA hw ..))

theorem lin2 {ι} (s : Finset ι) (n n' : ℕ) (c : ι → ℕ → ℕ → ℝ) (T : ℕ → ℕ → ℝ) :
    ∑ e ∈ range n, ∑ m ∈ range n', (∑ i ∈ s, c i e m) * T e m = ∑ i ∈ s, ∑ e ∈ range n, ∑ m ∈ range n', c i e m * T e m := by
  simp only [sum_mul]; /-> ⊢ ∑ x ∈ range n, ∑ x_1 ∈ range n', ∑ i ∈ s, c i x x_1 * T x x_1 = … -/ rw [sum_rot]

theorem zeta_eq (F : At.Facts) {A w} (hA : A < 5) (hw : w < nw A) (r) :
    zeta A w r = zsum A w (zco A w) r + ∑ p ∈ range (npr A (ol A w)), fit A w p * prim A (ol A w) p r := by
  obtain ⟨F1, F2, -⟩ := F
  --> F1 : ∀ A < 5, ∀ w < nw A, ol A w < nL A ∧ 0 < eps A w ∧ ∀ p < npr A (ol A w), pe A (ol A w) p < siz 1 ∧ pj A (ol A w) p < mr A w 0
  --> F2 : ∀ A < 5, ∀ L < nL A, ∀ s < 2, ∀ q < nd A L, qi A L s q < nw A ∧ tri L (ol A (qi A L (1 - s) q)) (ol A (qi A L s q)) = 1 ∧ ∀ p < npr A (ol A (qi A L (1 - s) q)), ∀ k < nk A, ∀ n < nn A L k, (L + ol A (qi A L (1 - s) q) - ol A (qi A L s q)) / 2 + pj A (ol A (qi A L (1 - s) q)) p + n < mr A (qi A L s q) (k + 1)
  rw [zsum, sum_range_succ', add_assoc, ← add_zero (zeta A w r)]; congr 1
  --> ⊢ zeta A w r = ∑ k ∈ range (nk A), ∑ e ∈ range (siz 1), ∑ m ∈ range (mr A w (k + 1)), zco A w (k + 1) e m * tm m (xt (k + 1) + ex e) r
  · simp only [zco, Nat.succ_ne_zero, if_false, Nat.add_sub_cancel]
    --> ⊢ zeta A w r = ∑ x ∈ range (nk A), ∑ x_1 ∈ range (siz 1), ∑ x_2 ∈ range (mr A w (x + 1)), (∑ x_3 ∈ range (nL A), ∑ x_4 ∈ range 2, if cnt A w x_3 x_4 = 0 then 0 else ∑ x_5 ∈ range (nd A x_3), if qi A x_3 x_4 x_5 = w then sg x_4 * Xi x_3 (ol A (qi A x_3 (1 - x_4) x_5)) (ol A w) * zin A x_3 x_5 (qi A x_3 (1 - x_4) x_5) ((x_3 + ol A (qi A x_3 (1 - x_4) x_5) - ol A w) / 2) x x_1 x_2 else 0) * tm x_2 (xt (x + 1) + ex x_1) r
    have z (L s) (f : ℕ → ℝ) : (if cnt A w L s = 0 then 0 else ∑ q ∈ range (nd A L), if qi A L s q = w then f q else 0) =
        ∑ q ∈ range (nd A L), if qi A L s q = w then f q else 0 := by
      split_ifs with c
      --> c : cnt A w L s = 0  ⊢ 0 = ∑ q ∈ range (nd A L), if qi A L s q = w then f q else 0
      · exact (sum_eq_zero fun q hq => if_neg (by simpa using sum_eq_zero_iff.1 c q hq)).symm
      --> c : ¬cnt A w L s = 0  ⊢ (∑ q ∈ range (nd A L), if qi A L s q = w then f q else 0) = …
      · rfl
    simp only [z, lin2, zeta]
    rw [sum_comm (s := range (nk A))]; refine sc fun L hL => ?_
    --> L : ℕ;  hL : L < nL A  ⊢ (long)
    rw [sum_comm (s := range (nk A))]; refine sc fun s hs => ?_
    --> s : ℕ;  hs : s < 2
    --> ⊢ (∑ q ∈ range (nd A L), if qi A L s q = w then ∑ m ∈ range (nm A L), sg s * (th A L m * bb A L m q) * zt A L s q w m r else 0) = ∑ x ∈ range (nk A), ∑ i ∈ range (nd A L), ∑ e ∈ range (siz 1), ∑ m ∈ range (mr A w (x + 1)), (if qi A L s i = w then sg s * Xi L (ol A (qi A L (1 - s) i)) (ol A w) * zin A L i (qi A L (1 - s) i) ((L + ol A (qi A L (1 - s) i) - ol A w) / 2) x e m else 0) * tm m (xt (x + 1) + ex e) r
    rw [sum_comm (s := range (nk A))]; refine sc fun q hq => ?_
    --> q : ℕ;  hq : q < nd A L
    --> ⊢ (if qi A L s q = w then … else 0) = ∑ x ∈ range (nk A), ∑ e ∈ range (siz 1), ∑ m ∈ range (mr A w (x + 1)), (if qi A L s q = w then sg s * Xi L (ol A (qi A L (1 - s) q)) (ol A w) * zin A L q (qi A L (1 - s) q) ((L + ol A (qi A L (1 - s) q) - ol A w) / 2) x e m else 0) * tm m (xt (x + 1) + ex e) r
    split_ifs with c
    swap; /-> c : ¬qi A L s q = w  ⊢ 0 = ∑ x ∈ range (nk A), ∑ x_1 ∈ range (siz 1), ∑ x_2 ∈ range (mr A w (x + 1)), 0 * tm x_2 (xt (x + 1) + ex x_1) r -/ simp
    --> c : qi A L s q = w
    --> ⊢ … = ∑ x ∈ range (nk A), ∑ x_1 ∈ range (siz 1), ∑ x_2 ∈ range (mr A w (x + 1)), … * zin A L q (qi A L (1 - s) q) … x x_1 x_2 * tm x_2 (xt (x + 1) + ex x_1) r
    obtain ⟨-, t, b⟩ := F2 A hA L hL s hs q hq
    --> t : tri L (ol A (qi A L (1 - s) q)) (ol A (qi A L s q)) = 1
    --> b : ∀ p < npr A (ol A (qi A L (1 - s) q)), ∀ k < nk A, ∀ n < nn A L k, (L + ol A (qi A L (1 - s) q) - ol A (qi A L s q)) / 2 + pj A (ol A (qi A L (1 - s) q)) p + n < mr A (qi A L s q) (k + 1)
    have hv : qi A L (1 - s) q < nw A := by have := F2 A hA L hL (1 - s) (by omega) q hq; /-> this : qi A L (1 - s) q < nw A ∧ tri L (ol A (qi A L (1 - (1 - s)) q)) (ol A (qi A L (1 - s) q)) = 1 ∧ ∀ p < npr A (ol A (qi A L (1 - (1 - s)) q)), ∀ k < nk A, ∀ n < nn A L k, (L + ol A (qi A L (1 - (1 - s)) q) - ol A (qi A L (1 - s) q)) / 2 + pj A (ol A (qi A L (1 - (1 - s)) q)) p + n < mr A (qi A L (1 - s) q) (k + 1) -/ tauto
    rw [c, tri_iff] at t; rw [c] at b
    --> t : Tri L (ol A (qi A L (1 - s) q)) (ol A w)
    --> b : ∀ p < npr A (ol A (qi A L (1 - s) q)), ∀ k < nk A, ∀ n < nn A L k, (L + ol A (qi A L (1 - s) q) - ol A w) / 2 + pj A (ol A (qi A L (1 - s) q)) p + n < mr A w (k + 1)
    simp only [zt]
    --> ⊢ ∑ m ∈ range (nm A L), sg s * (th A L m * bb A L m q) * (… * r ^ … * (Xm A L m r * orb A (qi A L (1 - s) q) r)) = ∑ x ∈ range (nk A), ∑ x_1 ∈ range (siz 1), ∑ x_2 ∈ range (mr A w (x + 1)), sg s * Xi L (ol A (qi A L (1 - s) q)) (ol A w) * zin A L q (qi A L (1 - s) q) ((L + ol A (qi A L (1 - s) q) - ol A w) / 2) x x_1 x_2 * tm x_2 (xt (x + 1) + ex x_1) r
    generalize qi A L (1 - s) q = v at *
    --> v : ℕ;  t : Tri L (ol A v) (ol A w)
    --> b : ∀ p < npr A (ol A v), ∀ k < nk A, ∀ n < nn A L k, (L + ol A v - ol A w) / 2 + pj A (ol A v) p + n < mr A w (k + 1)
    --> hv : v < nw A
    --> ⊢ ∑ m ∈ range (nm A L), sg s * (th A L m * bb A L m q) * (Xi L (ol A v) (ol A w) * r ^ (L + ol A v - ol A w) * (Xm A L m r * orb A v r)) = ∑ x ∈ range (nk A), ∑ x_1 ∈ range (siz 1), ∑ x_2 ∈ range (mr A w (x + 1)), sg s * Xi L (ol A v) (ol A w) * zin A L q v ((L + ol A v - ol A w) / 2) x x_1 x_2 * tm x_2 (xt (x + 1) + ex x_1) r
    obtain ⟨sh, hsh⟩ : ∃ sh, L + ol A v - ol A w = 2 * sh := ⟨(L + ol A v - ol A w) / 2, by unfold Tri at t; /-> t : L ≤ ol A v + ol A w ∧ ol A v ≤ L + ol A w ∧ ol A w ≤ L + ol A v ∧ (L + ol A v + ol A w) % 2 = 0  ⊢ L + ol A v - ol A w = 2 * ((L + ol A v - ol A w) / 2) -/ omega⟩
    rw [hsh, Nat.mul_div_cancel_left _ two_pos] at b ⊢
    --> b : ∀ p < npr A (ol A v), ∀ k < nk A, ∀ n < nn A L k, sh + pj A (ol A v) p + n < mr A w (k + 1)
    --> ⊢ ∑ m ∈ range (nm A L), sg s * (th A L m * bb A L m q) * (Xi L (ol A v) (ol A w) * r ^ (2 * sh) * (Xm A L m r * orb A v r)) = ∑ x ∈ range (nk A), ∑ x_1 ∈ range (siz 1), ∑ x_2 ∈ range (mr A w (x + 1)), sg s * Xi L (ol A v) (ol A w) * zin A L q v sh x x_1 x_2 * tm x_2 (xt (x + 1) + ex x_1) r
    trans ∑ k ∈ range (nk A), sg s * Xi L (ol A v) (ol A w) * ∑ p ∈ range (npr A (ol A v)), oc A v p * ∑ n ∈ range (nn A L k),
      Xh A L q k n * tm (sh + pj A (ol A v) p + n) (xt (k + 1) + ex (pe A (ol A v) p)) r
    --> ⊢ … = ∑ k ∈ range (nk A), sg s * Xi L (ol A v) (ol A w) * ∑ p ∈ range (npr A (ol A v)), oc A v p * ∑ n ∈ range (nn A L k), Xh A L q k n * tm (sh + pj A (ol A v) p + n) (xt (k + 1) + ex (pe A (ol A v) p)) r
    · simp only [Xm, Xh, sum_mul]; simp only [orb, mul_sum]
      rw [sum_comm]; refine sc fun k _ => ?_
      --> k : ℕ;  x✝ : k < nk A  ⊢ (long)
      rw [sum_rot]; refine sc fun p _ => ?_
      --> p : ℕ;  x✝ : p < npr A (ol A v)
      --> ⊢ ∑ a ∈ range (nm A L), ∑ b ∈ range (nn A L k), sg s * (th A L a * bb A L a q) * (… * (Xc A L a k b * tm b (ex (xe k)) r * (oc A v p * prim A (ol A v) p r))) = ∑ x ∈ range (nn A L k), ∑ i ∈ range (nm A L), sg s * Xi L (ol A v) (ol A w) * (oc A v p * (th A L i * bb A L i q * Xc A L i k x * tm (sh + pj A (ol A v) p + x) (xt (k + 1) + ex (pe A (ol A v) p)) r))
      rw [sum_comm]; refine sc fun n _ => sc fun m _ => ?_
      --> n : ℕ;  x✝¹ : n < nn A L k;  m : ℕ;  x✝ : m < nm A L
      --> ⊢ sg s * (th A L m * bb A L m q) * (… * (Xc A L m k n * tm n (ex (xe k)) r * (oc A v p * prim A (ol A v) p r))) = sg s * Xi L (ol A v) (ol A w) * (oc A v p * (th A L m * bb A L m q * Xc A L m k n * tm (sh + pj A (ol A v) p + n) (xt (k + 1) + ex (pe A (ol A v) p)) r))
      simp only [prim, tm, xt, Nat.succ_ne_zero, if_false, Nat.add_sub_cancel, neg_add, add_mul, exp_add]; /-> ⊢ sg s * (th A L m * bb A L m q) * (… * (Xc A L m k n * ((r ^ 2) ^ n * rexp (-ex (xe k) * r ^ 2)) * (oc A v p * ((r ^ 2) ^ pj A (ol A v) p * rexp (-ex (pe A (ol A v) p) * r ^ 2))))) = sg s * Xi L (ol A v) (ol A w) * (oc A v p * (… * ((r ^ 2) ^ (sh + pj A (ol A v) p + n) * (rexp (-ex (xe k) * r ^ 2) * rexp (-ex (pe A (ol A v) p) * r ^ 2))))) -/ ring
    --> ⊢ ∑ k ∈ range (nk A), sg s * Xi L (ol A v) (ol A w) * ∑ p ∈ range (npr A (ol A v)), oc A v p * ∑ n ∈ range (nn A L k), Xh A L q k n * tm (sh + pj A (ol A v) p + n) (xt (k + 1) + ex (pe A (ol A v) p)) r = …
    · refine sc fun k hk => ?_
      --> k : ℕ;  hk : k < nk A
      --> ⊢ … = ∑ x ∈ range (siz 1), ∑ x_1 ∈ range (mr A w (k + 1)), sg s * Xi L (ol A v) (ol A w) * zin A L q v sh k x x_1 * tm x_1 (xt (k + 1) + ex x) r
      simp only [mul_assoc (sg s * _), ← mul_sum]; congr 1
      --> ⊢ … = ∑ i ∈ range (siz 1), ∑ i_1 ∈ range (mr A w (k + 1)), zin A L q v sh k i i_1 * tm i_1 (xt (k + 1) + ex i) r
      simp only [zin, lin2]; refine sc fun p hp => ?_
      --> p : ℕ;  hp : p < npr A (ol A v)
      --> ⊢ … = ∑ e ∈ range (siz 1), ∑ m ∈ range (mr A w (k + 1)), (if pe A (ol A v) p = e then oc A v p * ∑ n ∈ range (nn A L k), if sh + pj A (ol A v) p + n = m then Xh A L q k n else 0 else 0) * tm m (xt (k + 1) + ex e) r
      have he : pe A (ol A v) p < siz 1 := by have := F1 A hA v hv; /-> this : ol A v < nL A ∧ 0 < eps A v ∧ ∀ p < npr A (ol A v), pe A (ol A v) p < siz 1 ∧ pj A (ol A v) p < mr A v 0 -/ exact (this.2.2 p hp).1
      simp only [ite_mul, zero_mul, sum_ite_irrel, sum_const_zero, sum_ite_eq, mem_range, he, if_true, mul_assoc, ← mul_sum, sum_mul]
      --> ⊢ … = oc A v p * ∑ i ∈ range (mr A w (k + 1)), ∑ x ∈ range (nn A L k), if sh + pj A (ol A v) p + x = i then Xh A L q k x * tm i (xt (k + 1) + ex (pe A (ol A v) p)) r else 0
      rw [scat fun n hn => b p hp k hk n (mem_range.1 hn)]
  --> ⊢ 0 = ∑ e ∈ range (siz 1), ∑ m ∈ range (mr A w 0), zco A w 0 e m * tm m (xt 0 + ex e) r + …
  · simp only [zco, if_true, lin2]; rw [← sum_add_distrib]; refine (sum_eq_zero fun p hp => ?_).symm
    --> p : ℕ;  hp : p ∈ range (npr A (ol A w))
    --> ⊢ ∑ e ∈ range (siz 1), ∑ m ∈ range (mr A w 0), (if pe A (ol A w) p = e then if pj A (ol A w) p = m then -fit A w p else 0 else 0) * tm m (xt 0 + ex e) r + fit A w p * prim A (ol A w) p r = 0
    have := F1 A hA w hw
    --> this : ol A w < nL A ∧ 0 < eps A w ∧ ∀ p < npr A (ol A w), pe A (ol A w) p < siz 1 ∧ pj A (ol A w) p < mr A w 0
    obtain ⟨a, b⟩ := this.2.2 p (mem_range.1 hp)
    --> a : pe A (ol A w) p < siz 1;  b : pj A (ol A w) p < mr A w 0
    simp [ite_mul, a, b, prim, xt]

def Var (ψ : Config 28 → ℝ) (c : ℕ → ℕ → ℕ → ℝ) (A : ℕ) : ℝ := ∑ L ∈ range (nL A), ∑ m ∈ range (nm A L), ∑ M ∈ range (2 * L + 1),
  ∫ x, (∑ i, ob (pos A) (Xm A L m) L M (x i) - c L m M) ^ 2 * ψ x ^ 2
def OF (A : ℕ) (O : ℕ → ℕ → ℝ) (u : Space → ℝ) : ℝ :=
  ∑ v ∈ range (nw A), ∑ w ∈ range (nw A), O v w * if ol A v = ol A w then RF (pos A) (ol A v) (orb A v) (orb A w) u else 0
def bv (ψ : Config 28 → ℝ) (A L M : ℕ) (b : ℕ → ℝ) : Fock := ∑ q ∈ range (nd A L),
  b q • Bv ψ (pos A) L M (ol A (qi A L 0 q)) (orb A (qi A L 0 q)) (ol A (qi A L 1 q)) (orb A (qi A L 1 q))

section
variable (F : At.Facts) {ψ : Config 28 → ℝ} (hψ : St ψ) {A : ℕ} (hA : A < 5)
include F hψ hA
theorem dom_modes (c) : Dom ψ (fun u => 2 * ∑ w ∈ range (nw A), RF (pos A) (ol A w) (orb A w) (zeta A w) u - OF A (Oc A) u)
    (Var ψ c A + ∑ j ∈ range (nJ A), ∑ L ∈ range (nL A), ∑ M ∈ range (2 * L + 1), inner ℝ (bv ψ A L M (fv A L · j)) (bv ψ A L M (fv A L · j))) := by
  obtain ⟨-, F2, F3, -, F5, -⟩ := F
  --> F2 : ∀ A < 5, ∀ L < nL A, ∀ s < 2, ∀ q < nd A L, qi A L s q < nw A ∧ tri L (ol A (qi A L (1 - s) q)) (ol A (qi A L s q)) = 1 ∧ ∀ p < npr A (ol A (qi A L (1 - s) q)), ∀ k < nk A, ∀ n < nn A L k, (L + ol A (qi A L (1 - s) q) - ol A (qi A L s q)) / 2 + pj A (ol A (qi A L (1 - s) q)) p + n < mr A (qi A L s q) (k + 1)
  --> F3 : ∀ A < 5, ∀ L < nL A, ∀ m < nm A L, th A L m ^ 2 ≤ pp A L m * (1 - pp A L m)
  --> F5 : ∀ A < 5, ∀ L < nL A, psd (nd A L) fun a b => ∑ j ∈ range (nJ A), fv A L a j * fv A L b j - ∑ m ∈ range (nm A L), bb A L m a * bb A L m b
  refine (Dom.sum (range (nL A)) fun L hL => Dom.sum (range (nm A L)) fun m hm => dom_mode hψ (pos A) L (nd A L) (fun q => ol A (qi A L 1 q)) (fun q => ol A (qi A L 0 q))
    (bb A L m) (c L m) (F3 A hA L (mem_range.1 hL) m (mem_range.1 hm)) (fun q hq => (tri_iff ..).1 (F2 A hA L (mem_range.1 hL) 0 two_pos q hq).2.1)
    (Xm_good A L m) (fun q => orb_good A (qi A L 1 q)) (fun q => orb_good A (qi A L 0 q))).mono (fun u hu => le_of_eq ?_) ?_
  --> u : Space → ℝ;  hu : Test u  ⊢ (long)
  · simp only [sum_sub_distrib]; congr 1
    · have g1 (L s q w) : Good fun r => if qi A L s q = w then ∑ m ∈ range (nm A L), sg s * (th A L m * bb A L m q) * zt A L s q w m r else 0 :=
        (Good.sum _ fun _ => (zt_good ..).smul _).ite _
      unfold zeta
      rw [sc fun w _ => RF_sum _ _ _ hu _ fun L => .sum _ fun s => .sum _ fun q => g1 .., sum_comm, mul_sum]; refine sc fun L hL => ?_
      --> L : ℕ;  hL : L < nL A  ⊢ (long)
      rw [sc fun w _ => RF_sum _ _ _ hu _ fun s => .sum _ fun q => g1 .., sum_comm, sc (n := 2) (g := fun s => ∑ q ∈ range (nd A L), ∑ m ∈ range (nm A L), sg s * (th A L m * bb A L m q) *
          RF (pos A) (ol A (qi A L s q)) (orb A (qi A L s q)) (zt A L s q (qi A L s q) m) u) fun s hs => by
        --> s : ℕ;  hs : s < 2
        --> ⊢ ∑ x ∈ range (nw A), RF (pos A) (ol A x) (orb A x) (fun r => ∑ i ∈ range (nd A L), if qi A L s i = x then ∑ m ∈ range (nm A L), sg s * (th A L m * bb A L m i) * zt A L s i x m r else 0) u = ∑ q ∈ range (nd A L), ∑ m ∈ range (nm A L), sg s * (th A L m * bb A L m q) * RF (pos A) (ol A (qi A L s q)) (orb A (qi A L s q)) (zt A L s q (qi A L s q) m) u
        rw [sc fun w _ => RF_sum _ _ _ hu _ fun q => g1 ..]; simp only [RF_ite, RF_lin _ _ _ hu _ _ (zt_good _ _ _ _ _)]
        --> ⊢ (∑ x ∈ range (nw A), ∑ x_1 ∈ range (nd A L), if qi A L s x_1 = x then ∑ i ∈ range (nm A L), sg s * (th A L i * bb A L i x_1) * RF (pos A) (ol A x) (orb A x) (zt A L s x_1 x i) u else 0) = …
        exact scat (fun q hq => (F2 A hA L hL s hs q (mem_range.1 hq)).1) _]
      rw [sum_range_succ, sum_range_one]; simp only [← sum_add_distrib, mul_sum]
      rw [sum_comm]; refine sc fun m _ => sc fun q _ => ?_
      --> m : ℕ;  x✝¹ : m < nm A L;  q : ℕ;  x✝ : q < nd A L  ⊢ (long)
      unfold zt; simp only [sg, if_true, one_ne_zero, if_false, Nat.sub_zero, Nat.sub_self]; ring
    · simp only [OF, Oc, lin2]; refine sc fun L hL => ?_
      --> L : ℕ;  hL : L < nL A  ⊢ (long)
      trans ∑ s ∈ range 2, ∑ a ∈ range (nd A L), ∑ b ∈ range (nd A L), cmt A L s a b *
        if ol A (qi A L s a) = ol A (qi A L s b) then RF (pos A) (ol A (qi A L s a)) (orb A (qi A L s a)) (orb A (qi A L s b)) u else 0
      · refine sc fun s hs => sc fun a ha => ?_
        --> s : ℕ;  hs : s < 2;  a : ℕ;  ha : a < nd A L
        --> ⊢ (∑ e ∈ range (nw A), ∑ m ∈ range (nw A), (if qi A L s a = e then ∑ b ∈ range (nd A L), if qi A L s b = m then cmt A L s a b else 0 else 0) * if ol A e = ol A m then RF (pos A) (ol A e) (orb A e) (orb A m) u else 0) = ∑ b ∈ range (nd A L), cmt A L s a b * if ol A (qi A L s a) = ol A (qi A L s b) then RF (pos A) (ol A (qi A L s a)) (orb A (qi A L s a)) (orb A (qi A L s b)) u else 0
        simp only [ite_mul, zero_mul, sum_ite_irrel, sum_const_zero, sum_ite_eq, mem_range, (F2 A hA L hL s hs a ha).1, if_true, sum_mul]
        --> ⊢ (∑ x ∈ range (nw A), ∑ x_1 ∈ range (nd A L), if qi A L s x_1 = x then cmt A L s a x_1 * if ol A (qi A L s a) = ol A x then RF (pos A) (ol A (qi A L s a)) (orb A (qi A L s a)) (orb A x) u else 0 else 0) = …
        exact scat (fun q hq => (F2 A hA L hL s hs q (mem_range.1 hq)).1) _
      rw [sum_range_succ, sum_range_one]; simp only [← sum_add_distrib, mul_sum]
      rw [← sum_rot]; refine sc fun a _ => sc fun b _ => ?_
      --> a : ℕ;  x✝¹ : a < nd A L;  b : ℕ;  x✝ : b < nd A L  ⊢ (long)
      simp only [← mul_assoc (pp ..) (_ * _), ← sum_mul, cmt, oS_eq, sg, if_true, one_ne_zero, if_false, Nat.sub_zero, Nat.sub_self]
      by_cases c : ol A (qi A L 0 a) = ol A (qi A L 0 b) <;> by_cases d : ol A (qi A L 1 a) = ol A (qi A L 1 b) <;>
        simp only [c, d, if_true, if_false, and_true, and_false] <;> ring
  · simp only [sum_add_distrib]; refine add_le_add le_rfl ?_
    --> ⊢ ∑ x ∈ range (nL A), ∑ x_1 ∈ range (nm A x), ∑ x_2 ∈ range (2 * x + 1), inner ℝ (∑ q ∈ range (nd A x), bb A x x_1 q • Bv ψ (pos A) x x_2 (ol A (qi A x 0 q)) (orb A (qi A x 0 q)) (ol A (qi A x 1 q)) (orb A (qi A x 1 q))) (∑ q ∈ range (nd A x), bb A x x_1 q • Bv ψ (pos A) x x_2 (ol A (qi A x 0 q)) (orb A (qi A x 0 q)) (ol A (qi A x 1 q)) (orb A (qi A x 1 q))) ≤ …
    rw [sum_comm (s := range (nJ A))]; refine sle fun L hL => ?_
    --> L : ℕ;  hL : L < nL A  ⊢ (long)
    rw [sum_comm, sum_comm (s := range (nJ A))]; refine sle fun M _ => ?_
    --> M : ℕ;  x✝ : M < 2 * L + 1
    --> ⊢ ∑ x ∈ range (nm A L), inner ℝ (∑ q ∈ range (nd A L), bb A L x q • Bv ψ (pos A) L M (ol A (qi A L 0 q)) (orb A (qi A L 0 q)) (ol A (qi A L 1 q)) (orb A (qi A L 1 q))) (∑ q ∈ range (nd A L), bb A L x q • Bv ψ (pos A) L M (ol A (qi A L 0 q)) (orb A (qi A L 0 q)) (ol A (qi A L 1 q)) (orb A (qi A L 1 q))) ≤ ∑ x ∈ range (nJ A), inner ℝ (bv ψ A L M fun x_1 => fv A L x_1 x) (bv ψ A L M fun x_1 => fv A L x_1 x)
    have := Fock.sum_inner_nonneg (F5 A hA L hL) fun q => Bv ψ (pos A) L M (ol A (qi A L 0 q)) (orb A (qi A L 0 q)) (ol A (qi A L 1 q)) (orb A (qi A L 1 q))
    --> this : 0 ≤ ∑ i ∈ range (nd A L), ∑ j ∈ range (nd A L), (∑ j_1 ∈ range (nJ A), fv A L i j_1 * fv A L j j_1 - ∑ m ∈ range (nm A L), bb A L m i * bb A L m j) * inner ℝ (Bv ψ (pos A) L M (ol A (qi A L 0 i)) (orb A (qi A L 0 i)) (ol A (qi A L 1 i)) (orb A (qi A L 1 i))) (Bv ψ (pos A) L M (ol A (qi A L 0 j)) (orb A (qi A L 0 j)) (ol A (qi A L 1 j)) (orb A (qi A L 1 j)))
    simp only [bv, Fock.inner_sum_sum]
    simp only [sub_mul, sum_sub_distrib, sum_mul, sub_nonneg] at this
    rw [sum_rot, sum_rot _ _ (range (nJ A))] at this
    simpa only [mul_right_comm _ (inner ℝ _ _)] using this

theorem dom_frames : Dom ψ (OF A (Of A)) (∑ j ∈ range (nJ A), ((if j < nJ0 A then 0 else 8 * π * fna A j * fnb A j) -
    (∑ L ∈ range (nL A), ∑ M ∈ range (2 * L + 1), inner ℝ (bv ψ A L M (fv A L · j)) (bv ψ A L M (fv A L · j))) / 2)) := by
  obtain ⟨-, F2, -, F4, -⟩ := F
  --> F2 : ∀ A < 5, ∀ L < nL A, ∀ s < 2, ∀ q < nd A L, qi A L s q < nw A ∧ tri L (ol A (qi A L (1 - s) q)) (ol A (qi A L s q)) = 1 ∧ ∀ p < npr A (ol A (qi A L (1 - s) q)), ∀ k < nk A, ∀ n < nn A L k, (L + ol A (qi A L (1 - s) q) - ol A (qi A L s q)) / 2 + pj A (ol A (qi A L (1 - s) q)) p + n < mr A (qi A L s q) (k + 1)
  --> F4 : ∀ A < 5, ∀ L < nL A, ∀ v < ns A, ∀ w < nw A, w < ns A ∨ tri L (ol A v) (ol A w) = 0 ∨ (∑ q ∈ range (nd A L), if qi A L 0 q = v ∧ qi A L 1 q = w then 1 else 0) = 1
  unfold OF; simp only [Of, lin2]
  --> ⊢ Dom ψ (fun u => ∑ i ∈ range (nJ A), ∑ e ∈ range (nw A), ∑ m ∈ range (nw A), (if i < nJ0 A then -fna A i * (fb A i e * fb A i m) else fnb A i * (fa A i e * fa A i m)) * if ol A e = ol A m then RF (pos A) (ol A e) (orb A e) (orb A m) u else 0) …
  refine Dom.sum _ fun j _ => ?_
  --> j : ℕ;  x✝ : j ∈ range (nJ A)
  --> ⊢ Dom ψ (fun u => ∑ e ∈ range (nw A), ∑ m ∈ range (nw A), (if j < nJ0 A then -fna A j * (fb A j e * fb A j m) else fnb A j * (fa A j e * fa A j m)) * …) …
  have h := sph_frame hψ (pos A) (nL A) (nw A) (ol A) (orb_good A) (fa A j) (fb A j) _ fun _ _ => rfl
  have e (L) (hL : L < nL A) (M) (hM : M < 2 * L + 1) : bv ψ A L M (fv A L · j) =
      ∑ v ∈ range (nw A), ∑ w ∈ range (nw A), (fa A j v * fb A j w) • Bv ψ (pos A) L M (ol A v) (orb A v) (ol A w) (orb A w) := by
    trans ∑ v ∈ range (nw A), ∑ w ∈ range (nw A), (∑ q ∈ range (nd A L), if qi A L 0 q = v ∧ qi A L 1 q = w then 1 else 0 : ℕ) •
      ((fa A j v * fb A j w) • Bv ψ (pos A) L M (ol A v) (orb A v) (ol A w) (orb A w))
    --> ⊢ (bv ψ A L M fun x => fv A L x j) = ∑ v ∈ range (nw A), ∑ w ∈ range (nw A), (∑ q ∈ range (nd A L), if qi A L 0 q = v ∧ qi A L 1 q = w then 1 else 0) • …
    · simp only [sum_smul]; rw [sum_rot]; refine sc fun q hq => ?_
      --> q : ℕ;  hq : q < nd A L
      --> ⊢ (fun x => fv A L x j) q • Bv ψ (pos A) L M (ol A (qi A L 0 q)) (orb A (qi A L 0 q)) (ol A (qi A L 1 q)) (orb A (qi A L 1 q)) = ∑ a ∈ range (nw A), ∑ b ∈ range (nw A), (if qi A L 0 q = a ∧ qi A L 1 q = b then 1 else 0) • (fa A j a * fb A j b) • Bv ψ (pos A) L M (ol A a) (orb A a) (ol A b) (orb A b)
      simp only [ite_and, ite_smul, zero_smul, one_smul, sum_ite_irrel, sum_const_zero, sum_ite_eq, mem_range, (F2 A hA L hL 0 two_pos q hq).1,
        (F2 A hA L hL 1 one_lt_two q hq).1, if_true, fv]
    --> ⊢ ∑ v ∈ range (nw A), ∑ w ∈ range (nw A), (∑ q ∈ range (nd A L), if qi A L 0 q = v ∧ qi A L 1 q = w then 1 else 0) • … = ∑ v ∈ range (nw A), ∑ w ∈ range (nw A), (fa A j v * fb A j w) • Bv ψ (pos A) L M (ol A v) (orb A v) (ol A w) (orb A w)
    · refine sc fun v _ => sc fun w hw => ?_
      --> v : ℕ;  x✝ : v < nw A;  w : ℕ;  hw : w < nw A
      --> ⊢ (∑ q ∈ range (nd A L), if qi A L 0 q = v ∧ qi A L 1 q = w then 1 else 0) • (fa A j v * fb A j w) • Bv ψ (pos A) L M (ol A v) (orb A v) (ol A w) (orb A w) = (fa A j v * fb A j w) • Bv ψ (pos A) L M (ol A v) (orb A v) (ol A w) (orb A w)
      by_cases hv : v < ns A
      swap; /-> hv : ¬v < ns A -/ simp [fa, hv]
      --> hv : v < ns A
      have := F4 A hA L hL v hv w hw
      --> this : w < ns A ∨ tri L (ol A v) (ol A w) = 0 ∨ (∑ q ∈ range (nd A L), if qi A L 0 q = v ∧ qi A L 1 q = w then 1 else 0) = 1
      rcases this with c | c | c
      --> c : w < ns A
      · simp [fb, c]
      --> c : tri L (ol A v) (ol A w) = 0
      · rw [show Bv .. = 0 from sum_eq_zero fun k hk => sum_eq_zero fun k' hk' => by
          --> k : ℕ;  hk : k ∈ range (2 * ol A v + 1);  k' : ℕ;  hk' : k' ∈ range (2 * ol A w + 1)
          --> ⊢ Ga L M (ol A v) k (ol A w) k' • Ev ψ (ob (pos A) (orb A v) (ol A v) k) (ob (pos A) (orb A w) (ol A w) k') = 0
          rw [Ga_zero hM (mem_range.1 hk) (mem_range.1 hk') (by rw [← tri_iff]; omega), zero_smul]]; /-> ⊢ … • (fa A j v * fb A j w) • 0 = (fa A j v * fb A j w) • 0 -/ simp
      --> c : (∑ q ∈ range (nd A L), if qi A L 0 q = v ∧ qi A L 1 q = w then 1 else 0) = 1
      · rw [c, one_smul]
  rw [sc fun L hL => sc fun M hM => by rw [e L hL M hM]]
  --> ⊢ Dom ψ … (… - (∑ i ∈ range (nL A), ∑ i_1 ∈ range (2 * i + 1), inner ℝ (∑ v ∈ range (nw A), ∑ w ∈ range (nw A), (fa A j v * fb A j w) • Bv ψ (pos A) i i_1 (ol A v) (orb A v) (ol A w) (orb A w)) (∑ v ∈ range (nw A), ∑ w ∈ range (nw A), (fa A j v * fb A j w) • Bv ψ (pos A) i i_1 (ol A v) (orb A v) (ol A w) (orb A w))) / 2)
  have na : fnorm (nw A) (ol A) (orb A) (fa A j) = fna A j := sc fun v _ => sc fun w _ => by rw [oS_eq]; /-> v : ℕ;  x✝¹ : v < nw A;  w : ℕ;  x✝ : w < nw A  ⊢ (if ol A v = ol A w then fa A j v * fa A j w else 0) * (zone (ol A v) * ov (ol A v) (orb A v) (orb A w)) = if ol A v = ol A w then fa A j v * fa A j w * (zone (ol A v) * if ol A v = ol A w then ov (ol A v) (orb A v) (orb A w) else 0) else 0 -/ split_ifs <;> simp
  have nb : fnorm (nw A) (ol A) (orb A) (fb A j) = fnb A j := sc fun v _ => sc fun w _ => by rw [oS_eq]; /-> v : ℕ;  x✝¹ : v < nw A;  w : ℕ;  x✝ : w < nw A  ⊢ (if ol A v = ol A w then fb A j v * fb A j w else 0) * (zone (ol A v) * ov (ol A v) (orb A v) (orb A w)) = if ol A v = ol A w then fb A j v * fb A j w * (zone (ol A v) * if ol A v = ol A w then ov (ol A v) (orb A v) (orb A w) else 0) else 0 -/ split_ifs <;> simp
  rw [na, nb] at h
  have l (a : ℕ → ℝ) (t : ℝ) := ((Lift.sum (range (nw A)) fun v _ => Lift.sum (range (nw A)) fun w _ =>
    (lift_RF hψ (pos A) (ol A v) (orb_good A v) (orb_good A w)).mul (if ol A v = ol A w then a v * a w else 0)).mul t).dom
  --> l : ∀ (a : ℕ → ℝ) (t : ℝ), Dom ψ (fun u => t * ∑ i ∈ range (nw A), ∑ i_1 ∈ range (nw A), (if ol A i = ol A i_1 then a i * a i_1 else 0) * RF (pos A) (ol A i) (orb A i) (orb A i_1) u) (t * ∑ i ∈ range (nw A), ∑ i_1 ∈ range (nw A), (if ol A i = ol A i_1 then a i * a i_1 else 0) * RR ψ (pos A) (ol A i) (orb A i) (orb A i_1))
  by_cases c : j < nJ0 A <;> simp only [c, if_true, if_false]
  --> c : j < nJ0 A
  --> ⊢ Dom ψ (fun u => ∑ x ∈ range (nw A), ∑ x_1 ∈ range (nw A), -fna A j * (fb A j x * fb A j x_1) * if ol A x = ol A x_1 then RF (pos A) (ol A x) (orb A x) (orb A x_1) u else 0) (0 - …)
  · exact (l (fb A j) (-fna A j)).mono (fun u _ => le_of_eq (by simp only [mul_sum]; exact sc fun _ _ => sc fun _ _ => by split_ifs <;> ring)) (by linarith [h.1])
  --> c : ¬j < nJ0 A
  --> ⊢ Dom ψ (fun u => ∑ x ∈ range (nw A), ∑ x_1 ∈ range (nw A), fnb A j * (fa A j x * fa A j x_1) * if ol A x = ol A x_1 then RF (pos A) (ol A x) (orb A x) (orb A x_1) u else 0) (8 * π * fna A j * fnb A j - …)
  · exact (l (fa A j) (fnb A j)).mono (fun u _ => le_of_eq (by simp only [mul_sum]; exact sc fun _ _ => sc fun _ _ => by split_ifs <;> ring)) (by linarith [h.2])

theorem dom_atom (c) : Dom ψ (fun u => ∑ l ∈ range (nL A), ∑ k ∈ range (2 * l + 1), quad (npr A l) (om A l) (gp A l k u)) (Var ψ c A / 2 + cAt A) := by
  have F1 := F.1 A hA
  --> F1 : ∀ w < nw A, ol A w < nL A ∧ 0 < eps A w ∧ ∀ p < npr A (ol A w), pe A (ol A w) p < siz 1 ∧ pj A (ol A w) p < mr A w 0
  refine ((((dom_modes F hψ hA c).mul (t := 1 / 2) (by norm_num)).add (dom_frames F hψ hA)).add (Dom.sum (range (nw A)) fun w hw =>
    (Dom.sum (range (2 * ol A w + 1)) fun k _ => dom_pauli hψ ((zsum_good A w (zco A w)).ob (pos A) (ol A w) k)).mul
      (t := 1 / (4 * eps A w)) (by have := (F1 w (mem_range.1 hw)).2.1; positivity))).mono (fun u hu => ?_) (le_of_eq ?_)
  --> u : Space → ℝ;  hu : Test u
  --> ⊢ … ≤ 1 / 2 * (2 * ∑ w ∈ range (nw A), RF (pos A) (ol A w) (orb A w) (zeta A w) u - OF A (Oc A) u) + OF A (Of A) u + ∑ i ∈ range (nw A), 1 / (4 * eps A i) * ∑ i_1 ∈ range (2 * ol A i + 1), ip (ob (pos A) (zsum A i (zco A i)) (ol A i) i_1) u ^ 2
  · trans ∑ w ∈ range (nw A), ∑ q ∈ range (npr A (ol A w)), eta A w q * RF (pos A) (ol A w) (orb A w) (prim A (ol A w) q) u
    --> ⊢ … ≤ ∑ w ∈ range (nw A), ∑ q ∈ range (npr A (ol A w)), eta A w q * RF (pos A) (ol A w) (orb A w) (prim A (ol A w) q) u
    · refine le_of_eq (Eq.trans ?_ ((scat (fun w hw => (F1 w (mem_range.1 hw)).1) fun w l => ∑ q ∈ range (npr A l), eta A w q *
        ∑ p ∈ range (npr A l), oc A w p * RF (pos A) l (prim A l q) (prim A l p) u).trans (sc fun w _ => sc fun q _ => ?_)))
      --> ⊢ … = ∑ w ∈ range (nL A), ∑ q ∈ range (nw A), if ol A q = w then ∑ q_1 ∈ range (npr A w), eta A q q_1 * ∑ p ∈ range (npr A w), oc A q p * RF (pos A) w (prim A w q_1) (prim A w p) u else 0
      · refine sc fun l _ => ?_
        --> l : ℕ;  x✝ : l < nL A
        --> ⊢ … = ∑ q ∈ range (nw A), if ol A q = l then ∑ q_1 ∈ range (npr A l), eta A q q_1 * ∑ p ∈ range (npr A l), oc A q p * RF (pos A) l (prim A l q_1) (prim A l p) u else 0
        unfold om; simp only [quad_sum]; rw [sum_comm]; refine sc fun w _ => ?_
        --> w : ℕ;  x✝ : w < nw A
        --> ⊢ ∑ x ∈ range (2 * l + 1), quad (npr A l) (fun i j => if ol A w = l then oc A w i * eta A w j else 0) (gp A l x u) = if ol A w = l then ∑ q ∈ range (npr A l), eta A w q * ∑ p ∈ range (npr A l), oc A w p * RF (pos A) l (prim A l q) (prim A l p) u else 0
        split_ifs
        --> h✝ : ol A w = l
        --> ⊢ ∑ x ∈ range (2 * l + 1), quad (npr A l) (fun i j => oc A w i * eta A w j) (gp A l x u) = …
        · simp only [quad, RF, mul_sum]; rw [sum_rot]; refine sc fun q _ => ?_
          --> q : ℕ;  x✝ : q < npr A l
          --> ⊢ ∑ a ∈ range (2 * l + 1), ∑ b ∈ range (npr A l), gp A l a u b * (oc A w b * eta A w q) * gp A l a u q = ∑ x ∈ range (npr A l), ∑ i ∈ range (2 * l + 1), eta A w q * (oc A w x * (ip (ob (pos A) (prim A l q) l i) u * ip (ob (pos A) (prim A l x) l i) u))
          rw [sum_comm]; /-> ⊢ ∑ y ∈ range (npr A l), ∑ x ∈ range (2 * l + 1), gp A l x u y * (oc A w y * eta A w q) * gp A l x u q = … -/ exact sc fun _ _ => sc fun _ _ => by simp only [gp]; /-> x✝² : x✝³ < npr A l;  x✝ : x✝¹ < 2 * l + 1  ⊢ ip (ob (pos A) (prim A l x✝³) l x✝¹) u * (oc A w x✝³ * eta A w q) * ip (ob (pos A) (prim A l q) l x✝¹) u = eta A w q * (oc A w x✝³ * (ip (ob (pos A) (prim A l q) l x✝¹) u * ip (ob (pos A) (prim A l x✝³) l x✝¹) u)) -/ ring
        --> h✝ : ¬ol A w = l  ⊢ ∑ x ∈ range (2 * l + 1), quad (npr A l) (fun i j => 0) (gp A l x u) = 0
        · simp [quad]
      --> w : ℕ;  x✝¹ : w < nw A;  q : ℕ;  x✝ : q < npr A (ol A w)
      --> ⊢ eta A w q * ∑ p ∈ range (npr A (ol A w)), oc A w p * RF (pos A) (ol A w) (prim A (ol A w) q) (prim A (ol A w) p) u = …
      · rw [← RF_lin _ _ _ hu _ _ (prim_good _ _), RF_comm]; /-> ⊢ eta A w q * RF (pos A) (ol A w) (fun r => ∑ i ∈ range (npr A (ol A w)), oc A w i * prim A (ol A w) i r) (prim A (ol A w) q) u = … -/ rfl
    --> ⊢ ∑ w ∈ range (nw A), ∑ q ∈ range (npr A (ol A w)), eta A w q * RF (pos A) (ol A w) (orb A w) (prim A (ol A w) q) u ≤ …
    simp only [OF, mul_sub, mul_sum, ← sum_sub_distrib, ← sum_add_distrib]; refine sle fun w hw => ?_
    --> w : ℕ;  hw : w < nw A
    --> ⊢ … ≤ (1 / 2 * (2 * …) - ∑ i ∈ range (nw A), 1 / 2 * (Oc A w i * if ol A w = ol A i then RF (pos A) (ol A w) (orb A w) (orb A i) u else 0) + ∑ w_1 ∈ range (nw A), Of A w w_1 * if ol A w = ol A w_1 then RF (pos A) (ol A w) (orb A w) (orb A w_1) u else 0) + ∑ i ∈ range (2 * ol A w + 1), 1 / (4 * eps A w) * ip (ob (pos A) (zsum A w (zco A w)) (ol A w) i) u ^ 2
    have e1 : RF (pos A) (ol A w) (orb A w) (zeta A w) u = RF (pos A) (ol A w) (orb A w) (zsum A w (zco A w)) u +
        ∑ p ∈ range (npr A (ol A w)), fit A w p * RF (pos A) (ol A w) (orb A w) (prim A (ol A w) p) u := by
      rw [funext (zeta_eq F hA hw), ← RF_lin _ _ _ hu _ _ (prim_good _ _)]
      --> ⊢ RF (pos A) (ol A w) (orb A w) (fun x => zsum A w (zco A w) x + ∑ p ∈ range (npr A (ol A w)), fit A w p * prim A (ol A w) p x) u = … + RF (pos A) (ol A w) (orb A w) (fun r => ∑ i ∈ range (npr A (ol A w)), fit A w i * prim A (ol A w) i r) u
      simpa using RF_sum (pos A) (ol A w) (orb A w) hu univ (f := ![zsum A w (zco A w), fun r => ∑ p ∈ range (npr A (ol A w)), fit A w p * prim A (ol A w) p r])
        (Fin.forall_fin_two.2 ⟨zsum_good .., show Good fun r => ∑ p ∈ range (npr A (ol A w)), fit A w p * prim A (ol A w) p r from .sum _ fun _ => (prim_good ..).smul _⟩)
    have e2 (v) (c : ol A w = ol A v) : ∑ p ∈ range (npr A (ol A w)), oc A v p * RF (pos A) (ol A w) (orb A w) (prim A (ol A w) p) u =
        RF (pos A) (ol A w) (orb A w) (orb A v) u := by rw [← RF_lin _ _ _ hu _ _ (prim_good _ _), c]; /-> ⊢ RF (pos A) (ol A v) (orb A w) (fun r => ∑ i ∈ range (npr A (ol A v)), oc A v i * prim A (ol A v) i r) u = RF (pos A) (ol A v) (orb A w) (orb A v) u -/ rfl
    have e3 : 0 ≤ eps A w * RF (pos A) (ol A w) (orb A w) (orb A w) u + RF (pos A) (ol A w) (orb A w) (zsum A w (zco A w)) u +
        ∑ k ∈ range (2 * ol A w + 1), 1 / (4 * eps A w) * ip (ob (pos A) (zsum A w (zco A w)) (ol A w) k) u ^ 2 := by
      simp only [RF, mul_sum, ← sum_add_distrib]; refine sum_nonneg fun k _ => ?_
      --> k : ℕ;  x✝ : k ∈ range (2 * ol A w + 1)
      --> ⊢ 0 ≤ eps A w * (ip (ob (pos A) (orb A w) (ol A w) k) u * ip (ob (pos A) (orb A w) (ol A w) k) u) + ip (ob (pos A) (orb A w) (ol A w) k) u * … + 1 / (4 * eps A w) * ip (ob (pos A) (zsum A w (zco A w)) (ol A w) k) u ^ 2
      have := (F1 w hw).2.1
      --> this : 0 < eps A w
      have i (a b : ℝ) : eps A w * (a * a) + a * b + 1 / (4 * eps A w) * b ^ 2 = (2 * eps A w * a + b) ^ 2 / (4 * eps A w) := by field_simp; /-> ⊢ eps A w * a * (eps A w * a + b) * 4 + b ^ 2 = (eps A w * a * 2 + b) ^ 2 -/ ring
      rw [i]; /-> ⊢ 0 ≤ (2 * eps A w * … + …) ^ 2 / (4 * eps A w) -/ positivity
    simp only [eta, add_mul, sub_mul, sum_add_distrib, sum_sub_distrib, mul_assoc (eps A w), sum_mul]
    --> ⊢ ∑ x ∈ range (npr A (ol A w)), fit A w x * RF (pos A) (ol A w) (orb A w) (prim A (ol A w) x) u - ∑ x ∈ range (npr A (ol A w)), eps A w * (oc A w x * RF (pos A) (ol A w) (orb A w) (prim A (ol A w) x) u) + ∑ x ∈ range (npr A (ol A w)), ∑ i ∈ range (nw A), Ot A w i * oc A i x * RF (pos A) (ol A w) (orb A w) (prim A (ol A w) x) u ≤ …
    rw [← mul_sum, e2 w rfl, sum_comm, e1]
    --> ⊢ … - eps A w * RF (pos A) (ol A w) (orb A w) (orb A w) u + ∑ y ∈ range (nw A), ∑ x ∈ range (npr A (ol A w)), Ot A w y * oc A y x * … ≤ (1 / 2 * (2 * (RF (pos A) (ol A w) (orb A w) (zsum A w (zco A w)) u + ∑ p ∈ range (npr A (ol A w)), fit A w p * RF (pos A) (ol A w) (orb A w) (prim A (ol A w) p) u)) - … + …) + …
    have e4 : ∑ v ∈ range (nw A), ∑ p ∈ range (npr A (ol A w)), Ot A w v * oc A v p * RF (pos A) (ol A w) (orb A w) (prim A (ol A w) p) u =
        ∑ v ∈ range (nw A), (Of A w v * (if ol A w = ol A v then RF (pos A) (ol A w) (orb A w) (orb A v) u else 0) -
          1 / 2 * (Oc A w v * if ol A w = ol A v then RF (pos A) (ol A w) (orb A w) (orb A v) u else 0)) := sc fun v _ => by
      --> v : ℕ;  x✝ : v < nw A
      --> ⊢ ∑ p ∈ range (npr A (ol A w)), Ot A w v * oc A v p * … = (Of A w v * if ol A w = ol A v then RF (pos A) (ol A w) (orb A w) (orb A v) u else 0) - 1 / 2 * (Oc A w v * if ol A w = ol A v then RF (pos A) (ol A w) (orb A w) (orb A v) u else 0)
      simp only [mul_assoc, ← mul_sum, Ot]; split_ifs with c
      --> c : ol A w = ol A v
      --> ⊢ (Of A w v - Oc A w v / 2) * ∑ i ∈ range (npr A (ol A w)), oc A v i * RF (pos A) (ol A w) (orb A w) (prim A (ol A w) i) u = Of A w v * … - 1 / 2 * (Oc A w v * …)
      · rw [e2 v c]; /-> ⊢ (Of A w v - Oc A w v / 2) * … = Of A w v * … - 1 / 2 * (Oc A w v * RF (pos A) (ol A w) (orb A w) (orb A v) u) -/ ring
      --> c : ¬ol A w = ol A v
      --> ⊢ 0 * ∑ i ∈ range (npr A (ol A w)), oc A v i * RF (pos A) (ol A w) (orb A w) (prim A (ol A w) i) u = Of A w v * 0 - 1 / 2 * (Oc A w v * 0)
      · simp
    rw [e4, sum_sub_distrib]; /-> ⊢ … + ((∑ x ∈ range (nw A), Of A w x * if ol A w = ol A x then RF (pos A) (ol A w) (orb A w) (orb A x) u else 0) - ∑ x ∈ range (nw A), 1 / 2 * (Oc A w x * if ol A w = ol A x then RF (pos A) (ol A w) (orb A w) (orb A x) u else 0)) ≤ … -/ linarith
  · rw [sc (n := nw A) (g := fun w => (2 * (ol A w : ℝ) + 1) * res2 A w / (2 * eps A w)) fun w hw => by
      --> w : ℕ;  hw : w < nw A
      --> ⊢ 1 / (4 * eps A w) * ∑ i ∈ range (2 * ol A w + 1), 2 * ip (ob (pos A) (zsum A w (zco A w)) (ol A w) i) (ob (pos A) (zsum A w (zco A w)) (ol A w) i) = (2 * ↑(ol A w) + 1) * res2 A w / (2 * eps A w)
      rw [sc fun k hk => by rw [ip_ob (zsum_good ..) (zsum_good ..) _ hk hk, if_pos ⟨rfl, rfl⟩, res2_eq F hA hw]]; simp; /-> ⊢ (eps A w)⁻¹ * 4⁻¹ * ((2 * ↑(ol A w) + 1) * (2 * res2 A w)) = (2 * ↑(ol A w) + 1) * res2 A w / (2 * eps A w) -/ ring]
    rw [sum_sub_distrib, ← sum_div, cAt]; ring
end
end W
end
end

-- Module Ke
def Ke.Facts : Prop :=
  (∀ «k» : ℕ, «k» < Numerics.«nG» → ((0 : ℝ) < (Numerics.«gw» «k»))) ∧
  (∀ «A» : ℕ, «A» < (5 : ℕ) → (∀ «k» : ℕ, «k» < (Numerics.«nT» «A») → (∀ «h» : ℕ, «h» < (24 : ℕ) → ((0 : ℝ) ≤ (Numerics.«tw» «A» «k» «h»))))) ∧
  (((0 : ℝ) ≤ (Numerics.«par» (2 : ℕ))) ∧ (((Numerics.«Ktop» … (the rest restates the numerics in Lean)
section
noncomputable section
namespace W
open QM Finset Real MeasureTheory Numerics

def Qn (N : ℕ) (s : ℝ) : ℝ := exp (-s) * ∑ n ∈ range (N + 1), s ^ n / n.factorial
theorem Qn_deriv (N s) : HasDerivAt (Qn N) (-(exp (-s) * (s ^ N / N.factorial))) s := by
  have e := (hasDerivAt_neg' s).exp
  --> e : HasDerivAt (fun x => rexp (-x)) (rexp (-s) * -1) s
  induction N with
  --> ⊢ HasDerivAt (Qn 0) (-(rexp (-s) * (s ^ 0 / ↑(Nat.factorial 0)))) s
  | zero => unfold Qn; /-> ⊢ HasDerivAt (fun s => rexp (-s) * ∑ n ∈ range (0 + 1), s ^ n / ↑n.factorial) … s -/ simpa using e
  | succ N ih =>
    --> ih : HasDerivAt (Qn N) (-(rexp (-s) * (s ^ N / ↑N.factorial))) s
    --> ⊢ HasDerivAt (Qn (N + 1)) (-(rexp (-s) * (s ^ (N + 1) / ↑(N + 1).factorial))) s
    refine ((ih.fun_add (e.fun_mul ((hasDerivAt_pow (N + 1) s).div_const (N + 1).factorial))).congr_deriv ?_).congr_of_eventuallyEq (.of_forall fun s => ?_)
    --> ⊢ -(rexp (-s) * (s ^ N / ↑N.factorial)) + (rexp (-s) * -1 * (s ^ (N + 1) / ↑(N + 1).factorial) + rexp (-s) * (↑(N + 1) * s ^ (N + 1 - 1) / ↑(N + 1).factorial)) = -…
    · rw [Nat.factorial_succ, Nat.add_sub_cancel]; push_cast; field_simp; /-> ⊢ -(s ^ N * (↑N + 1)) + (-s ^ (N + 1) + s ^ N * (↑N + 1)) = -s ^ (N + 1) -/ ring
    --> e : HasDerivAt (fun x => rexp (-x)) (rexp (-s✝) * -1) s✝
    --> ih : HasDerivAt (Qn N) (-(rexp (-s✝) * (s✝ ^ N / ↑N.factorial))) s✝
    --> ⊢ Qn (N + 1) s = (fun i => Qn N i + rexp (-i) * (i ^ (N + 1) / ↑(N + 1).factorial)) s
    · simp only [Qn]; /-> ⊢ rexp (-s) * ∑ n ∈ range (N + 1 + 1), s ^ n / ↑n.factorial = rexp (-s) * ∑ n ∈ range (N + 1), s ^ n / ↑n.factorial + rexp (-s) * (s ^ (N + 1) / ↑(N + 1).factorial) -/ rw [sum_range_succ, mul_add]
theorem Qn_le (h : ℕ) {d s : ℝ} (hd : 0 ≤ d) (c : d = 0 ∨ d ≤ s) : Qn (2 * h + 1) s ≤ Qn (2 * h + 1) d := by
  have co : Continuous (Qn (2 * h + 1)) := continuous_iff_continuousAt.2 fun s => (Qn_deriv _ s).continuousAt
  rcases le_or_gt d s with e | e
  --> e : d ≤ s
  · refine antitoneOn_of_hasDerivWithinAt_nonpos (convex_Ici 0) co.continuousOn (fun x _ => (Qn_deriv _ x).hasDerivWithinAt) (fun x hx => ?_) hd (hd.trans e) e
    --> x : ℝ;  hx : x ∈ interior (Set.Ici 0)
    --> ⊢ -(rexp (-x) * (x ^ (2 * h + 1) / ↑(2 * h + 1).factorial)) ≤ 0
    have : 0 ≤ x := interior_subset (s := Set.Ici 0) hx
    exact neg_nonpos.2 (by positivity)
  --> e : s < d
  · obtain rfl := c.resolve_right e.not_ge
    --> hd : 0 ≤ 0;  c : 0 = 0 ∨ 0 ≤ s;  e : s < 0  ⊢ Qn (2 * h + 1) s ≤ Qn (2 * h + 1) 0
    refine monotoneOn_of_hasDerivWithinAt_nonneg (convex_Iic 0) co.continuousOn (fun x _ => (Qn_deriv _ x).hasDerivWithinAt) (fun x hx => ?_) e.le (le_refl (0 : ℝ)) e.le
    --> x : ℝ;  hx : x ∈ interior (Set.Iic 0)
    --> ⊢ 0 ≤ -(rexp (-x) * (x ^ (2 * h + 1) / ↑(2 * h + 1).factorial))
    have : x ≤ 0 := interior_subset (s := Set.Iic 0) hx
    exact neg_nonneg.2 (mul_nonpos_of_nonneg_of_nonpos (exp_pos _).le (div_nonpos_of_nonpos_of_nonneg (Odd.pow_nonpos ⟨h, rfl⟩ this) (by positivity)))
def KT (A k : ℕ) (x y : Space) : ℝ :=
  gs (ex (xe (8 + k))) (pos A) x * gs (ex (xe (8 + k))) (pos A) y * ∑ n ∈ range 48, tp A k n * inner ℝ (x - pos A) (y - pos A) ^ n
def KG (x y : Space) : ℝ := ∑ k ∈ range nG, gw k * exp (-ex (ge k) * ‖x - y‖ ^ 2)
def KK (x y : Space) : ℝ := KG x y + ∑ A ∈ range 5, ∑ k ∈ range (nT A), KT A k x y
theorem sum_lt_ite {n m : ℕ} (h : m ≤ n) (f : ℕ → ℝ) : ∑ i ∈ range n, (if i < m then f i else 0) = ∑ i ∈ range m, f i := by
  rw [← sum_filter]; congr 1; ext; simp; omega
theorem srch_ok (d) (k : ℕ) : ∀ j, (j = 0 ∨ dms j ≤ d) → srch k j d = 0 ∨ dms (srch k j d) ≤ d := by
  induction k with
  --> ⊢ ∀ (j : ℕ), j = 0 ∨ dms j ≤ d → srch 0 j d = 0 ∨ dms (srch 0 j d) ≤ d
  | zero => intro j h; /-> j : ℕ;  h : j = 0 ∨ dms j ≤ d -/ rwa [srch, if_pos rfl]
  --> ih : ∀ (j : ℕ), j = 0 ∨ dms j ≤ d → srch k j d = 0 ∨ dms (srch k j d) ≤ d
  --> ⊢ ∀ (j : ℕ), j = 0 ∨ dms j ≤ d → srch (k + 1) j d = 0 ∨ dms (srch (k + 1) j d) ≤ d
  | succ k ih => intro j h; rw [srch, if_neg (by omega)]; apply ih; split_ifs with c; /-> j : ℕ;  h : j = 0 ∨ dms j ≤ d;  c : dms (j + two (k + 1 - 1)) ≤ d  ⊢ j + two (k + 1 - 1) = 0 ∨ dms (j + two (k + 1 - 1)) ≤ d -/ exacts [.inr c, h]
theorem Y00 (x) : Y 0 0 x = hsc 0 0 := by simp [Y, solidHarmonic, legendreFactor, hsc, absm]
theorem Y00_pos : 0 < hsc 0 0 := by simp only [hsc, if_true]; /-> ⊢ 0 < √((2 * ↑0 + 1) * ↑(0 - absm 0 0).factorial / (4 * π * ↑(0 + absm 0 0).factorial)) -/ positivity

theorem conv_hi {a b : ℝ} (ha : 0 < a) (hb : 0 < b) (C x : Space) {l k} (h : k < 2 * l + 1) :
    HI (fun z => ob C (tm 0 a) l k z * gs b x z) (√(π / (a + b)) ^ 3 * (b / (a + b)) ^ l * ob C (tm 0 (a * b / (a + b))) l k x) := by
  refine ⟨(HI.ip ((tm_good 0 ha).ob C l k) (by unfold gs; fun_prop (disch := positivity))).1, ?_⟩
  --> ⊢ ∫ (x_1 : Space), … x_1 = … * ob C (tm 0 (a * b / (a + b))) l k x
  rw [← integral_add_right_eq_self _ C]
  --> ⊢ ∫ (x_1 : Space), ob C (tm 0 a) l k (x_1 + C) * gs b x (x_1 + C) ∂volume = …
  trans ∫ z, exp (-(a * b / (a + b)) * ‖x - C‖ ^ 2) * (Y l k z * exp (-(a + b) * ‖z - (b / (a + b)) • (x - C)‖ ^ 2))
  --> ⊢ … = ∫ (z : Space), rexp (-(a * b / (a + b)) * ‖x - C‖ ^ 2) * (Y l k z * rexp (-(a + b) * ‖z - (b / (a + b)) • (x - C)‖ ^ 2))
  · congr 1; ext z; simp only [ob, tm, gs, add_sub_cancel_right, pow_zero, one_mul]
    --> z : Space  ⊢ rexp (-a * ‖z‖ ^ 2) * Y l k z * rexp (-b * ‖z + C - x‖ ^ 2) = …
    rw [mul_right_comm, mul_comm (Y l k z), ← mul_assoc, ← exp_add, ← exp_add]; congr 2
    --> ⊢ -a * ‖z‖ ^ 2 + -b * ‖z + C - x‖ ^ 2 = -(a * b / (a + b)) * ‖x - C‖ ^ 2 + -(a + b) * ‖z - (b / (a + b)) • (x - C)‖ ^ 2
    simp only [Sphere.norm_sq, PiLp.sub_apply, PiLp.add_apply, PiLp.smul_apply, smul_eq_mul]; field_simp; ring
  --> ⊢ ∫ (z : Space), rexp (-(a * b / (a + b)) * ‖x - C‖ ^ 2) * (Y l k z * rexp (-(a + b) * ‖z - (b / (a + b)) • (x - C)‖ ^ 2)) = …
  · rw [integral_const_mul, mean_value (add_pos ha hb) _ l (Y_harm h) (Y_isP h), Y_smul h]; simp only [ob, tm]; /-> ⊢ … * (√(π / (a + b)) ^ 3 * ((b / (a + b)) ^ l * Y l k (x - C))) = … * ((‖x - C‖ ^ 2) ^ 0 * rexp (-(a * b / (a + b)) * ‖x - C‖ ^ 2) * Y l k (x - C)) -/ ring

def vs (x : Config 28) (A L M k n : ℕ) : ℝ := ∑ i, ob (pos A) (tm n (ex (xe k))) L M (x i)
def JA (A : ℕ) (r : ℝ) : ℝ := ∑ k ∈ range (nT A), (∑ n ∈ range (nn A 0 (8 + k)), hsc 0 0 * ty A k n * tm n (ex (xe (8 + k))) r +
  ∑ n ∈ range 48, -tp A k n / 2 * tm n (2 * ex (xe (8 + k))) r)

variable (F : Ke.Facts)
include F
theorem tp_nonneg {A k} (hA : A < 5) (hk : k < nT A) (n) : 0 ≤ tp A k n := by
  have := ex_pos (xe (8 + k))
  --> this : 0 < ex (xe (8 + k))
  refine div_nonneg (mul_nonneg (sum_nonneg fun h hh => ?_) (by positivity)) (by positivity)
  --> h : ℕ;  hh : h ∈ range 24  ⊢ 0 ≤ if n < 2 * h + 2 then tw A k h else 0
  split_ifs; /-> h✝ : n < 2 * h + 2  ⊢ 0 ≤ tw A k h -/ exacts [F.2.1 A hA k hk h (mem_range.1 hh), le_rfl]
theorem Qf_nonneg {A k} (hA : A < 5) (hk : k < nT A) (j) : 0 ≤ Qf A k j :=
  mul_nonneg (exp_pos _).le (sum_nonneg fun n _ => mul_nonneg (tp_nonneg F hA hk n) (by unfold dms; /-> ⊢ 0 ≤ ((↑j / 128) ^ 2) ^ n -/ positivity))
theorem KT_le {A k j} (hA : A < 5) (hk : k < nT A) (x y) (h : j = 0 ∨ dms j ≤ inner ℝ (x - pos A) (y - pos A)) :
    KT A k x y ≤ Qf A k j * exp (-ex (xe (8 + k)) * ‖x - y‖ ^ 2) := by
  have t := ex_pos (xe (8 + k))
  --> t : 0 < ex (xe (8 + k))
  have e (d : ℝ) : exp (-(2 * ex (xe (8 + k)) * d)) * ∑ n ∈ range 48, tp A k n * d ^ n = ∑ h ∈ range 24, tw A k h * Qn (2 * h + 1) (2 * ex (xe (8 + k)) * d) := by
    simp only [tp, sum_mul, sum_div, mul_sum, Qn]; rw [sum_comm]; refine sc fun h hh => ?_
    --> h : ℕ;  hh : h < 24
    --> ⊢ ∑ x ∈ range 48, rexp (-(2 * ex (xe (8 + k)) * d)) * ((if x < 2 * h + 2 then tw A k h else 0) * (2 * ex (xe (8 + k))) ^ x / ↑x.factorial * d ^ x) = ∑ i ∈ range (2 * h + 1 + 1), tw A k h * (rexp (-(2 * ex (xe (8 + k)) * d)) * ((2 * ex (xe (8 + k)) * d) ^ i / ↑i.factorial))
    rw [← sum_lt_ite (show 2 * h + 1 + 1 ≤ 48 by omega)]; /-> ⊢ … = ∑ i ∈ range 48, if i < 2 * h + 1 + 1 then … else 0 -/ exact sc fun n _ => by split_ifs <;> ring
  trans (∑ h ∈ range 24, tw A k h * Qn (2 * h + 1) (2 * ex (xe (8 + k)) * inner ℝ (x - pos A) (y - pos A))) * exp (-ex (xe (8 + k)) * ‖x - y‖ ^ 2)
  --> ⊢ KT A k x y ≤ (∑ h ∈ range 24, tw A k h * Qn (2 * h + 1) (2 * ex (xe (8 + k)) * inner ℝ (x - pos A) (y - pos A))) * …
  · rw [← e, KT, mul_right_comm (exp _), gs, gs, ← exp_add, ← exp_add, ← sub_sub_sub_cancel_right x y (pos A), norm_sub_sq_real (x - pos A)]
    --> ⊢ rexp (-ex (xe (8 + k)) * ‖x - pos A‖ ^ 2 + -ex (xe (8 + k)) * ‖y - pos A‖ ^ 2) * ∑ n ∈ range 48, tp A k n * inner ℝ (x - pos A) (y - pos A) ^ n ≤ rexp (-… + -ex (xe (8 + k)) * (‖x - pos A‖ ^ 2 - 2 * inner ℝ (x - pos A) (y - pos A) + ‖y - pos A‖ ^ 2)) * ∑ n ∈ range 48, tp A k n * inner ℝ (x - pos A) (y - pos A) ^ n
    exact le_of_eq (by congr 2; /-> ⊢ -ex (xe (8 + k)) * ‖x - pos A‖ ^ 2 + -ex (xe (8 + k)) * ‖y - pos A‖ ^ 2 = … + … -/ ring)
  --> ⊢ (∑ h ∈ range 24, tw A k h * Qn (2 * h + 1) (2 * ex (xe (8 + k)) * inner ℝ (x - pos A) (y - pos A))) * … ≤ Qf A k j * rexp (-ex (xe (8 + k)) * ‖x - y‖ ^ 2)
  · rw [Qf, e]; refine mul_le_mul_of_nonneg_right (sle fun i hi => mul_le_mul_of_nonneg_left (Qn_le i (by unfold dms; positivity) ?_) (F.2.1 A hA k hk i hi)) (exp_pos _).le
    --> i : ℕ;  hi : i < 24
    --> ⊢ 2 * ex (xe (8 + k)) * dms j = 0 ∨ 2 * ex (xe (8 + k)) * dms j ≤ 2 * ex (xe (8 + k)) * inner ℝ (x - pos A) (y - pos A)
    exact h.imp (fun h => by simp [h, dms]) fun h => by gcongr

theorem KK_le {x y} (ne : x ≠ y) : KK x y ≤ yuk ‖x - y‖ + par 2 := by
  have hr : 0 < ‖x - y‖ := norm_pos_iff.2 (sub_ne_zero.2 ne)
  obtain ⟨p, t0, t1, c⟩ := F.2.2.1
  --> p : 0 ≤ par 2;  t0 : Ktop 0 ≤ yk (km 0);  t1 : Ktop (km 2500) ≤ par 2
  --> c : ∀ i < 2500, ∀ z < 1300, ∀ e < 2, ∑ A ∈ range 5, Kv A i e (srch (min 10 (10 * nT A)) 0 (zd2 A z - km2 i)) ≤ Kg i e
  have kp (i) : 0 < km i := by unfold km; /-> ⊢ 0 < 1e-3 * rexp (↑i / 200) -/ positivity
  have top {a} (ha : 0 ≤ a) (h : a ≤ ‖x - y‖) : KK x y ≤ Ktop a :=
    add_le_add (sle fun k hk => mul_le_mul_of_nonneg_left (g_anti (ex_pos _) ha h) (F.1 k hk).le) (sle fun A hA => sle fun k hk =>
      (KT_le F hA hk x y (.inl rfl)).trans (mul_le_mul_of_nonneg_left (g_anti (ex_pos _) ha h) (Qf_nonneg F hA hk _)))
  rcases le_total ‖x - y‖ (km 0) with a | a
  --> a : ‖x - y‖ ≤ km 0
  · exact (top le_rfl hr.le).trans (t0.trans (le_add_of_le_of_nonneg (yuk_anti hr a) p))
  --> a : km 0 ≤ ‖x - y‖
  rcases le_total (km 2500) ‖x - y‖ with b | b
  --> b : km 2500 ≤ ‖x - y‖
  · linarith [top (kp _).le b, yuk_pos hr]
  --> b : ‖x - y‖ ≤ km 2500
  obtain ⟨i, hi, h⟩ := exists_mesh_cell km (m := 2500) (by norm_num) ⟨a, b⟩
  --> i : ℕ;  hi : i < 2500;  h : ‖x - y‖ ∈ Set.Icc (km i) (km (i + 1))
  obtain ⟨z, hz, d⟩ := zd_ex ((1 / 2 : ℝ) • (x + y))
  --> z : ℕ;  hz : z < 1300;  d : ∀ (A : ℕ), zd A z ≤ ‖(1 / 2) • (x + y) - pos A‖
  have c0 := c i hi z hz 0 two_pos; have c1 := c i hi z hz 1 one_lt_two
  --> c0 : ∑ A ∈ range 5, Kv A i 0 (srch (min 10 (10 * nT A)) 0 (zd2 A z - km2 i)) ≤ Kg i 0
  --> c1 : ∑ A ∈ range 5, Kv A i 1 (srch (min 10 (10 * nT A)) 0 (zd2 A z - km2 i)) ≤ Kg i 1
  rw [Kg, le_sub_iff_add_le'] at c0 c1
  --> c0 : ∑ k ∈ range nG, gw k * ghi (ex (ge k)) (km i) (km (i + 1)) (km (i + 0)) + … ≤ vlo (km i) (km (i + 0)) + par 2
  --> c1 : ∑ k ∈ range nG, gw k * ghi (ex (ge k)) (km i) (km (i + 1)) (km (i + 1)) + … ≤ vlo (km i) (km (i + 1)) + par 2
  refine le_trans ?_ ((((Aff.sum (range nG) fun k => aff_ghi (gw k) (ex (ge k)) (km i) (km (i + 1))).add (.sum (range 5) fun A => .sum (range (nT A)) fun k =>
    aff_ghi (Qf A k (srch (min 10 (10 * nT A)) 0 (zd2 A z - km2 i))) (ex (xe (8 + k))) (km i) (km (i + 1)))).le (aff_vlo _ _) h c0 c1).trans (add_le_add_left (vlo_le (kp i) h.1) _))
  --> ⊢ KK x y ≤ ∑ i_1 ∈ range nG, gw i_1 * ghi (ex (ge i_1)) (km i) (km (i + 1)) ‖x - y‖ + ∑ i_1 ∈ range 5, ∑ i_2 ∈ range (nT i_1), Qf i_1 i_2 (srch (min 10 (10 * nT i_1)) 0 (zd2 i_1 z - km2 i)) * ghi (ex (xe (8 + i_2))) (km i) (km (i + 1)) ‖x - y‖
  refine add_le_add (sle fun k hk => mul_le_mul_of_nonneg_left (le_ghi (ex_pos _) (kp i) h.1 h.2) (F.1 k hk).le) (sle fun A hA => sle fun k hk =>
    (KT_le F hA hk x y ((srch_ok _ _ 0 (.inl rfl)).imp id fun e => e.trans ?_)).trans (mul_le_mul_of_nonneg_left (le_ghi (ex_pos _) (kp i) h.1 h.2) (Qf_nonneg F hA hk _)))
  --> A : ℕ;  hA : A < 5;  k : ℕ;  hk : k < nT A
  --> e : dms (srch (min 10 (10 * nT A)) 0 (zd2 A z - km2 i)) ≤ zd2 A z - km2 i
  --> ⊢ zd2 A z - km2 i ≤ inner ℝ (x - pos A) (y - pos A)
  have u := pow_le_pow_left₀ (zd_nonneg A z) (d A) 2
  --> u : zd A z ^ 2 ≤ ‖(1 / 2) • (x + y) - pos A‖ ^ 2
  have v := pow_le_pow_left₀ hr.le h.2 2
  --> v : ‖x - y‖ ^ 2 ≤ km (i + 1) ^ 2
  simp only [Sphere.norm_sq, PiLp.sub_apply, PiLp.add_apply, PiLp.smul_apply, smul_eq_mul] at u v
  --> u : zd A z ^ 2 ≤ (1 / 2 * (x.ofLp 0 + y.ofLp 0) - (pos A).ofLp 0) ^ 2 + (1 / 2 * (x.ofLp 1 + y.ofLp 1) - (pos A).ofLp 1) ^ 2 + (1 / 2 * (x.ofLp 2 + y.ofLp 2) - (pos A).ofLp 2) ^ 2
  --> v : (x.ofLp 0 - y.ofLp 0) ^ 2 + (x.ofLp 1 - y.ofLp 1) ^ 2 + (x.ofLp 2 - y.ofLp 2) ^ 2 ≤ km (i + 1) ^ 2
  simp only [zd2, km2, PiLp.inner_apply, Fin.sum_univ_three, PiLp.sub_apply, RCLike.inner_apply, conj_trivial]; /-> ⊢ zd A z ^ 2 - km (i + 1) ^ 2 / 4 ≤ (y.ofLp 0 - (pos A).ofLp 0) * (x.ofLp 0 - (pos A).ofLp 0) + (y.ofLp 1 - (pos A).ofLp 1) * (x.ofLp 1 - (pos A).ofLp 1) + (y.ofLp 2 - (pos A).ofLp 2) * (x.ofLp 2 - (pos A).ofLp 2) -/ linarith

theorem glob_leg {ι} (S : Finset ι) (s l k : ι → ℕ) (h : ∀ a ∈ S, oks (s a) = 1 ∧ k a < 2 * l a + 1) (y : ι → ℝ) (x : Config 28) :
    2 * ∑ a ∈ S, y a * ∑ i, ob (cpos (sp (s a))) (tm 0 (ex (se (s a)))) (l a) (k a) (x i) -
      ∑ a ∈ S, ∑ b ∈ S, y a * GJ (s a) (l a) (k a) (s b) (l b) (k b) * y b ≤ ∑ i, ∑ j, KG (x i) (x j) := by
  have ok (a) (ha : a ∈ S) := of_not_not (mt (fun c => if_neg (t := 1) (e := 0) c) (show oks (s a) ≠ 0 by simp [(h a ha).1]))
  --> ok : ∀ a ∈ S, sk (s a) ≠ 0 ∧ sk (s a) - 1 < nG ∧ ex (se (s a)) < sb (s a) ∧ 1e-6 ≤ ex (se (s a)) * sb (s a) / (sb (s a) - ex (se (s a)))
  have one (g) (hg : g < nG) : 2 * ∑ a ∈ S, (if sk (s a) - 1 = g then y a * ∑ i, ob (cpos (sp (s a))) (tm 0 (ex (se (s a)))) (l a) (k a) (x i) else 0) -
      ∑ a ∈ S, (if sk (s a) - 1 = g then ∑ b ∈ S, y a * GJ (s a) (l a) (k a) (s b) (l b) (k b) * y b else 0) ≤
      ∑ i, ∑ j, gw g * exp (-ex (ge g) * ‖x i - x j‖ ^ 2) := by
    have t := ex_pos (ge g); have w := F.1 g hg; have y0 := Y00_pos
    --> t : 0 < ex (ge g);  w : 0 < gw g;  y0 : 0 < hsc 0 0
    have hb : 0 < 2 * ex (ge g) := by positivity
    obtain ⟨c, hc⟩ : ∃ c, c = √(π / (2 * ex (ge g) + 2 * ex (ge g))) ^ 3 / gw g := ⟨_, rfl⟩
    have cp : 0 < c := by rw [hc]; /-> ⊢ 0 < √(π / (2 * ex (ge g) + 2 * ex (ge g))) ^ 3 / gw g -/ positivity
    let u (a) := if sk (s a) - 1 = g then y a * jn (s a) (l a) else 0
    have H1 := (HI.sum S fun a ha => HI.sum univ fun i _ => (conv_hi (sx_pos (s a)) hb (cpos (sp (s a))) (x i) (h a ha).2).mul (u a)).mul 2
    --> H1 : HI (fun x_1 => 2 * ∑ i ∈ S, ∑ i_1, u i * (ob (cpos (sp (s i))) (tm 0 (sx (s i))) (l i) (k i) x_1 * gs (2 * ex (ge g)) (x i_1) x_1)) (2 * ∑ i ∈ S, ∑ i_1, u i * (√(π / (sx (s i) + 2 * ex (ge g))) ^ 3 * (2 * ex (ge g) / (sx (s i) + 2 * ex (ge g))) ^ l i * ob (cpos (sp (s i))) (tm 0 (sx (s i) * (2 * ex (ge g)) / (sx (s i) + 2 * ex (ge g)))) (l i) (k i) (x i_1)))
    have H2 := (HI.sum S fun a ha => HI.sum S fun b hb => (Mat_hi 0 (s a) 0 (s b) 0 (h a ha).2 (h b hb).2).mul (u a * u b)).mul c
    --> H2 : HI (fun x => c * ∑ i ∈ S, ∑ i_1 ∈ S, u i * u i_1 * (fn (s i) (l i) (k i) 0 x * (Wf 0 x * fn (s i_1) (l i_1) (k i_1) 0 x))) (c * ∑ i ∈ S, ∑ i_1 ∈ S, u i * u i_1 * Mat 0 (s i) (l i) (k i) 0 (s i_1) (l i_1) (k i_1) 0)
    have H3 := (HI.sum univ fun i _ => HI.sum univ fun j _ => (conv_hi hb hb (x j) (x i) (l := 0) (k := 0) one_pos).mul (hsc 0 0)⁻¹).mul c⁻¹
    --> H3 : HI (fun x_1 => c⁻¹ * ∑ i, ∑ i_1, (hsc 0 0)⁻¹ * (ob (x i_1) (tm 0 (2 * ex (ge g))) 0 0 x_1 * gs (2 * ex (ge g)) (x i) x_1)) (c⁻¹ * ∑ i, ∑ i_1, (hsc 0 0)⁻¹ * (√(π / (2 * ex (ge g) + 2 * ex (ge g))) ^ 3 * (2 * ex (ge g) / (2 * ex (ge g) + 2 * ex (ge g))) ^ 0 * ob (x i_1) (tm 0 (2 * ex (ge g) * (2 * ex (ge g)) / (2 * ex (ge g) + 2 * ex (ge g)))) 0 0 (x i)))
    refine le_trans (le_of_eq ?_) (((H1.sub H2).le H3 fun z => ?_).trans (le_of_eq ?_))
    --> ⊢ … = 2 * ∑ i ∈ S, ∑ i_1, u i * (√(π / (sx (s i) + 2 * ex (ge g))) ^ 3 * (2 * ex (ge g) / (sx (s i) + 2 * ex (ge g))) ^ l i * ob (cpos (sp (s i))) (tm 0 (sx (s i) * (2 * ex (ge g)) / (sx (s i) + 2 * ex (ge g)))) (l i) (k i) (x i_1)) - c * ∑ i ∈ S, ∑ i_1 ∈ S, u i * u i_1 * Mat 0 (s i) (l i) (k i) 0 (s i_1) (l i_1) (k i_1) 0
    · rw [mul_sum _ _ c]; congr 1
      --> ⊢ (2 * ∑ a ∈ S, if sk (s a) - 1 = g then y a * ∑ i, ob (cpos (sp (s a))) (tm 0 (ex (se (s a)))) (l a) (k a) (x i) else 0) = 2 * ∑ i ∈ S, ∑ i_1, u i * (√(π / (sx (s i) + 2 * ex (ge g))) ^ 3 * (2 * ex (ge g) / (sx (s i) + 2 * ex (ge g))) ^ l i * ob (cpos (sp (s i))) (tm 0 (sx (s i) * (2 * ex (ge g)) / (sx (s i) + 2 * ex (ge g)))) (l i) (k i) (x i_1))
      · congr 1; refine sum_congr rfl fun a ha => ?_
        --> a : ι;  ha : a ∈ S
        --> ⊢ (if sk (s a) - 1 = g then … else 0) = ∑ i, u a * (√(π / (sx (s a) + 2 * ex (ge g))) ^ 3 * (2 * ex (ge g) / (sx (s a) + 2 * ex (ge g))) ^ l a * ob (cpos (sp (s a))) (tm 0 (sx (s a) * (2 * ex (ge g)) / (sx (s a) + 2 * ex (ge g)))) (l a) (k a) (x i))
        simp only [u]; split_ifs with e
        swap; /-> e : ¬sk (s a) - 1 = g  ⊢ 0 = ∑ x_1, 0 * (… * ob (cpos (sp (s a))) … (l a) (k a) (x x_1)) -/ simp
        --> e : sk (s a) - 1 = g
        --> ⊢ … = ∑ x_1, y a * jn (s a) (l a) * (… * ob (cpos (sp (s a))) … (l a) (k a) (x x_1))
        obtain ⟨o1, -, o3, o4⟩ := ok a ha
        --> o1 : sk (s a) ≠ 0;  o3 : ex (se (s a)) < sb (s a)
        --> o4 : 1e-6 ≤ ex (se (s a)) * sb (s a) / (sb (s a) - ex (se (s a)))
        simp only [sb, e] at o3 o4
        --> o3 : ex (se (s a)) < 2 * ex (ge g)
        --> o4 : 1e-6 ≤ ex (se (s a)) * (2 * ex (ge g)) / (2 * ex (ge g) - ex (se (s a)))
        have sp := sx_pos (s a); have : 0 < 2 * ex (ge g) - ex (se (s a)) := by linarith
        --> sp : 0 < sx (s a)
        --> ⊢ y a * ∑ i, ob (cpos (Numerics.sp (s a))) (tm 0 (ex (se (s a)))) (l a) (k a) (x i) = ∑ x_1, y a * jn (s a) (l a) * (… * ob (cpos (Numerics.sp (s a))) … (l a) (k a) (x x_1))
        have q : sx (s a) * (2 * ex (ge g)) / (sx (s a) + 2 * ex (ge g)) = ex (se (s a)) := by
          rw [div_eq_iff (by positivity), sx, if_neg o1, e, max_eq_right o4]; field_simp; /-> ⊢ ex (se (s a)) * 2 * ex (ge g) = ex (se (s a)) * (ex (se (s a)) + (2 * ex (ge g) - ex (se (s a)))) -/ ring
        rw [q, mul_sum]; refine sum_congr rfl fun i _ => ?_
        --> i : Fin 28;  x✝ : i ∈ univ
        --> ⊢ y a * … = y a * jn (s a) (l a) * (… * ob (cpos (Numerics.sp (s a))) (tm 0 (ex (se (s a)))) (l a) (k a) (x i))
        rw [jn, sb, e, mul_assoc, one_div, inv_mul_cancel_left₀ (by positivity)]
      --> ⊢ (∑ a ∈ S, …) = ∑ i ∈ S, c * …
      · refine sum_congr rfl fun a ha => ?_
        --> a : ι;  ha : a ∈ S
        --> ⊢ (if sk (s a) - 1 = g then … else 0) = c * ∑ i ∈ S, u a * u i * Mat 0 (s a) (l a) (k a) 0 (s i) (l i) (k i) 0
        simp only [u]; split_ifs with e
        swap; /-> e : ¬sk (s a) - 1 = g  ⊢ 0 = c * ∑ x ∈ S, (0 * if sk (s x) - 1 = g then y x * jn (s x) (l x) else 0) * Mat 0 (s a) (l a) (k a) 0 (s x) (l x) (k x) 0 -/ simp
        --> e : sk (s a) - 1 = g
        --> ⊢ … = c * ∑ x ∈ S, (y a * jn (s a) (l a) * if sk (s x) - 1 = g then y x * jn (s x) (l x) else 0) * Mat 0 (s a) (l a) (k a) 0 (s x) (l x) (k x) 0
        rw [mul_sum]; refine sum_congr rfl fun b _ => ?_
        --> b : ι;  x✝ : b ∈ S
        --> ⊢ … = c * ((y a * jn (s a) (l a) * if sk (s b) - 1 = g then y b * jn (s b) (l b) else 0) * Mat 0 (s a) (l a) (k a) 0 (s b) (l b) (k b) 0)
        simp only [GJ, sb, e, eq_comm (a := g), hc]; /-> ⊢ (y a * if sk (s b) - 1 = g then √(π / (2 * ex (ge g) + 2 * ex (ge g))) ^ 3 / gw g * (jn (s a) (l a) * jn (s b) (l b) * …) else 0) * y b = √(π / (2 * ex (ge g) + 2 * ex (ge g))) ^ 3 / gw g * ((y a * jn (s a) (l a) * if sk (s b) - 1 = g then y b * jn (s b) (l b) else 0) * Mat 0 (s a) (l a) (k a) 0 (s b) (l b) (k b) 0) -/ split_ifs <;> ring
    --> z : Space
    --> ⊢ 2 * ∑ i ∈ S, ∑ i_1, u i * (ob (cpos (sp (s i))) (tm 0 (sx (s i))) (l i) (k i) z * gs (2 * ex (ge g)) (x i_1) z) - c * ∑ i ∈ S, ∑ i_1 ∈ S, u i * u i_1 * (fn (s i) (l i) (k i) 0 z * (Wf 0 z * fn (s i_1) (l i_1) (k i_1) 0 z)) ≤ c⁻¹ * ∑ i, ∑ i_1, (hsc 0 0)⁻¹ * (ob (x i_1) (tm 0 (2 * ex (ge g))) 0 0 z * gs (2 * ex (ge g)) (x i) z)
    · have k0 (p q : ℝ) : 2 * (p * q) - c * (p * p) ≤ c⁻¹ * (q * q) := by
        rw [le_inv_mul_iff₀ cp]; /-> ⊢ c * (2 * (p * q) - c * (p * p)) ≤ q * q -/ nlinarith [sq_nonneg (c * p - q)]
      refine le_trans (le_of_eq ?_) ((k0 (∑ a ∈ S, u a * fn (s a) (l a) (k a) 0 z) (∑ i, gs (2 * ex (ge g)) (x i) z)).trans (le_of_eq ?_))
      --> ⊢ … = 2 * ((∑ a ∈ S, u a * fn (s a) (l a) (k a) 0 z) * ∑ i, gs (2 * ex (ge g)) (x i) z) - c * ((∑ a ∈ S, u a * fn (s a) (l a) (k a) 0 z) * ∑ a ∈ S, u a * fn (s a) (l a) (k a) 0 z)
      · simp only [sum_mul_sum]; /-> ⊢ … = 2 * ∑ i ∈ S, ∑ j, u i * fn (s i) (l i) (k i) 0 z * gs (2 * ex (ge g)) (x j) z - c * ∑ i ∈ S, ∑ j ∈ S, u i * fn (s i) (l i) (k i) 0 z * (u j * fn (s j) (l j) (k j) 0 z) -/ congr 2 <;> exact sum_congr rfl fun _ _ => sum_congr rfl fun _ _ => by simp only [fn, Wf, if_true]; ring
      --> ⊢ c⁻¹ * ((∑ i, gs (2 * ex (ge g)) (x i) z) * ∑ i, gs (2 * ex (ge g)) (x i) z) = …
      · simp only [sum_mul_sum]; congr 1; /-> ⊢ ∑ i, ∑ j, gs (2 * ex (ge g)) (x i) z * gs (2 * ex (ge g)) (x j) z = … -/ exact sum_congr rfl fun _ _ => sum_congr rfl fun _ _ => by simp only [ob, tm, Y00, gs]; /-> x✝³ : Fin 28;  x✝² : x✝³ ∈ univ;  x✝¹ : Fin 28;  x✝ : x✝¹ ∈ univ  ⊢ rexp (-(2 * ex (ge g)) * ‖z - x x✝³‖ ^ 2) * rexp (-(2 * ex (ge g)) * ‖z - x x✝¹‖ ^ 2) = (hsc 0 0)⁻¹ * ((‖z - x x✝¹‖ ^ 2) ^ 0 * rexp (-(2 * ex (ge g)) * ‖z - x x✝¹‖ ^ 2) * hsc 0 0 * rexp (-(2 * ex (ge g)) * ‖z - x x✝³‖ ^ 2)) -/ field_simp
    --> ⊢ c⁻¹ * ∑ i, ∑ i_1, (hsc 0 0)⁻¹ * (√(π / (2 * ex (ge g) + 2 * ex (ge g))) ^ 3 * (2 * ex (ge g) / (2 * ex (ge g) + 2 * ex (ge g))) ^ 0 * ob (x i_1) (tm 0 (2 * ex (ge g) * (2 * ex (ge g)) / (2 * ex (ge g) + 2 * ex (ge g)))) 0 0 (x i)) = …
    · simp only [mul_sum]; refine sum_congr rfl fun _ _ => sum_congr rfl fun _ _ => ?_
      --> x✝³ : Fin 28;  x✝² : x✝³ ∈ univ;  x✝¹ : Fin 28;  x✝ : x✝¹ ∈ univ
      --> ⊢ c⁻¹ * ((hsc 0 0)⁻¹ * (… * ob (x x✝¹) … 0 0 (x x✝³))) = gw g * rexp (-ex (ge g) * ‖x x✝³ - x x✝¹‖ ^ 2)
      rw [show 2 * ex (ge g) * (2 * ex (ge g)) / (2 * ex (ge g) + 2 * ex (ge g)) = ex (ge g) by field_simp; /-> ⊢ 2 = 1 + 1 -/ ring]
      --> ⊢ c⁻¹ * ((hsc 0 0)⁻¹ * (… * ob (x x✝¹) (tm 0 (ex (ge g))) 0 0 (x x✝³))) = …
      simp only [ob, tm, Y00, hc, pow_zero]; /-> ⊢ (… / gw g)⁻¹ * ((hsc 0 0)⁻¹ * (√(π / (2 * ex (ge g) + 2 * ex (ge g))) ^ 3 * 1 * (1 * … * hsc 0 0))) = gw g * rexp (-ex (ge g) * ‖x x✝³ - x x✝¹‖ ^ 2) -/ field_simp
  have := sle one
  --> this : ∑ i ∈ range nG, ((2 * ∑ a ∈ S, if sk (s a) - 1 = i then y a * ∑ i, ob (cpos (sp (s a))) (tm 0 (ex (se (s a)))) (l a) (k a) (x i) else 0) - ∑ a ∈ S, if sk (s a) - 1 = i then ∑ b ∈ S, y a * GJ (s a) (l a) (k a) (s b) (l b) (k b) * y b else 0) ≤ ∑ i ∈ range nG, ∑ i_1, ∑ j, gw i * rexp (-ex (ge i) * ‖x i_1 - x j‖ ^ 2)
  rw [sum_sub_distrib, ← mul_sum, scat fun a ha => (ok a ha).2.1, scat fun a ha => (ok a ha).2.1, ← sum_rot] at this
  --> this : 2 * ∑ q ∈ S, y q * ∑ i, ob (cpos (sp (s q))) (tm 0 (ex (se (s q)))) (l q) (k q) (x i) - ∑ q ∈ S, ∑ b ∈ S, y q * GJ (s q) (l q) (k q) (s b) (l b) (k b) * y b ≤ ∑ a, ∑ b, ∑ c ∈ range nG, gw c * rexp (-ex (ge c) * ‖x a - x b‖ ^ 2)
  exact this

theorem joint_leg : ∃ c : ℕ → ℕ → ℕ → ℕ → ℝ, ∀ (x : Config 28) (y : ℕ → ℕ → ℕ → ℕ → ℝ),
    2 * ∑ h ∈ range nHa, hx h * ∑ i, GV (hv h) (x i) - cHg + ∑ A ∈ range 5, ∑ L ∈ range (nLJ A), ∑ M ∈ range (2 * L + 1),
      (2 * ∑ k ∈ range 8, y A L M k * (vs x A L M k 0 - c A L M k) - quad 8 (jG A L) (y A L M)) ≤ ∑ i, ∑ j, KG (x i) (x j) := by
  obtain ⟨-, -, -, F4, F5, F6, -⟩ := id F
  --> F4 : ∀ h < nHa, oks (hs h) = 1 ∧ se (hs h) = ve (hv h) ∧ sp (hs h) = vp (hv h)
  --> F5 : ∀ A < 5, nk A = 8 + nT A ∧ nLJ A ≤ 5 ∧ nLJ A ≤ nL A ∧ 0 < nL A ∧ nL A ≤ 48 ∧ ∀ k < 8, oks (js A k) = 1 ∧ se (js A k) = xe k ∧ sp (js A k) = A
  --> F6 : psd 1800 fun a b => JM (a / 360) (a / 72 % 5) (a / 8 % 9) (a % 8) (b / 360) (b / 72 % 5) (b / 8 % 9) (b % 8)
  refine ⟨fun A L M k => ∑ h ∈ range nHa, hx h / hsc 0 0 * (GJ (hs h) 0 0 (js A k) L M + GJ (js A k) L M (hs h) 0 0) / 2, fun x y => ?_⟩
  --> x : Config 28;  y : ℕ → ℕ → ℕ → ℕ → ℝ
  --> ⊢ … + ∑ A ∈ range 5, ∑ L ∈ range (nLJ A), ∑ M ∈ range (2 * L + 1), (2 * ∑ k ∈ range 8, y A L M k * (vs x A L M k 0 - (fun A L M k => ∑ h ∈ range nHa, hx h / hsc 0 0 * (GJ (hs h) 0 0 (js A k) L M + GJ (js A k) L M (hs h) 0 0) / 2) A L M k) - quad 8 (jG A L) (y A L M)) ≤ ∑ i, ∑ j, KG (x i) (x j)
  let T := (range 5).sigma fun A => (range (nLJ A)).sigma fun L => range (2 * L + 1)
  have m {a} (h : a ∈ T ×ˢ range 8) : a.1.1 < 5 ∧ a.1.2.1 < nLJ a.1.1 ∧ a.1.2.2 < 2 * a.1.2.1 + 1 ∧ a.2 < 8 ∧ nLJ a.1.1 ≤ 5 := by
    simp only [T, mem_product, mem_sigma, mem_range] at h; /-> h : (a.1.fst < 5 ∧ a.1.snd.fst < nLJ a.1.fst ∧ a.1.snd.snd < 2 * a.1.snd.fst + 1) ∧ a.2 < 8 -/ exact ⟨h.1.1, h.1.2.1, h.1.2.2, h.2, (F5 _ h.1.1).2.1⟩
  have G := glob_leg F ((range nHa).disjSum (T ×ˢ range 8)) (Sum.elim hs fun a => js a.1.1 a.2) (Sum.elim (fun _ => 0) (·.1.2.1)) (Sum.elim (fun _ => 0) (·.1.2.2))
    (by rintro (a | a) h
        --> a : ℕ;  h : Sum.inl a ∈ (range nHa).disjSum (T ×ˢ range 8)
        --> ⊢ oks (Sum.elim hs (fun a => js a.1.fst a.2) (Sum.inl a)) = 1 ∧ Sum.elim (fun x => 0) (fun x => x.1.snd.snd) (Sum.inl a) < 2 * Sum.elim (fun x => 0) (fun x => x.1.snd.fst) (Sum.inl a) + 1
        · exact ⟨(F4 a (by simpa using h)).1, one_pos⟩
        --> a : ((_ : ℕ) × (_ : ℕ) × ℕ) × ℕ;  h : Sum.inr a ∈ (range nHa).disjSum (T ×ˢ range 8)
        --> ⊢ oks (Sum.elim hs (fun a => js a.1.fst a.2) (Sum.inr a)) = 1 ∧ Sum.elim (fun x => 0) (fun x => x.1.snd.snd) (Sum.inr a) < 2 * Sum.elim (fun x => 0) (fun x => x.1.snd.fst) (Sum.inr a) + 1
        · have h := m (inr_mem_disjSum.1 h); /-> h : a.1.fst < 5 ∧ a.1.snd.fst < nLJ a.1.fst ∧ a.1.snd.snd < 2 * a.1.snd.fst + 1 ∧ a.2 < 8 ∧ nLJ a.1.fst ≤ 5 -/ exact ⟨((F5 _ h.1).2.2.2.2.2 _ h.2.2.2.1).1, h.2.2.1⟩)
    (Sum.elim (fun h => hx h / hsc 0 0) fun a => y a.1.1 a.1.2.1 a.1.2.2 a.2) x
  simp only [sum_disjSum, Sum.elim_inl, Sum.elim_inr, sum_add_distrib] at G
  have P := psd_reindex F6 (T ×ˢ range 8) (fun a => a.1.1 * 360 + a.1.2.1 * 72 + a.1.2.2 * 8 + a.2) (fun a h => by have := m h; omega) fun a => y a.1.1 a.1.2.1 a.1.2.2 a.2
  have dec {a} (h : a ∈ T ×ˢ range 8) (n) (e : n = a.1.1 * 360 + a.1.2.1 * 72 + a.1.2.2 * 8 + a.2) :
      n / 360 = a.1.1 ∧ n / 72 % 5 = a.1.2.1 ∧ n / 8 % 9 = a.1.2.2 ∧ n % 8 = a.2 := by have := m h; /-> this : a.1.fst < 5 ∧ a.1.snd.fst < nLJ a.1.fst ∧ a.1.snd.snd < 2 * a.1.snd.fst + 1 ∧ a.2 < 8 ∧ nLJ a.1.fst ≤ 5 -/ omega
  rw [sum_congr rfl fun a ha => sum_congr rfl fun b hb => show _ = (if a.1 = b.1 then y a.1.1 a.1.2.1 a.1.2.2 a.2 * jG a.1.1 a.1.2.1 a.2 b.2 * y b.1.1 b.1.2.1 b.1.2.2 b.2 else 0) -
      y a.1.1 a.1.2.1 a.1.2.2 a.2 * GJ (js a.1.1 a.2) a.1.2.1 a.1.2.2 (js b.1.1 b.2) b.1.2.1 b.1.2.2 * y b.1.1 b.1.2.1 b.1.2.2 b.2 by
    simp only [dec ha _ rfl, dec hb _ rfl, JM, m ha, m hb, and_self, if_true, Sigma.ext_iff, heq_eq_eq]; split_ifs <;> ring] at P
  --> P : 0 ≤ ∑ a ∈ T ×ˢ range 8, ∑ b ∈ T ×ˢ range 8, ((if a.1 = b.1 then y a.1.fst a.1.snd.fst a.1.snd.snd a.2 * jG a.1.fst a.1.snd.fst a.2 b.2 * y b.1.fst b.1.snd.fst b.1.snd.snd b.2 else 0) - y a.1.fst a.1.snd.fst a.1.snd.snd a.2 * GJ (js a.1.fst a.2) a.1.snd.fst a.1.snd.snd (js b.1.fst b.2) b.1.snd.fst b.1.snd.snd * y b.1.fst b.1.snd.fst b.1.snd.snd b.2)
  simp only [sum_sub_distrib] at P
  --> P : 0 ≤ (∑ x ∈ T ×ˢ range 8, ∑ x_1 ∈ T ×ˢ range 8, if x.1 = x_1.1 then y x.1.fst x.1.snd.fst x.1.snd.snd x.2 * jG x.1.fst x.1.snd.fst x.2 x_1.2 * y x_1.1.fst x_1.1.snd.fst x_1.1.snd.snd x_1.2 else 0) - ∑ x ∈ T ×ˢ range 8, ∑ x_1 ∈ T ×ˢ range 8, y x.1.fst x.1.snd.fst x.1.snd.snd x.2 * GJ (js x.1.fst x.2) x.1.snd.fst x.1.snd.snd (js x_1.1.fst x_1.2) x_1.1.snd.fst x_1.1.snd.snd * y x_1.1.fst x_1.1.snd.fst x_1.1.snd.snd x_1.2
  rw [show ∑ a ∈ T ×ˢ range 8, ∑ b ∈ T ×ˢ range 8, (if a.1 = b.1 then y a.1.1 a.1.2.1 a.1.2.2 a.2 * jG a.1.1 a.1.2.1 a.2 b.2 * y b.1.1 b.1.2.1 b.1.2.2 b.2 else 0) =
      ∑ a ∈ T, quad 8 (jG a.1 a.2.1) (y a.1 a.2.1 a.2.2) by
    simp only [sum_product]; exact sum_congr rfl fun a ha => sc fun k _ => by simp only [sum_ite_irrel, sum_const_zero, sum_ite_eq, ha, if_true]] at P
  --> P : 0 ≤ ∑ a ∈ T, quad 8 (jG a.fst a.snd.fst) (y a.fst a.snd.fst a.snd.snd) - …
  rw [sc (n := nHa) (g := fun h => hx h * ∑ i, GV (hv h) (x i)) fun h hh => by
    --> h : ℕ;  hh : h < nHa
    --> ⊢ hx h / hsc 0 0 * ∑ i, ob (cpos (sp (hs h))) (tm 0 (ex (se (hs h)))) 0 0 (x i) = hx h * ∑ i, GV (hv h) (x i)
    have := Y00_pos; simp only [mul_sum, ob, tm, Y00, GV, gs, (F4 h hh).2]; /-> this : 0 < hsc 0 0  ⊢ ∑ i, hx h / hsc 0 0 * ((‖x i - cpos (vp (hv h))‖ ^ 2) ^ 0 * rexp (-ex (ve (hv h)) * ‖x i - cpos (vp (hv h))‖ ^ 2) * hsc 0 0) = ∑ i, hx h * rexp (-ex (ve (hv h)) * ‖x i - cpos (vp (hv h))‖ ^ 2) -/ exact sum_congr rfl fun _ _ => by field_simp,
    sum_congr (s₁ := T ×ˢ range 8) (g := fun a => y a.1.1 a.1.2.1 a.1.2.2 a.2 * vs x a.1.1 a.1.2.1 a.1.2.2 a.2 0) rfl fun a ha => by
      --> a : ((_ : ℕ) × (_ : ℕ) × ℕ) × ℕ;  ha : a ∈ T ×ˢ range 8
      --> ⊢ y a.1.fst a.1.snd.fst a.1.snd.snd a.2 * ∑ i, ob (cpos (sp (js a.1.fst a.2))) (tm 0 (ex (se (js a.1.fst a.2)))) a.1.snd.fst a.1.snd.snd (x i) = y a.1.fst a.1.snd.fst a.1.snd.snd a.2 * vs x a.1.fst a.1.snd.fst a.1.snd.snd a.2 0
      have h := m ha; have := (F5 _ h.1).2.2.2.2.2 _ h.2.2.2.1; rw [this.2.1, this.2.2, cpos_eq h.1]; /-> h : a.1.fst < 5 ∧ a.1.snd.fst < nLJ a.1.fst ∧ a.1.snd.snd < 2 * a.1.snd.fst + 1 ∧ a.2 < 8 ∧ nLJ a.1.fst ≤ 5;  this : oks (js a.1.fst a.2) = 1 ∧ se (js a.1.fst a.2) = xe a.2 ∧ sp (js a.1.fst a.2) = a.1.fst  ⊢ … * ∑ i, ob (pos a.1.fst) (tm 0 (ex (xe a.2))) a.1.snd.fst a.1.snd.snd (x i) = … -/ rfl,
    sum_comm (s := range nHa) (t := T ×ˢ range 8)] at G
  have e (f : ℕ → ℕ → ℕ → ℝ) : ∑ A ∈ range 5, ∑ L ∈ range (nLJ A), ∑ M ∈ range (2 * L + 1), f A L M = ∑ a ∈ T, f a.1 a.2.1 a.2.2 := by simp only [T, sum_sigma]
  rw [e, sum_sub_distrib, ← mul_sum, ← sum_product', cHg]
  --> ⊢ … - ∑ a ∈ range nHa, ∑ b ∈ range nHa, hx a / hsc 0 0 * GJ (hs a) 0 0 (hs b) 0 0 * (hx b / hsc 0 0) + (2 * ∑ x_1 ∈ T ×ˢ range 8, y x_1.1.fst x_1.1.snd.fst x_1.1.snd.snd x_1.2 * (vs x x_1.1.fst x_1.1.snd.fst x_1.1.snd.snd x_1.2 0 - … x_1.1.fst x_1.1.snd.fst x_1.1.snd.snd x_1.2) - ∑ x ∈ T, quad 8 (jG x.fst x.snd.fst) (y x.fst x.snd.fst x.snd.snd)) ≤ ∑ i, ∑ j, KG (x i) (x j)
  simp only [mul_sub (y ..), sum_sub_distrib]
  --> ⊢ … + (2 * (∑ x_1 ∈ T ×ˢ range 8, … * … - ∑ x ∈ T ×ˢ range 8, y x.1.fst x.1.snd.fst x.1.snd.snd x.2 * ∑ h ∈ range nHa, hx h / hsc 0 0 * (GJ (hs h) 0 0 (js x.1.fst x.2) x.1.snd.fst x.1.snd.snd + GJ (js x.1.fst x.2) x.1.snd.fst x.1.snd.snd (hs h) 0 0) / 2) - …) ≤ ∑ i, ∑ j, KG (x i) (x j)
  have k : 2 * ∑ a ∈ T ×ˢ range 8, y a.1.1 a.1.2.1 a.1.2.2 a.2 * ∑ h ∈ range nHa, hx h / hsc 0 0 * (GJ (hs h) 0 0 (js a.1.1 a.2) a.1.2.1 a.1.2.2 + GJ (js a.1.1 a.2) a.1.2.1 a.1.2.2 (hs h) 0 0) / 2 =
      ∑ a ∈ T ×ˢ range 8, ∑ h ∈ range nHa, (hx h / hsc 0 0 * GJ (hs h) 0 0 (js a.1.1 a.2) a.1.2.1 a.1.2.2 * y a.1.1 a.1.2.1 a.1.2.2 a.2 +
        y a.1.1 a.1.2.1 a.1.2.2 a.2 * GJ (js a.1.1 a.2) a.1.2.1 a.1.2.2 (hs h) 0 0 * (hx h / hsc 0 0)) := by
    simp only [mul_sum]; /-> ⊢ ∑ x ∈ T ×ˢ range 8, ∑ i ∈ range nHa, 2 * (y x.1.fst x.1.snd.fst x.1.snd.snd x.2 * (hx i / hsc 0 0 * (GJ (hs i) 0 0 (js x.1.fst x.2) x.1.snd.fst x.1.snd.snd + GJ (js x.1.fst x.2) x.1.snd.fst x.1.snd.snd (hs i) 0 0) / 2)) = … -/ exact sum_congr rfl fun _ _ => sc fun _ _ => by ring
  simp only [sum_add_distrib] at k
  --> k : … = ∑ x ∈ T ×ˢ range 8, ∑ x_1 ∈ range nHa, hx x_1 / hsc 0 0 * GJ (hs x_1) 0 0 (js x.1.fst x.2) x.1.snd.fst x.1.snd.snd * y x.1.fst x.1.snd.fst x.1.snd.snd x.2 + ∑ x ∈ T ×ˢ range 8, ∑ x_1 ∈ range nHa, y x.1.fst x.1.snd.fst x.1.snd.snd x.2 * GJ (js x.1.fst x.2) x.1.snd.fst x.1.snd.snd (hs x_1) 0 0 * (hx x_1 / hsc 0 0)
  linarith

theorem taylor_leg {A k} (hA : A < 5) (hk : k < nT A) (x : Config 28) (y : ℕ → ℕ → ℕ → ℝ) :
    ∑ n ∈ range (nn A 0 (8 + k)), (2 * ty A k n * vs x A 0 0 (8 + k) n - ty A k n ^ 2 / twt A 0 k n) +
    ∑ L ∈ range (nL A), ∑ M ∈ range (2 * L + 1), ∑ n ∈ range (nn A L (8 + k)),
      (2 * (y L M n * (vs x A L M (8 + k) n - if L = 0 then ty A k n / twt A 0 k n else 0)) - y L M n ^ 2 / twt A L k n) ≤ ∑ i, ∑ j, KT A k (x i) (x j) := by
  obtain ⟨-, -, -, -, F5, -, F7, -⟩ := id F
  --> F5 : ∀ A < 5, nk A = 8 + nT A ∧ nLJ A ≤ 5 ∧ nLJ A ≤ nL A ∧ 0 < nL A ∧ nL A ≤ 48 ∧ ∀ k < 8, oks (js A k) = 1 ∧ se (js A k) = xe k ∧ sp (js A k) = A
  --> F7 : ∀ A < 5, ∀ L < nL A, (∀ k < 8, nn A L k = if L < nLJ A then 1 else 0) ∧ (∀ k < nT A, ∀ n < nn A L (8 + k), L + 2 * n < 48 ∧ 0 < twt A L k n) ∧ psd (nm A L) fun a b => (if a = b then 1 else 0) - QX A L a b
  obtain ⟨-, -, -, l0, l1, -⟩ := F5 A hA
  --> l0 : 0 < nL A;  l1 : nL A ≤ 48
  let f (L M n : ℕ) := tp A k n * lamb n L * (∑ i, ‖x i - pos A‖ ^ (n - L) * gs (ex (xe (8 + k))) (pos A) (x i) * Y L M (x i - pos A)) ^ 2
  have f0 (L M n) : 0 ≤ f L M n := mul_nonneg (mul_nonneg (tp_nonneg F hA hk n) (lamb_nonneg _ _)) (sq_nonneg _)
  have e : ∑ i, ∑ j, KT A k (x i) (x j) = ∑ L ∈ range 48, ∑ n ∈ range 48, ∑ M ∈ range (2 * L + 1), f L M n := by
    simp only [KT, mul_sum]; rw [sum_rot, sum_comm (s := range 48) (t := range 48)]; refine sc fun n hn => ?_
    --> n : ℕ;  hn : n < 48
    --> ⊢ ∑ a, ∑ b, gs (ex (xe (8 + k))) (pos A) (x a) * gs (ex (xe (8 + k))) (pos A) (x b) * (tp A k n * inner ℝ (x a - pos A) (x b - pos A) ^ n) = ∑ x ∈ range 48, ∑ M ∈ range (2 * x + 1), f x M n
    simp only [pow_expand' n hn, Zn, mul_sum]; rw [sum_rot]; refine sc fun L _ => ?_
    --> L : ℕ;  x✝ : L < 48
    --> ⊢ ∑ a, ∑ b, ∑ i ∈ range (2 * L + 1), … * (tp A k n * (lamb n L * (‖x a - pos A‖ ^ (n - L) * ‖x b - pos A‖ ^ (n - L) * (Y L i (x a - pos A) * Y L i (x b - pos A))))) = ∑ M ∈ range (2 * L + 1), f L M n
    rw [sum_rot]; refine sc fun M _ => ?_
    --> M : ℕ;  x✝ : M < 2 * L + 1
    --> ⊢ ∑ a, ∑ b, … * (tp A k n * (lamb n L * (… * (Y L M (x a - pos A) * Y L M (x b - pos A))))) = f L M n
    simp only [f]; rw [sq, sum_mul_sum]; simp only [mul_sum]; /-> ⊢ … = ∑ x_1, ∑ i, tp A k n * lamb n L * (‖x x_1 - pos A‖ ^ (n - L) * gs (ex (xe (8 + k))) (pos A) (x x_1) * Y L M (x x_1 - pos A) * (‖x i - pos A‖ ^ (n - L) * gs (ex (xe (8 + k))) (pos A) (x i) * Y L M (x i - pos A))) -/ exact sum_congr rfl fun _ _ => sum_congr rfl fun _ _ => by ring
  rw [e]; refine le_trans ?_ (sum_le_sum_of_subset_of_nonneg (range_subset_range.2 l1) fun _ _ _ => sum_nonneg fun _ _ => sum_nonneg fun _ _ => f0 ..)
  --> ⊢ … ≤ ∑ i ∈ range (nL A), ∑ n ∈ range 48, ∑ M ∈ range (2 * i + 1), f i M n
  have z (g : ℕ → ℝ) : ∑ n ∈ range (nn A 0 (8 + k)), g n = ∑ L ∈ range (nL A), ∑ M ∈ range (2 * L + 1), ∑ n ∈ range (nn A L (8 + k)), if L = 0 then g n else 0 := by
    rw [sum_eq_single_of_mem 0 (mem_range.2 l0) fun b _ hb => by simp [hb]]; /-> ⊢ ∑ n ∈ range (nn A 0 (8 + k)), g n = ∑ M ∈ range (2 * 0 + 1), ∑ n ∈ range (nn A 0 (8 + k)), if 0 = 0 then g n else 0 -/ simp
  rw [z]; simp only [← sum_add_distrib]; refine sle fun L hL => ?_
  --> L : ℕ;  hL : L < nL A
  --> ⊢ ∑ x_1 ∈ range (2 * L + 1), ∑ x_2 ∈ range (nn A L (8 + k)), ((if L = 0 then 2 * ty A k x_2 * vs x A 0 0 (8 + k) x_2 - ty A k x_2 ^ 2 / twt A 0 k x_2 else 0) + (2 * (y L x_1 x_2 * (vs x A L x_1 (8 + k) x_2 - if L = 0 then ty A k x_2 / twt A 0 k x_2 else 0)) - y L x_1 x_2 ^ 2 / twt A L k x_2)) ≤ ∑ n ∈ range 48, ∑ M ∈ range (2 * L + 1), f L M n
  rw [sum_comm (s := range 48)]; refine sle fun M hM => ?_
  --> M : ℕ;  hM : M < 2 * L + 1
  --> ⊢ ∑ x_1 ∈ range (nn A L (8 + k)), ((if L = 0 then 2 * ty A k x_1 * vs x A 0 0 (8 + k) x_1 - ty A k x_1 ^ 2 / twt A 0 k x_1 else 0) + (2 * (y L M x_1 * (vs x A L M (8 + k) x_1 - if L = 0 then ty A k x_1 / twt A 0 k x_1 else 0)) - y L M x_1 ^ 2 / twt A L k x_1)) ≤ ∑ x ∈ range 48, f L M x
  have c := (F7 A hA L hL).2.1 k hk
  --> c : ∀ n < nn A L (8 + k), L + 2 * n < 48 ∧ 0 < twt A L k n
  refine le_trans ?_ (sum_le_sum_of_subset_of_nonneg (s := (range (nn A L (8 + k))).image fun n => L + 2 * n)
    (image_subset_iff.2 fun n hn => mem_range.2 (c n (mem_range.1 hn)).1) fun _ _ _ => f0 ..)
  --> ⊢ … ≤ ∑ i ∈ image (fun n => L + 2 * n) (range (nn A L (8 + k))), f L M i
  rw [sum_image fun a _ b _ h => by omega]; refine sle fun n hn => ?_
  --> n : ℕ;  hn : n < nn A L (8 + k)
  --> ⊢ (if L = 0 then 2 * ty A k n * vs x A 0 0 (8 + k) n - ty A k n ^ 2 / twt A 0 k n else 0) + (2 * (y L M n * (vs x A L M (8 + k) n - if L = 0 then ty A k n / twt A 0 k n else 0)) - y L M n ^ 2 / twt A L k n) ≤ f L M (L + 2 * n)
  obtain ⟨c1, c2⟩ := c n hn
  --> c1 : L + 2 * n < 48;  c2 : 0 < twt A L k n
  rw [show f L M (L + 2 * n) = twt A L k n * vs x A L M (8 + k) n ^ 2 by
    simp only [f, twt, min_eq_right (show L + 2 * n ≤ 47 by omega), Nat.add_sub_cancel_left, vs, ob, tm, gs, pow_mul]]
  --> ⊢ … ≤ twt A L k n * vs x A L M (8 + k) n ^ 2
  have q (a v : ℝ) : 2 * a * v - a ^ 2 / twt A L k n ≤ twt A L k n * v ^ 2 := by
    rw [sub_le_comm, le_div_iff₀ c2]; /-> ⊢ (2 * a * v - twt A L k n * v ^ 2) * twt A L k n ≤ a ^ 2 -/ nlinarith [sq_nonneg (a - twt A L k n * v)]
  split_ifs with l
  --> l : L = 0
  --> ⊢ … + (2 * (y L M n * (vs x A L M (8 + k) n - ty A k n / twt A 0 k n)) - y L M n ^ 2 / twt A L k n) ≤ …
  · subst l; obtain rfl : M = 0 := by omega
    --> hL : 0 < nL A;  c : ∀ n < nn A 0 (8 + k), 0 + 2 * n < 48 ∧ 0 < twt A 0 k n;  hn : n < nn A 0 (8 + k)
    --> c1 : 0 + 2 * n < 48;  c2 : 0 < twt A 0 k n
    --> q : ∀ (a v : ℝ), 2 * a * v - a ^ 2 / twt A 0 k n ≤ twt A 0 k n * v ^ 2
    --> ⊢ … + (2 * (y 0 0 n * (vs x A 0 0 (8 + k) n - ty A k n / twt A 0 k n)) - y 0 0 n ^ 2 / twt A 0 k n) ≤ twt A 0 k n * vs x A 0 0 (8 + k) n ^ 2
    exact le_trans (le_of_eq (by ring)) (q (ty A k n + y 0 0 n) _)
  --> l : ¬L = 0  ⊢ 0 + (2 * (y L M n * (vs x A L M (8 + k) n - 0)) - y L M n ^ 2 / twt A L k n) ≤ …
  · exact le_trans (le_of_eq (by ring)) (q (y L M n) _)

theorem modes_le {A L} (hA : A < 5) (hL : L < nL A) (v : ℕ → ℕ → ℝ) : ∃ y : ℕ → ℕ → ℝ,
    ∑ m ∈ range (nm A L), (∑ k ∈ range (nk A), ∑ n ∈ range (nn A L k), Xc A L m k n * v k n) ^ 2 ≤
      (if L < nLJ A then 2 * ∑ k ∈ range 8, y k 0 * v k 0 - quad 8 (jG A L) (y · 0) else 0) +
      ∑ k ∈ range (nT A), ∑ n ∈ range (nn A L (8 + k)), (2 * (y (8 + k) n * v (8 + k) n) - y (8 + k) n ^ 2 / twt A L k n) := by
  obtain ⟨-, -, -, -, F5, -, F7, -⟩ := F
  --> F5 : ∀ A < 5, nk A = 8 + nT A ∧ nLJ A ≤ 5 ∧ nLJ A ≤ nL A ∧ 0 < nL A ∧ nL A ≤ 48 ∧ ∀ k < 8, oks (js A k) = 1 ∧ se (js A k) = xe k ∧ sp (js A k) = A
  --> F7 : ∀ A < 5, ∀ L < nL A, (∀ k < 8, nn A L k = if L < nLJ A then 1 else 0) ∧ (∀ k < nT A, ∀ n < nn A L (8 + k), L + 2 * n < 48 ∧ 0 < twt A L k n) ∧ psd (nm A L) fun a b => (if a = b then 1 else 0) - QX A L a b
  obtain ⟨n1, -, P⟩ := F7 A hA L hL
  --> n1 : ∀ k < 8, nn A L k = if L < nLJ A then 1 else 0
  --> P : psd (nm A L) fun a b => (if a = b then 1 else 0) - QX A L a b
  obtain ⟨z, hz⟩ : ∃ z : ℕ → ℝ, ∀ m, ∑ k ∈ range (nk A), ∑ n ∈ range (nn A L k), Xc A L m k n * v k n = z m := ⟨_, fun _ => rfl⟩
  obtain ⟨y, hy⟩ : ∃ y : ℕ → ℕ → ℝ, ∀ k n, y k n = ∑ m ∈ range (nm A L), z m * Xc A L m k n := ⟨_, fun _ _ => rfl⟩
  use y; simp only [hz]
  --> ⊢ ∑ x ∈ range (nm A L), z x ^ 2 ≤ …
  have e1 : ∑ m ∈ range (nm A L), z m ^ 2 = ∑ k ∈ range (nk A), ∑ n ∈ range (nn A L k), y k n * v k n := by
    simp only [hy, sum_mul]; rw [sc fun k _ => sum_comm, sum_comm]; /-> ⊢ ∑ m ∈ range (nm A L), z m ^ 2 = ∑ y ∈ range (nm A L), ∑ x ∈ range (nk A), ∑ x_1 ∈ range (nn A L x), z y * Xc A L y x x_1 * v x x_1 -/ exact sc fun m _ => by simp only [mul_assoc, ← mul_sum, hz, sq]
  rw [(F5 A hA).1, sum_range_add, sc (n := 8) fun k hk => by rw [n1 k hk]] at e1
  --> e1 : ∑ m ∈ range (nm A L), z m ^ 2 = ∑ i ∈ range 8, ∑ n ∈ range (if L < nLJ A then 1 else 0), y i n * v i n + ∑ x ∈ range (nT A), ∑ n ∈ range (nn A L (8 + x)), y (8 + x) n * v (8 + x) n
  have e2 := quad_le P z
  --> e2 : quad (nm A L) (QX A L) z ≤ quad (nm A L) (fun i j => if i = j then 1 else 0) z
  rw [quad_diagonal] at e2
  --> e2 : quad (nm A L) (QX A L) z ≤ ∑ i ∈ range (nm A L), 1 * z i ^ 2
  have e3 : quad (nm A L) (QX A L) z = (if L < nLJ A then quad 8 (jG A L) (y · 0) else 0) +
      ∑ k ∈ range (nT A), ∑ n ∈ range (nn A L (8 + k)), y (8 + k) n ^ 2 / twt A L k n := by
    unfold QX; rw [quad_add]; congr 1
    --> ⊢ quad (nm A L) (fun a b => if L < nLJ A then ∑ k ∈ range 8, ∑ k2 ∈ range 8, Xc A L a k 0 * jG A L k k2 * Xc A L b k2 0 else 0) z = if L < nLJ A then quad 8 (jG A L) fun x => y x 0 else 0
    · split_ifs
      --> h✝ : L < nLJ A  ⊢ quad (nm A L) (fun a b => …) z = quad 8 (jG A L) fun x => y x 0
      · simp only [hy]; rw [quad_conj]; /-> ⊢ … = ∑ a ∈ range (nm A L), ∑ b ∈ range (nm A L), (z a * ∑ i ∈ range 8, ∑ j ∈ range 8, Xc A L a i 0 * jG A L i j * Xc A L b j 0) * z b -/ rfl
      --> h✝ : ¬L < nLJ A  ⊢ quad (nm A L) (fun a b => 0) z = 0
      · simp [quad]
    --> ⊢ quad (nm A L) (fun a b => ∑ k ∈ range (nT A), ∑ n ∈ range (nn A L (8 + k)), Xc A L a (8 + k) n * Xc A L b (8 + k) n / twt A L k n) z = …
    · simp only [quad_sum]; refine sc fun k _ => sc fun n _ => ?_
      --> k : ℕ;  x✝¹ : k < nT A;  n : ℕ;  x✝ : n < nn A L (8 + k)
      --> ⊢ quad (nm A L) (fun i j => Xc A L i (8 + k) n * Xc A L j (8 + k) n / twt A L k n) z = y (8 + k) n ^ 2 / twt A L k n
      rw [hy, sq, sum_mul_sum]; simp only [sum_div]; /-> ⊢ … = ∑ x ∈ range (nm A L), ∑ i ∈ range (nm A L), z x * Xc A L x (8 + k) n * (z i * Xc A L i (8 + k) n) / twt A L k n -/ exact sc fun _ _ => sc fun _ _ => by ring
  change quad _ (QX A L) z ≤ _ at e2
  simp only [sum_sub_distrib, ← mul_sum, one_mul] at e2 ⊢
  --> e2 : quad (nm A L) (QX A L) z ≤ ∑ x ∈ range (nm A L), z x ^ 2
  --> ⊢ ∑ x ∈ range (nm A L), z x ^ 2 ≤ … + (2 * ∑ i ∈ range (nT A), ∑ i_1 ∈ range (nn A L (8 + i)), y (8 + i) i_1 * v (8 + i) i_1 - ∑ x ∈ range (nT A), ∑ x_1 ∈ range (nn A L (8 + x)), y (8 + x) x_1 ^ 2 / twt A L x x_1)
  split_ifs at e1 e3 ⊢ <;> simp only [sum_range_one, sum_range_zero, sum_const_zero] at e1 <;> linarith

theorem pair_le : ∃ c : ℕ → ℕ → ℕ → ℕ → ℝ, ∀ x : Config 28, (∀ i j, i ≠ j → x i ≠ x j) →
    ∑ i, (∑ h ∈ range nHa, hx h * GV (hv h) (x i) + ∑ A ∈ range 5, JA A ‖x i - pos A‖) +
      (∑ A ∈ range 5, ∑ L ∈ range (nL A), ∑ m ∈ range (nm A L), ∑ M ∈ range (2 * L + 1), (∑ i, ob (pos A) (Xm A L m) L M (x i) - c A L m M) ^ 2) / 2 -
      (cHg / 2 + cHa / 2 + 14 * ∑ k ∈ range nG, gw k + 378 * par 2) ≤ ∑ i, ∑ j ∈ Iio i, yuk ‖x i - x j‖ := by
  obtain ⟨cj, hj⟩ := joint_leg F
  --> cj : ℕ → ℕ → ℕ → ℕ → ℝ
  --> hj : ∀ (x : Config 28) (y : ℕ → ℕ → ℕ → ℕ → ℝ), 2 * ∑ h ∈ range nHa, hx h * ∑ i, GV (hv h) (x i) - cHg + ∑ A ∈ range 5, ∑ L ∈ range (nLJ A), ∑ M ∈ range (2 * L + 1), (2 * ∑ k ∈ range 8, y A L M k * (vs x A L M k 0 - cj A L M k) - quad 8 (jG A L) (y A L M)) ≤ ∑ i, ∑ j, KG (x i) (x j)
  let c (A L M k n) := if k < 8 then cj A L M k else if L = 0 then ty A (k - 8) n / twt A 0 (k - 8) n else 0
  refine ⟨fun A L m M => ∑ k ∈ range (nk A), ∑ n ∈ range (nn A L k), Xc A L m k n * c A L M k n, fun x ne => ?_⟩
  --> x : Config 28;  ne : ∀ (i j : Fin 28), i ≠ j → x i ≠ x j
  --> ⊢ … + (∑ A ∈ range 5, ∑ L ∈ range (nL A), ∑ m ∈ range (nm A L), ∑ M ∈ range (2 * L + 1), (… - (fun A L m M => ∑ k ∈ range (nk A), ∑ n ∈ range (nn A L k), Xc A L m k n * c A L M k n) A L m M) ^ 2) / 2 - … ≤ ∑ i, ∑ j < i, yuk ‖x i - x j‖
  choose! y hy using fun A L M hA hL => modes_le F (A := A) (L := L) hA hL fun k n => vs x A L M k n - c A L M k n
  --> y : ℕ → ℕ → ℕ → ℕ → ℕ → ℝ
  have a1 : ∑ i, ∑ j ∈ Iio i, KK (x i) (x j) ≤ ∑ i, ∑ j ∈ Iio i, yuk ‖x i - x j‖ + 378 * par 2 := by
    refine (sum_le_sum fun i _ => sum_le_sum fun j hj => KK_le F (ne i j (mem_Iio.1 hj).ne')).trans (le_of_eq ?_)
    --> ⊢ ∑ i, ∑ i_1 < i, (yuk ‖x i - x i_1‖ + par 2) = ∑ i, ∑ j < i, yuk ‖x i - x j‖ + 378 * par 2
    simp only [sum_add_distrib, sum_const, Fin.card_Iio, ← sum_smul, show ∑ i : Fin 28, i.1 = 378 by decide]; /-> ⊢ ∑ x_1, ∑ x_2 < x_1, yuk ‖x x_1 - x x_2‖ + 378 • par 2 = ∑ x_1, ∑ x_2 < x_1, yuk ‖x x_1 - x x_2‖ + 378 * par 2 -/ simp
  have sy (a b) : KK a b = KK b a := by simp only [KK, KG, KT, norm_sub_rev a b, mul_comm (gs _ _ a), real_inner_comm (a - _)]
  have a2 : ∑ i, ∑ j, KK (x i) (x j) = 2 * ∑ i, ∑ j ∈ Iio i, KK (x i) (x j) + ∑ i, KK (x i) (x i) := by
    trans ∑ i, ∑ j, ((if j < i then KK (x i) (x j) else 0) + (if i < j then KK (x j) (x i) else 0) + if i = j then KK (x i) (x i) else 0)
    --> ⊢ ∑ i, ∑ j, KK (x i) (x j) = ∑ i, ∑ j, (((if j < i then KK (x i) (x j) else 0) + if i < j then KK (x j) (x i) else 0) + if i = j then KK (x i) (x i) else 0)
    · refine sum_congr rfl fun i _ => sum_congr rfl fun j _ => ?_
      --> i : Fin 28;  x✝¹ : i ∈ univ;  j : Fin 28;  x✝ : j ∈ univ
      --> ⊢ KK (x i) (x j) = … + if i = j then KK (x i) (x i) else 0
      rcases lt_trichotomy i j with h | h | h
      --> h : i < j
      · simp [h, h.ne, h.not_gt, sy (x i)]
      --> h : i = j
      · simp [h]
      --> h : j < i
      · simp [h, h.ne', h.not_gt]
    --> ⊢ ∑ i, ∑ j, (((if j < i then KK (x i) (x j) else 0) + if i < j then KK (x j) (x i) else 0) + if i = j then KK (x i) (x i) else 0) = …
    · simp only [sum_add_distrib]; rw [sum_comm (f := fun i j => if i < j then KK (x j) (x i) else 0)]
      --> ⊢ (((∑ x_1, ∑ x_2, if x_2 < x_1 then KK (x x_1) (x x_2) else 0) + ∑ y, ∑ x_1, if x_1 < y then KK (x y) (x x_1) else 0) + ∑ x_1, ∑ x_2, if x_1 = x_2 then KK (x x_1) (x x_1) else 0) = …
      simp only [sum_ite_eq, mem_univ, if_true]; simp only [← sum_filter, filter_gt_eq_Iio]; /-> ⊢ ∑ x_1, ∑ x_2 < x_1, KK (x x_1) (x x_2) + ∑ x_1, ∑ x_2 < x_1, KK (x x_1) (x x_2) + ∑ x_1, KK (x x_1) (x x_1) = 2 * ∑ x_1, ∑ x_2 < x_1, KK (x x_1) (x x_2) + ∑ x_1, KK (x x_1) (x x_1) -/ ring
  have a3 := hj x fun A L M k => y A L M k 0
  --> a3 : 2 * ∑ h ∈ range nHa, hx h * ∑ i, GV (hv h) (x i) - cHg + ∑ A ∈ range 5, ∑ L ∈ range (nLJ A), ∑ M ∈ range (2 * L + 1), (2 * ∑ k ∈ range 8, y A L M k 0 * (vs x A L M k 0 - cj A L M k) - quad 8 (jG A L) fun k => y A L M k 0) ≤ ∑ i, ∑ j, KG (x i) (x j)
  have a4 (A) (hA : A < 5) : 2 * ∑ i, JA A ‖x i - pos A‖ + ∑ i, ∑ k ∈ range (nT A), KT A k (x i) (x i) -
      ∑ k ∈ range (nT A), ∑ n ∈ range (nn A 0 (8 + k)), ty A k n ^ 2 / twt A 0 k n +
      ∑ L ∈ range (nL A), ∑ m ∈ range (nm A L), ∑ M ∈ range (2 * L + 1), (∑ i, ob (pos A) (Xm A L m) L M (x i) - ∑ k ∈ range (nk A), ∑ n ∈ range (nn A L k), Xc A L m k n * c A L M k n) ^ 2 ≤
      ∑ L ∈ range (nLJ A), ∑ M ∈ range (2 * L + 1), (2 * ∑ k ∈ range 8, y A L M k 0 * (vs x A L M k 0 - cj A L M k) - quad 8 (jG A L) (y A L M · 0)) +
        ∑ i, ∑ j, ∑ k ∈ range (nT A), KT A k (x i) (x j) := by
    have b1 := sle fun k hk => taylor_leg F hA (k := k) hk x fun L M n => y A L M (8 + k) n
    --> b1 : ∑ i ∈ range (nT A), (∑ n ∈ range (nn A 0 (8 + i)), (2 * ty A i n * vs x A 0 0 (8 + i) n - ty A i n ^ 2 / twt A 0 i n) + ∑ L ∈ range (nL A), ∑ M ∈ range (2 * L + 1), ∑ n ∈ range (nn A L (8 + i)), (2 * (y A L M (8 + i) n * (vs x A L M (8 + i) n - if L = 0 then ty A i n / twt A 0 i n else 0)) - y A L M (8 + i) n ^ 2 / twt A L i n)) ≤ ∑ i ∈ range (nT A), ∑ i_1, ∑ j, KT A i (x i_1) (x j)
    rw [sum_add_distrib] at b1
    --> b1 : ∑ x_1 ∈ range (nT A), ∑ n ∈ range (nn A 0 (8 + x_1)), (2 * ty A x_1 n * vs x A 0 0 (8 + x_1) n - ty A x_1 n ^ 2 / twt A 0 x_1 n) + ∑ x_1 ∈ range (nT A), ∑ L ∈ range (nL A), ∑ M ∈ range (2 * L + 1), ∑ n ∈ range (nn A L (8 + x_1)), (2 * (y A L M (8 + x_1) n * (vs x A L M (8 + x_1) n - if L = 0 then ty A x_1 n / twt A 0 x_1 n else 0)) - y A L M (8 + x_1) n ^ 2 / twt A L x_1 n) ≤ …
    rw [sum_rot univ, ← sum_lt_ite (F.2.2.2.2.1 A hA).2.2.1]
    --> ⊢ … ≤ (∑ i ∈ range (nL A), if i < nLJ A then ∑ M ∈ range (2 * i + 1), (2 * ∑ k ∈ range 8, y A i M k 0 * (vs x A i M k 0 - cj A i M k) - quad 8 (jG A i) fun x => y A i M x 0) else 0) + ∑ c ∈ range (nT A), ∑ a, ∑ b, KT A c (x a) (x b)
    refine le_trans ?_ (add_le_add_right b1 _)
    --> ⊢ … ≤ … + (∑ x_1 ∈ range (nT A), ∑ n ∈ range (nn A 0 (8 + x_1)), (2 * ty A x_1 n * vs x A 0 0 (8 + x_1) n - ty A x_1 n ^ 2 / twt A 0 x_1 n) + ∑ x_1 ∈ range (nT A), ∑ L ∈ range (nL A), ∑ M ∈ range (2 * L + 1), ∑ n ∈ range (nn A L (8 + x_1)), (2 * (y A L M (8 + x_1) n * (vs x A L M (8 + x_1) n - if L = 0 then ty A x_1 n / twt A 0 x_1 n else 0)) - y A L M (8 + x_1) n ^ 2 / twt A L x_1 n))
    rw [add_left_comm]; refine add_le_add (le_of_eq ?_) ?_
    --> ⊢ 2 * ∑ i, JA A ‖x i - pos A‖ + ∑ i, ∑ k ∈ range (nT A), KT A k (x i) (x i) - ∑ k ∈ range (nT A), ∑ n ∈ range (nn A 0 (8 + k)), ty A k n ^ 2 / twt A 0 k n = ∑ x_1 ∈ range (nT A), ∑ n ∈ range (nn A 0 (8 + x_1)), (2 * ty A x_1 n * vs x A 0 0 (8 + x_1) n - ty A x_1 n ^ 2 / twt A 0 x_1 n)
    · simp only [sum_sub_distrib]; congr 1
      --> ⊢ … = ∑ x_1 ∈ range (nT A), ∑ x_2 ∈ range (nn A 0 (8 + x_1)), 2 * ty A x_1 x_2 * vs x A 0 0 (8 + x_1) x_2
      simp only [JA, mul_sum _ _ (2 : ℝ), ← sum_add_distrib]; rw [sum_comm]; refine sc fun k _ => ?_
      --> k : ℕ;  x✝ : k < nT A
      --> ⊢ ∑ x_1, (2 * (∑ n ∈ range (nn A 0 (8 + k)), hsc 0 0 * ty A k n * tm n (ex (xe (8 + k))) ‖x x_1 - pos A‖ + ∑ n ∈ range 48, -tp A k n / 2 * tm n (2 * ex (xe (8 + k))) ‖x x_1 - pos A‖) + KT A k (x x_1) (x x_1)) = ∑ x_1 ∈ range (nn A 0 (8 + k)), 2 * ty A k x_1 * vs x A 0 0 (8 + k) x_1
      simp only [vs, mul_sum]; rw [sum_comm]; refine sum_congr rfl fun i _ => ?_
      --> i : Fin 28;  x✝ : i ∈ univ
      --> ⊢ 2 * (∑ n ∈ range (nn A 0 (8 + k)), hsc 0 0 * ty A k n * tm n (ex (xe (8 + k))) ‖x i - pos A‖ + ∑ n ∈ range 48, -tp A k n / 2 * tm n (2 * ex (xe (8 + k))) ‖x i - pos A‖) + KT A k (x i) (x i) = ∑ x_1 ∈ range (nn A 0 (8 + k)), 2 * ty A k x_1 * ob (pos A) (tm x_1 (ex (xe (8 + k)))) 0 0 (x i)
      rw [mul_add, add_assoc, KT, mul_sum, mul_sum, mul_sum, ← sum_add_distrib, sum_eq_zero (s := range 48) fun n _ => by
        --> n : ℕ;  x✝ : n ∈ range 48
        --> ⊢ 2 * (-tp A k n / 2 * …) + gs (ex (xe (8 + k))) (pos A) (x i) * gs (ex (xe (8 + k))) (pos A) (x i) * (tp A k n * inner ℝ (x i - pos A) (x i - pos A) ^ n) = 0
        simp only [real_inner_self_eq_norm_sq, tm, gs, two_mul (ex _), neg_add, add_mul, exp_add]; ring, add_zero]
      --> ⊢ ∑ i_1 ∈ range (nn A 0 (8 + k)), 2 * (hsc 0 0 * ty A k i_1 * tm i_1 (ex (xe (8 + k))) ‖x i - pos A‖) = …
      exact sc fun n _ => by simp only [ob, Y00]; /-> n : ℕ;  x✝ : n < nn A 0 (8 + k)  ⊢ 2 * (hsc 0 0 * ty A k n * tm n (ex (xe (8 + k))) ‖x i - pos A‖) = 2 * ty A k n * (tm n (ex (xe (8 + k))) ‖x i - pos A‖ * hsc 0 0) -/ ring
    · rw [sum_comm (s := range (nT A)), ← sum_add_distrib]; refine sle fun L hL => ?_
      --> L : ℕ;  hL : L < nL A
      --> ⊢ … ≤ (if L < nLJ A then ∑ M ∈ range (2 * L + 1), (2 * ∑ k ∈ range 8, y A L M k 0 * (vs x A L M k 0 - cj A L M k) - quad 8 (jG A L) fun x => y A L M x 0) else 0) + ∑ x_1 ∈ range (nT A), …
      rw [sum_comm, sum_comm (s := range (nT A)), ite_sum_zero, ← sum_add_distrib]; refine sle fun M _ => ?_
      --> M : ℕ;  x✝ : M < 2 * L + 1
      --> ⊢ ∑ x_1 ∈ range (nm A L), (∑ i, ob (pos A) (Xm A L x_1) L M (x i) - ∑ k ∈ range (nk A), ∑ n ∈ range (nn A L k), Xc A L x_1 k n * c A L M k n) ^ 2 ≤ (if L < nLJ A then … - … else 0) + ∑ x_1 ∈ range (nT A), …
      refine le_trans (le_of_eq (sc fun m _ => ?_)) ((hy A L M hA hL).trans (le_of_eq ?_))
      --> m : ℕ;  x✝ : m < nm A L
      --> ⊢ (∑ i, ob (pos A) (Xm A L m) L M (x i) - ∑ k ∈ range (nk A), ∑ n ∈ range (nn A L k), Xc A L m k n * c A L M k n) ^ 2 = (∑ k ∈ range (nk A), ∑ n ∈ range (nn A L k), Xc A L m k n * (vs x A L M k n - c A L M k n)) ^ 2
      · simp only [mul_sub, sum_sub_distrib]; congr 2
        --> ⊢ … = ∑ x_1 ∈ range (nk A), ∑ x_2 ∈ range (nn A L x_1), Xc A L m x_1 x_2 * vs x A L M x_1 x_2
        simp only [vs, ob, Xm, sum_mul, mul_sum, mul_assoc]; rw [sum_comm]; /-> ⊢ ∑ y ∈ range (nk A), ∑ x_1, ∑ x_2 ∈ range (nn A L y), Xc A L m y x_2 * (tm x_2 (ex (xe y)) ‖x x_1 - pos A‖ * Y L M (x x_1 - pos A)) = ∑ x_1 ∈ range (nk A), ∑ x_2 ∈ range (nn A L x_1), ∑ i, Xc A L m x_1 x_2 * (tm x_2 (ex (xe x_1)) ‖x i - pos A‖ * Y L M (x i - pos A)) -/ exact sc fun _ _ => sum_comm
      --> ⊢ (if L < nLJ A then 2 * ∑ k ∈ range 8, y A L M k 0 * (vs x A L M k 0 - c A L M k 0) - … else 0) + ∑ k ∈ range (nT A), ∑ n ∈ range (nn A L (8 + k)), (2 * (y A L M (8 + k) n * (vs x A L M (8 + k) n - c A L M (8 + k) n)) - y A L M (8 + k) n ^ 2 / twt A L k n) = (if L < nLJ A then 2 * ∑ k ∈ range 8, y A L M k 0 * (vs x A L M k 0 - cj A L M k) - quad 8 (jG A L) fun x => y A L M x 0 else 0) + …
      · rw [sc (n := 8) fun k hk => by rw [show c A L M k 0 = cj A L M k from if_pos hk]]
        --> ⊢ (if L < nLJ A then 2 * ∑ i ∈ range 8, y A L M i 0 * (vs x A L M i 0 - cj A L M i) - … else 0) + … = …
        simp only [c, Nat.not_lt.2 (Nat.le_add_right 8 _), if_false, Nat.add_sub_cancel_left]
  have a5 := sle a4
  rw [sum_add_distrib, sum_sub_distrib, sum_add_distrib, sum_add_distrib, ← mul_sum, ← sum_rot univ univ (range 5), sum_comm (s := range 5) (t := univ), sum_comm (s := range 5) (t := univ)] at a5
  have a6 : ∑ i, KK (x i) (x i) = 28 * ∑ k ∈ range nG, gw k + ∑ i, ∑ A ∈ range 5, ∑ k ∈ range (nT A), KT A k (x i) (x i) := by simp [KK, KG, sum_add_distrib]
  conv_lhs at a2 => simp only [KK, sum_add_distrib]
  --> a2 : ∑ x_1, ∑ x_2, KG (x x_1) (x x_2) + ∑ x_1, ∑ x_2, ∑ A ∈ range 5, ∑ k ∈ range (nT A), KT A k (x x_1) (x x_2) = …
  rw [sum_add_distrib, cHa, sum_comm (t := range nHa)]; simp only [← mul_sum _ _ (hx _)]; linarith
end W
end
end

-- Module Rad
def Rad.Facts : Prop :=
  ((∀ «k» : ℕ, «k» < Numerics.«nU» → ((Numerics.«ue» «k») < (Numerics.«siz» (0 : ℕ)))) ∧ ((∀ «v» : ℕ, «v» < Numerics.«nVT» → ((Numerics.«ve» «v») < (Numerics.«siz» (0 : ℕ)))) ∧ (∀ «A» : ℕ, «A» < (5 : ℕ) → (∀ «k» : ℕ, «k» < (Numerics.«nT» «A») → (((Numerics.«xe» ((8 : ℕ) + … (the rest restates the numerics in Lean)
section
noncomputable section
namespace W
open QM Finset Real MeasureTheory Numerics

theorem solvable {n : ℕ} {M : ℕ → ℕ → ℝ} {d : ℝ} (hd : 0 < d) (h : psd n fun i j => M i j - if i = j then d else 0) (b : ℕ → ℝ) :
    ∃ z : ℕ → ℝ, ∀ i < n, ∑ j ∈ range n, M i j * z j = b i := …  -- left out, as it's proved elsewhere

def rf (A c : ℕ) (r : ℝ) : ℝ := ∑ e ∈ range (2 * siz 0), ∑ n ∈ range (if c = 0 then 48 else 1), rc A c e n * tm n (rx e) r
theorem rx_pos (e) : 0 < rx e := mul_pos (by positivity) (ex_pos _)
@[fun_prop] theorem rf_cont (A c) : Continuous (rf A c) := by unfold rf; /-> ⊢ Continuous fun r => ∑ e ∈ range (2 * siz 0), ∑ n ∈ range (if c = 0 then 48 else 1), rc A c e n * tm n (rx e) r -/ fun_prop
theorem rf_good (A c) : Good (rf A c) := .sum _ fun _ => .sum _ fun _ => (tm_good _ (rx_pos _)).smul _
theorem low_le (A c) {a b r : ℝ} (ha : 0 ≤ a) (h : r ∈ Set.Icc a b) : low A c a b ≤ rf A c r := by
  rw [rf, ← sum_product']
  --> ⊢ low A c a b ≤ ∑ x ∈ range (2 * siz 0) ×ˢ range (if c = 0 then 48 else 1), rc A c x.1 x.2 * tm x.2 (rx x.1) r
  exact tlow_le _ (fun i : ℕ × ℕ => rc A c i.1 i.2) (fun i => rx i.1) (·.2) (fun _ => rx_pos _) (sq_nonneg a)
    ⟨pow_le_pow_left₀ ha h.1 2, pow_le_pow_left₀ (ha.trans h.1) h.2 2⟩
    (fun k => ∑ e ∈ range (2 * siz 0), ∑ n ∈ range (if c = 0 then 48 else 1), if rc A c e n = 0 then 0 else tlow (rc A c e n) n (rx e) (a ^ 2) (b ^ 2) k) fun k => by
    --> k : ℕ
    --> ⊢ (∑ e ∈ range (2 * siz 0), ∑ n ∈ range (if c = 0 then 48 else 1), if rc A c e n = 0 then 0 else tlow (rc A c e n) n (rx e) (a ^ 2) (b ^ 2) k) = ∑ i ∈ …, tlow (rc A c i.1 i.2) i.2 (rx i.1) (a ^ 2) (b ^ 2) k
    rw [sum_product]; refine sc fun e _ => sum_congr rfl fun n _ => ?_
    --> e : ℕ;  x✝¹ : e < 2 * siz 0;  n : ℕ;  x✝ : n ∈ range (if c = 0 then 48 else 1)
    --> ⊢ (if rc A c e n = 0 then 0 else …) = tlow (rc A c (e, n).1 (e, n).2) (e, n).2 (rx (e, n).1) (a ^ 2) (b ^ 2) k
    by_cases z : rc A c e n = 0 <;> simp [z, tlow]
theorem tail_le (A c) {R r : ℝ} (hR : 0 < R) (h : R ≤ r) : -tail A c R ≤ rf A c r := by
  simp only [tail, ← sum_neg_distrib]; /-> ⊢ ∑ x ∈ range (2 * siz 0), ∑ x_1 ∈ range (if c = 0 then 48 else 1), -(|rc A c x x_1| * (↑(x_1 + 2).factorial / (rx x ^ (x_1 + 2) * R ^ 4))) ≤ rf A c r -/ exact sle fun _ _ => sle fun _ _ => tm_tail (rx_pos _) hR h _ _
theorem at1_sum {e0 n0 N} (h : e0 < 2 * siz 0) (h' : n0 < N) (c r) :
    ∑ e ∈ range (2 * siz 0), ∑ n ∈ range N, at1 e n e0 n0 c * tm n (rx e) r = c * tm n0 (rx e0) r := by
  simp [at1, ite_and, ite_mul, h, h']
theorem rx0 (e) : rx (2 * e) = ex e := by simp [rx]
theorem rx1 (e) : rx (2 * e + 1) = 2 * ex e := by simp [rx, show (2 * e + 1) / 2 = e by omega]

theorem abel (n : ℕ) (a b q : ℕ → ℝ) : ∑ i ∈ range (n + 1), (b i * q (i + 1) - a i * q i) = b n * q (n + 1) - a 0 * q 0 + ∑ i ∈ range n, (b i - a (i + 1)) * q (i + 1) := by
  induction n with
  --> ⊢ ∑ i ∈ range (0 + 1), (b i * q (i + 1) - a i * q i) = b 0 * q (0 + 1) - a 0 * q 0 + ∑ i ∈ range 0, (b i - a (i + 1)) * q (i + 1)
  | zero => simp
  --> ih : ∑ i ∈ range (n + 1), (b i * q (i + 1) - a i * q i) = b n * q (n + 1) - a 0 * q 0 + ∑ i ∈ range n, (b i - a (i + 1)) * q (i + 1)
  --> ⊢ ∑ i ∈ range (n + 1 + 1), (b i * q (i + 1) - a i * q i) = b (n + 1) * q (n + 1 + 1) - a 0 * q 0 + ∑ i ∈ range (n + 1), (b i - a (i + 1)) * q (i + 1)
  | succ n ih => rw [sum_range_succ, ih, sum_range_succ]; /-> ⊢ b n * q (n + 1) - a 0 * q 0 + ∑ i ∈ range n, (b i - a (i + 1)) * q (i + 1) + (b (n + 1) * q (n + 1 + 1) - a (n + 1) * q (n + 1)) = … + (∑ x ∈ range n, (b x - a (x + 1)) * q (x + 1) + (b n - a (n + 1)) * q (n + 1)) -/ ring
theorem inc_eq (m a r) : inc m a r = ∫ x in 0..r, tm m a x := by
  have := intervalIntegral.mul_integral_comp_mul_left (f := tm m a) (a := 0) (b := 1) (c := r)
  --> this : r * ∫ (x : ℝ) in 0..1, tm m a (r * x) = ∫ (x : ℝ) in r * 0..r * 1, tm m a x
  rw [mul_zero, mul_one] at this
  --> this : r * ∫ (x : ℝ) in 0..1, tm m a (r * x) = ∫ (x : ℝ) in 0..r, tm m a x
  rw [← this, inc, boys, ← intervalIntegral.integral_const_mul, ← intervalIntegral.integral_const_mul]; congr 1; ext; simp only [tm]; /-> ⊢ r ^ (2 * m + 1) * (x✝ ^ (2 * m) * rexp (-(a * r ^ 2) * x✝ ^ 2)) = r * (((r * x✝) ^ 2) ^ m * rexp (-a * (r * x✝) ^ 2)) -/ ring_nf
def sig (A l p : ℕ) (r : ℝ) : ℝ := ∑ t ∈ range 3, sgc A l p t * tm t (ex (pe A l p)) r
@[fun_prop] theorem sig_cont (A l p) : Continuous (sig A l p) := by unfold sig; /-> ⊢ Continuous fun r => ∑ t ∈ range 3, sgc A l p t * tm t (ex (pe A l p)) r -/ fun_prop
@[fun_prop] theorem prim_cont (A l p) : Continuous (prim A l p) := tm_cont _ _
theorem sig_deriv {A l p} (h : pj A l p < 3) (r) : HasDerivAt (sig A l p) (-r * prim A l p r) r := by
  have t := ex_pos (pe A l p)
  --> t : 0 < ex (pe A l p)
  refine (HasDerivAt.fun_sum (u := range 3) fun t _ => (((hasDerivAt_pow 2 r).fun_pow t).fun_mul ((hasDerivAt_pow 2 r).const_mul (-ex (pe A l p))).exp).const_mul (sgc A l p t)).congr_deriv ?_
  --> ⊢ ∑ i ∈ range 3, sgc A l p i * (↑i * (r ^ 2) ^ (i - 1) * (↑2 * r ^ (2 - 1)) * rexp (-ex (pe A l p) * r ^ 2) + (r ^ 2) ^ i * (rexp (-ex (pe A l p) * r ^ 2) * (-ex (pe A l p) * (↑2 * r ^ (2 - 1))))) = -r * prim A l p r
  simp only [sum_range_succ, sgc, prim, tm]
  generalize pj A l p = j at *; generalize exp (-ex (pe A l p) * r ^ 2) = E
  --> j : ℕ;  h : j < 3;  E : ℝ  ⊢ (long)
  interval_cases j <;> simp <;> field_simp <;> ring

theorem sum_div_mul_aux (n) (f : ℕ → ℝ) (a b : ℝ) : a * (∑ i ∈ range n, f i) * b = ∑ i ∈ range n, a * f i * b := by rw [mul_sum, sum_mul]

variable (F : Rad.Facts) {A : ℕ} (hA : A < 5)
include F
theorem rf1 (r) : rf A 1 r = ∑ v ∈ range nVT, (if vp v = A then (if v < nV then vc v else (1 + 1 / vet v) * vc v) else 0) * tm 0 (ex (ve v)) r := by
  simp only [rf, rc, one_ne_zero, if_false, lin2]
  --> ⊢ ∑ i ∈ range nVT, ∑ e ∈ range (2 * siz 0), ∑ m ∈ range 1, at1 e m (2 * ve i) 0 (if vp i = A then if i < nV then vc i else (1 + 1 / vet i) * vc i else 0) * tm m (rx e) r = …
  exact sc fun v hv => by rw [at1_sum (by have := F.1.2.1 v hv; omega) one_pos, rx0]
include hA
theorem V_le {r} (hr : 0 ≤ r) : -dV A ≤ JA A r + ∑ k ∈ range nU, -nucZ A * uw k * tm 0 (ex (ue k)) r +
    ∑ v ∈ range nVT, (if vp v = A then -vd v else 0) * tm 0 (ex (ve v)) r := by
  trans rf A 0 r
  --> ⊢ -dV A ≤ rf A 0 r
  · obtain ⟨z, n, p, t, c⟩ := F.2.1 A hA
    --> z : vm A 0 = 0;  n : 0 < nvm A;  p : 0 < vm A (nvm A);  t : tail A 0 (vm A (nvm A)) ≤ dV A
    --> c : ∀ i < nvm A, 0 ≤ vm A i ∧ -dV A ≤ low A 0 (vm A i) (vm A (i + 1))
    rcases le_total (vm A (nvm A)) r with h | h
    --> h : vm A (nvm A) ≤ r
    · linarith [tail_le A 0 p h]
    --> h : r ≤ vm A (nvm A)
    · obtain ⟨i, hi, h⟩ := exists_mesh_cell (vm A) n ⟨z.trans_le hr, h⟩
      --> i : ℕ;  hi : i < nvm A;  h : r ∈ Set.Icc (vm A i) (vm A (i + 1))
      exact (c i hi).2.trans (low_le _ _ (c i hi).1 h)
  --> ⊢ rf A 0 r ≤ …
  simp only [rf, rc, if_true, add_mul, sum_add_distrib, lin2, JA]
  refine le_of_eq ?_; congr 1; congr 1; congr 1
  --> ⊢ ∑ x ∈ range (nT A), ∑ i ∈ range (nn A 0 (8 + x)), ∑ e ∈ range (2 * siz 0), ∑ m ∈ range 48, at1 e m (2 * xe (8 + x)) i (hsc 0 0 * ty A x i) * tm m (rx e) r = ∑ x ∈ range (nT A), ∑ n ∈ range (nn A 0 (8 + x)), hsc 0 0 * ty A x n * tm n (ex (xe (8 + x))) r
  · exact sc fun k hk => sc fun n hn => by have := F.1.2.2 A hA k hk; /-> k : ℕ;  hk : k < nT A;  n : ℕ;  hn : n < nn A 0 (8 + k);  this : xe (8 + k) < siz 0 ∧ nn A 0 (8 + k) ≤ 48  ⊢ ∑ e ∈ range (2 * siz 0), ∑ m ∈ range 48, at1 e m (2 * xe (8 + k)) n (hsc 0 0 * ty A k n) * tm m (rx e) r = hsc 0 0 * ty A k n * tm n (ex (xe (8 + k))) r -/ rw [at1_sum (by omega) (by omega), rx0]
  --> ⊢ ∑ x ∈ range (nT A), ∑ i ∈ range 48, ∑ e ∈ range (2 * siz 0), ∑ m ∈ range 48, at1 e m (2 * xe (8 + x) + 1) i (-tp A x i / 2) * tm m (rx e) r = ∑ x ∈ range (nT A), ∑ n ∈ range 48, -tp A x n / 2 * tm n (2 * ex (xe (8 + x))) r
  · exact sc fun k hk => sc fun n hn => by have := F.1.2.2 A hA k hk; /-> k : ℕ;  hk : k < nT A;  n : ℕ;  hn : n < 48;  this : xe (8 + k) < siz 0 ∧ nn A 0 (8 + k) ≤ 48  ⊢ ∑ e ∈ range (2 * siz 0), ∑ m ∈ range 48, at1 e m (2 * xe (8 + k) + 1) n (-tp A k n / 2) * tm m (rx e) r = -tp A k n / 2 * tm n (2 * ex (xe (8 + k))) r -/ rw [at1_sum (by omega) hn, rx1]
  --> ⊢ ∑ i ∈ range nU, ∑ e ∈ range (2 * siz 0), ∑ m ∈ range 48, at1 e m (2 * ue i) 0 (-nucZ A * uw i) * tm m (rx e) r = …
  · exact sc fun k hk => by have := F.1.1 k hk; /-> k : ℕ;  hk : k < nU;  this : ue k < siz 0  ⊢ ∑ e ∈ range (2 * siz 0), ∑ m ∈ range 48, at1 e m (2 * ue k) 0 (-nucZ A * uw k) * tm m (rx e) r = -nucZ A * uw k * tm 0 (ex (ue k)) r -/ rw [at1_sum (by omega) (by omega), rx0]
  --> ⊢ ∑ i ∈ range nVT, ∑ e ∈ range (2 * siz 0), ∑ m ∈ range 48, at1 e m (2 * ve i) 0 (if vp i = A then -vd i else 0) * tm m (rx e) r = …
  · exact sc fun k hk => by have := F.1.2.1 k hk; /-> k : ℕ;  hk : k < nVT;  this : ve k < siz 0  ⊢ ∑ e ∈ range (2 * siz 0), ∑ m ∈ range 48, at1 e m (2 * ve k) 0 (if vp k = A then -vd k else 0) * tm m (rx e) r = (if vp k = A then -vd k else 0) * tm 0 (ex (ve k)) r -/ rw [at1_sum (by omega) (by omega), rx0]

theorem wt_anti : Antitone (wt A) := fun a b h => add_le_add_right (sle fun s hs => by
  --> ⊢ (if b ≤ wR s then wth A (s + 1) else 0) ≤ if a ≤ wR s then wth A (s + 1) else 0
  have := F.2.2.1 A hA (s + 1) (by omega); split_ifs <;> linarith) _
theorem wt_ge (r) : wth A 0 ≤ wt A r := le_add_of_nonneg_right (sum_nonneg fun s hs => by
  --> ⊢ 0 ≤ if r ≤ wR s then wth A (s + 1) else 0
  have := F.2.2.1 A hA (s + 1) (by simpa using hs); /-> this : 0 ≤ wth A (s + 1) -/ split_ifs <;> linarith)

variable {l : ℕ} (hl : l < nL A + 1)
include hl
theorem cell_pt {i r} (hi : i < nr A l + 1) (h1 : rr A l i ≤ r) (h2 : i < nr A l → r ≤ rr A l (i + 1)) :
    wc A l i ≤ wt A r ∧ FF A l i r ^ 2 / (wc A l i / 2 - kk A l i) ≤ (rf A 1 r + kap A + 2 * Fc A l i) * r ^ 2 - (2 * l + 1) * FF A l i r := by
  obtain ⟨-, p, t, c0, m0, -, k, c⟩ := F.2.2.2.2.1 A hA l hl
  --> p : 0 < rr A l (nr A l);  t : tail A 1 (rr A l (nr A l)) ≤ kap A;  c0 : Fc A l (nr A l) = 0
  --> m0 : Fm A l (nr A l) = 0;  k : ∀ i < nr A l + 1, 0 ≤ rr A l i ∧ 0 < kk A l i ∧ kk A l i < wc A l i / 2
  --> c : ∀ i < nr A l, rr A l i < rr A l (i + 1) ∧ 0 ≤ cell A l i (rr A l i) ∧ 0 ≤ cell A l i (rr A l (i + 1))
  obtain ⟨a0, -, k⟩ := k i hi
  --> a0 : 0 ≤ rr A l i;  k : kk A l i < wc A l i / 2
  by_cases e : i < nr A l
  --> e : i < nr A l
  · refine ⟨by rw [wc, if_pos e]; exact wt_anti F hA (h2 e), ?_⟩
    --> ⊢ FF A l i r ^ 2 / (wc A l i / 2 - kk A l i) ≤ (rf A 1 r + kap A + 2 * Fc A l i) * r ^ 2 - (2 * ↑l + 1) * FF A l i r
    obtain ⟨-, ca, cb⟩ := c i e
    --> ca : 0 ≤ cell A l i (rr A l i);  cb : 0 ≤ cell A l i (rr A l (i + 1))
    have lo := mul_le_mul_of_nonneg_right (low_le A 1 a0 ⟨h1, h2 e⟩) (sq_nonneg r)
    --> lo : low A 1 (rr A l i) (rr A l (i + 1)) * r ^ 2 ≤ rf A 1 r * r ^ 2
    have s1 := pow_le_pow_left₀ a0 h1 2; have s2 := pow_le_pow_left₀ (a0.trans h1) (h2 e) 2
    --> s1 : rr A l i ^ 2 ≤ r ^ 2;  s2 : r ^ 2 ≤ rr A l (i + 1) ^ 2
    have et : 0 ≤ (wc A l i / 2 - kk A l i)⁻¹ := inv_nonneg.2 (by linarith)
    simp only [cell, FF, div_eq_mul_inv _ (_ - _ : ℝ)] at ca cb ⊢
    --> ca : 0 ≤ (low A 1 (rr A l i) (rr A l (i + 1)) + kap A + 2 * Fc A l i) * rr A l i ^ 2 - (2 * ↑l + 1) * (Fc A l i * rr A l i ^ 2 - Fm A l i) - (Fc A l i * rr A l i ^ 2 - Fm A l i) ^ 2 * (wc A l i / 2 - kk A l i)⁻¹
    --> cb : 0 ≤ (low A 1 (rr A l i) (rr A l (i + 1)) + kap A + 2 * Fc A l i) * rr A l (i + 1) ^ 2 - (2 * ↑l + 1) * (Fc A l i * rr A l (i + 1) ^ 2 - Fm A l i) - (Fc A l i * rr A l (i + 1) ^ 2 - Fm A l i) ^ 2 * (wc A l i / 2 - kk A l i)⁻¹
    --> ⊢ (Fc A l i * r ^ 2 - Fm A l i) ^ 2 * (wc A l i / 2 - kk A l i)⁻¹ ≤ … - (2 * ↑l + 1) * (Fc A l i * r ^ 2 - Fm A l i)
    generalize (wc A l i / 2 - kk A l i)⁻¹ = η at *; generalize low A 1 _ _ = v at *
    --> η : ℝ;  et : 0 ≤ η;  v : ℝ;  lo : v * r ^ 2 ≤ rf A 1 r * r ^ 2
    --> ca : 0 ≤ (v + kap A + 2 * Fc A l i) * rr A l i ^ 2 - … - … * η
    --> cb : 0 ≤ (v + kap A + 2 * Fc A l i) * rr A l (i + 1) ^ 2 - … - … * η
    --> ⊢ (Fc A l i * r ^ 2 - Fm A l i) ^ 2 * η ≤ …
    have := Aff.le (.const 0) (g := fun s => (v + kap A + 2 * Fc A l i) * s - (2 * l + 1) * (Fc A l i * s - Fm A l i) - (Fc A l i * s - Fm A l i) ^ 2 * η +
      η * (Fc A l i * (s - r ^ 2)) ^ 2) ⟨fun s => by ring⟩ ⟨s1, s2⟩ (add_nonneg ca (by positivity)) (add_nonneg cb (by positivity))
    --> this : 0 ≤ (v + kap A + 2 * Fc A l i) * r ^ 2 - (2 * ↑l + 1) * (Fc A l i * r ^ 2 - Fm A l i) - (Fc A l i * r ^ 2 - Fm A l i) ^ 2 * η + η * (Fc A l i * (r ^ 2 - r ^ 2)) ^ 2
    linarith
  --> e : ¬i < nr A l
  · obtain rfl : i = nr A l := by omega
    --> ⊢ wc A l (nr A l) ≤ wt A r ∧ FF A l (nr A l) r ^ 2 / (wc A l (nr A l) / 2 - kk A l (nr A l)) ≤ (rf A 1 r + kap A + 2 * Fc A l (nr A l)) * r ^ 2 - (2 * ↑l + 1) * FF A l (nr A l) r
    refine ⟨by rw [wc, if_neg e]; exact wt_ge F hA r, ?_⟩
    --> ⊢ FF A l (nr A l) r ^ 2 / (wc A l (nr A l) / 2 - kk A l (nr A l)) ≤ (rf A 1 r + kap A + 2 * Fc A l (nr A l)) * r ^ 2 - (2 * ↑l + 1) * FF A l (nr A l) r
    have : 0 ≤ rf A 1 r + kap A := by linarith [tail_le A 1 p h1]
    simp [FF, c0, m0]; /-> ⊢ 0 ≤ (rf A 1 r + kap A) * r ^ 2 -/ positivity

theorem gram_le {B : ℝ} (hB : rr A l (nr A l) ≤ B) (ρ : ℕ → ℝ) (hρ : ∀ i, ρ i = if i ≤ nr A l then rr A l i else B) (z : ℕ → ℝ) :
    ∑ i ∈ range (nr A l + 1), (∫ r in ρ i..ρ (i + 1), (r ^ l * (∑ p ∈ range (npr A l), z (nr A l + p) * sig A l p r + if i < nr A l then z i else 0)) ^ 2) / kk A l i ≤
      quad (nz A l) (Gam0 A l) z := by
  obtain ⟨r0, p, -, -, -, -, k, -⟩ := F.2.2.2.2.1 A hA l hl
  --> r0 : rr A l 0 = 0;  p : 0 < rr A l (nr A l)
  --> k : ∀ i < nr A l + 1, 0 ≤ rr A l i ∧ 0 < kk A l i ∧ kk A l i < wc A l i / 2
  let P := range (npr A l) ×ˢ range 3
  let c (a : ℕ × ℕ) := z (nr A l + a.1) * sgc A l a.1 a.2
  have S {ι} (s : Finset ι) (f : ι → ℝ → ℝ) (h : ∀ i, Continuous (f i)) (a b : ℝ) := intervalIntegral.integral_finsetSum (μ := volume) (s := s) fun i _ => (h i).intervalIntegrable a b
  --> S : ∀ {ι : Type ?u.108} (s : Finset ι) (f : ι → ℝ → ℝ), (∀ (i : ι), Continuous (f i)) → ∀ (a b : ℝ), ∫ (x : ℝ) in a..b, ∑ i ∈ s, f i x = ∑ i ∈ s, ∫ (x : ℝ) in a..b, f i x
  have T (m e) (a b : ℝ) : ∫ r in a..b, tm m e r = inc m e b - inc m e a := by
    rw [inc_eq, inc_eq, intervalIntegral.integral_interval_sub_left ((tm_cont _ _).intervalIntegrable _ _) ((tm_cont _ _).intervalIntegrable _ _)]
  have e0 (r) : ∑ p ∈ range (npr A l), z (nr A l + p) * sig A l p r = ∑ a ∈ P, c a * tm a.2 (ex (pe A l a.1)) r := by
    simp only [P, c, sum_product, sig, mul_sum, mul_assoc]
  have e1 (r) : (r ^ l * ∑ a ∈ P, c a * tm a.2 (ex (pe A l a.1)) r) ^ 2 = ∑ a ∈ P ×ˢ P, c a.1 * c a.2 * tm (l + (a.1.2 + a.2.2)) (ex (pe A l a.1.1) + ex (pe A l a.2.1)) r := by
    rw [mul_sum, sq, sum_mul_sum, sum_product P]; /-> ⊢ ∑ i ∈ P, ∑ j ∈ P, r ^ l * (c i * tm i.2 (ex (pe A l i.1)) r) * (r ^ l * (c j * tm j.2 (ex (pe A l j.1)) r)) = ∑ x ∈ P, ∑ y ∈ P, c (x, y).1 * c (x, y).2 * tm (l + ((x, y).1.2 + (x, y).2.2)) (ex (pe A l (x, y).1.1) + ex (pe A l (x, y).2.1)) r -/ exact sum_congr rfl fun _ _ => sum_congr rfl fun _ _ => by simp only [tm, neg_add, add_mul, exp_add]; /-> x✝³ : ℕ × ℕ;  x✝² : x✝³ ∈ P;  x✝¹ : ℕ × ℕ;  x✝ : x✝¹ ∈ P  ⊢ r ^ l * (c x✝³ * ((r ^ 2) ^ x✝³.2 * rexp (-ex (pe A l x✝³.1) * r ^ 2))) * (r ^ l * (c x✝¹ * ((r ^ 2) ^ x✝¹.2 * rexp (-ex (pe A l x✝¹.1) * r ^ 2)))) = c x✝³ * c x✝¹ * ((r ^ 2) ^ (l + (x✝³.2 + x✝¹.2)) * (rexp (-ex (pe A l x✝³.1) * r ^ 2) * rexp (-ex (pe A l x✝¹.1) * r ^ 2))) -/ ring
  let q (a : (ℕ × ℕ) × ℕ × ℕ) (i : ℕ) := if i ≤ nr A l then inc (l + (a.1.2 + a.2.2)) (ex (pe A l a.1.1) + ex (pe A l a.2.1)) (rr A l i)
    else gmo (l + (a.1.2 + a.2.2)) (ex (pe A l a.1.1) + ex (pe A l a.2.1))
  trans ∑ i ∈ range (nr A l + 1), (∑ a ∈ P ×ˢ P, c a.1 * c a.2 * (q a (i + 1) - q a i)) / kk A l i +
    ∑ i ∈ range (nr A l), (z i * gnn A l i * z i + 2 * ∑ p ∈ range (npr A l), z i * gnp A l i p * z (nr A l + p))
  --> ⊢ … ≤ ∑ i ∈ range (nr A l + 1), (∑ a ∈ P ×ˢ P, c a.1 * c a.2 * (q a (i + 1) - q a i)) / kk A l i + ∑ i ∈ range (nr A l), (z i * gnn A l i * z i + 2 * ∑ p ∈ range (npr A l), z i * gnp A l i p * z (nr A l + p))
  · rw [sum_range_succ, sum_range_succ, add_right_comm, ← sum_add_distrib]; simp only [e0]
    refine add_le_add (sle fun i hi => le_of_eq ?_) (div_le_div_of_nonneg_right ?_ (k _ (Nat.lt_succ_self _)).2.1.le)
    --> i : ℕ;  hi : i < nr A l
    --> ⊢ (∫ (r : ℝ) in ρ i..ρ (i + 1), (r ^ l * (∑ a ∈ P, c a * tm a.2 (ex (pe A l a.1)) r + if i < nr A l then z i else 0)) ^ 2) / kk A l i = … + …
    · have e2 (r) : (r ^ l * (∑ a ∈ P, c a * tm a.2 (ex (pe A l a.1)) r + z i)) ^ 2 = (r ^ l * ∑ a ∈ P, c a * tm a.2 (ex (pe A l a.1)) r) ^ 2 +
          (z i ^ 2 * r ^ (2 * l) + ∑ a ∈ P, 2 * z i * c a * tm (l + a.2) (ex (pe A l a.1)) r) := by
        rw [show ∑ a ∈ P, 2 * z i * c a * tm (l + a.2) (ex (pe A l a.1)) r = 2 * z i * r ^ (2 * l) * ∑ a ∈ P, c a * tm a.2 (ex (pe A l a.1)) r by
          rw [mul_sum]; exact sum_congr rfl fun _ _ => by simp only [tm]; ring]; /-> ⊢ … = … + (z i ^ 2 * r ^ (2 * l) + 2 * z i * r ^ (2 * l) * ∑ a ∈ P, c a * tm a.2 (ex (pe A l a.1)) r) -/ ring
      simp only [hρ, q, hi, hi.le, Nat.succ_le_of_lt hi, if_true, e2, e1]
      rw [intervalIntegral.integral_add (Continuous.intervalIntegrable (by fun_prop) _ _) (Continuous.intervalIntegrable (by fun_prop) _ _),
        intervalIntegral.integral_add (Continuous.intervalIntegrable (by fun_prop) _ _) (Continuous.intervalIntegrable (by fun_prop) _ _),
        S _ _ (by fun_prop), S _ _ (by fun_prop), add_div, add_div]
      --> S : ∀ {ι : Type} (s : Finset ι) (f : ι → ℝ → ℝ), …  ⊢ (long)
      simp only [intervalIntegral.integral_const_mul, T, integral_pow]; congr 2
      --> ⊢ z i ^ 2 * ((rr A l (i + 1) ^ (2 * l + 1) - rr A l i ^ (2 * l + 1)) / (↑(2 * l) + 1)) / kk A l i = z i * gnn A l i * z i
      · simp only [gnn]; push_cast; /-> ⊢ z i ^ 2 * (… / (2 * ↑l + 1)) / kk A l i = z i * ((rr A l (i + 1) ^ (2 * l + 1) - rr A l i ^ (2 * l + 1)) / (2 * ↑l + 1) / kk A l i) * z i -/ ring
      --> ⊢ (∑ x ∈ P, 2 * z i * c x * (inc (l + x.2) (ex (pe A l x.1)) (rr A l (i + 1)) - inc (l + x.2) (ex (pe A l x.1)) (rr A l i))) / kk A l i = …
      · have m (i e t) : incM A l i e t = inc (l + t) (ex e) (rr A l i) := by unfold incM incT; /-> ⊢ (if e < ehi A l then if e < ehi A l then inc (l + t) (ex e) (rr A l i) else 0 else inc (l + t) (ex e) (rr A l i)) = inc (l + t) (ex e) (rr A l i) -/ split_ifs <;> rfl
        simp only [P, sum_product, gnp, m, sum_div, mul_sum, sum_mul, c]; /-> ⊢ ∑ x ∈ range (npr A l), ∑ i_1 ∈ range 3, 2 * z i * (z (nr A l + x) * sgc A l x i_1) * (inc (l + i_1) (ex (pe A l x)) (rr A l (i + 1)) - inc (l + i_1) (ex (pe A l x)) (rr A l i)) / kk A l i = ∑ x ∈ range (npr A l), ∑ i_1 ∈ range 3, 2 * (z i * (sgc A l x i_1 * (inc (l + i_1) (ex (pe A l x)) (rr A l (i + 1)) - inc (l + i_1) (ex (pe A l x)) (rr A l i)) / kk A l i) * z (nr A l + x)) -/ exact sc fun _ _ => sc fun _ _ => by ring
    --> S : ∀ {ι : Type} (s : Finset ι) (f : ι → ℝ → ℝ), …
    --> ⊢ ∫ (r : ℝ) in ρ (nr A l)..ρ (nr A l + 1), (r ^ l * (∑ a ∈ P, c a * tm a.2 (ex (pe A l a.1)) r + if nr A l < nr A l then z (nr A l) else 0)) ^ 2 ≤ ∑ a ∈ P ×ˢ P, c a.1 * c a.2 * (q a (nr A l + 1) - q a (nr A l))
    · simp only [hρ, q, le_refl, lt_irrefl, Nat.not_succ_le_self, if_true, if_false, add_zero]
      --> ⊢ ∫ (r : ℝ) in rr A l (nr A l)..B, (r ^ l * …) ^ 2 ≤ ∑ x ∈ P ×ˢ P, c x.1 * c x.2 * (gmo (l + (x.1.2 + x.2.2)) (ex (pe A l x.1.1) + ex (pe A l x.2.1)) - inc (l + (x.1.2 + x.2.2)) (ex (pe A l x.1.1) + ex (pe A l x.2.1)) (rr A l (nr A l)))
      have I (a : (ℕ × ℕ) × ℕ × ℕ) := tm_int (l + (a.1.2 + a.2.2)) (add_pos (ex_pos (pe A l a.1.1)) (ex_pos (pe A l a.2.1)))
      --> I : ∀ (a : (ℕ × ℕ) × ℕ × ℕ), IntegrableOn (tm (l + (a.1.2 + a.2.2)) (ex (pe A l a.1.1) + ex (pe A l a.2.1))) (Set.Ioi 0) volume
      have I' (a) := ((I a).mono_set (Set.Ioi_subset_Ioi p.le)).const_mul (c a.1 * c a.2)
      --> I' : ∀ (a : (ℕ × ℕ) × ℕ × ℕ), Integrable (fun x => c a.1 * c a.2 * tm (l + (a.1.2 + a.2.2)) (ex (pe A l a.1.1) + ex (pe A l a.2.1)) x) (volume.restrict (Set.Ioi (rr A l (nr A l))))
      rw [intervalIntegral.integral_of_le hB]
      --> ⊢ ∫ (x : ℝ) in Set.Ioc (rr A l (nr A l)) B, (x ^ l * ∑ a ∈ P, c a * tm a.2 (ex (pe A l a.1)) x) ^ 2 ∂volume ≤ …
      refine (setIntegral_mono_set (t := Set.Ioi (rr A l (nr A l))) (by simp only [e1]; /-> ⊢ IntegrableOn (fun x => ∑ a ∈ P ×ˢ P, c a.1 * c a.2 * tm (l + (a.1.2 + a.2.2)) (ex (pe A l a.1.1) + ex (pe A l a.2.1)) x) (Set.Ioi (rr A l (nr A l))) volume -/ exact integrable_finsetSum _ fun a _ => I' a)
        (.of_forall fun _ => sq_nonneg _) (.of_forall Set.Ioc_subset_Ioi_self)).trans (le_of_eq ?_)
      --> ⊢ ∫ (x : ℝ) in Set.Ioi (rr A l (nr A l)), … ∂volume = …
      simp only [e1]; rw [integral_finsetSum _ fun a _ => I' a]; refine sum_congr rfl fun a _ => ?_
      --> a : (ℕ × ℕ) × ℕ × ℕ;  x✝ : a ∈ P ×ˢ P
      --> ⊢ ∫ (a_1 : ℝ) in Set.Ioi (rr A l (nr A l)), c a.1 * c a.2 * tm (l + (a.1.2 + a.2.2)) (ex (pe A l a.1.1) + ex (pe A l a.2.1)) a_1 = c a.1 * c a.2 * (gmo (l + (a.1.2 + a.2.2)) (ex (pe A l a.1.1) + ex (pe A l a.2.1)) - inc (l + (a.1.2 + a.2.2)) (ex (pe A l a.1.1) + ex (pe A l a.2.1)) (rr A l (nr A l)))
      rw [integral_const_mul, ← tm_integral _ (add_pos (ex_pos _) (ex_pos _)), inc_eq, ← intervalIntegral.integral_interval_add_Ioi (I a) ((I a).mono_set (Set.Ioi_subset_Ioi p.le))]; /-> ⊢ c a.1 * c a.2 * ∫ (a_1 : ℝ) in Set.Ioi (rr A l (nr A l)), … = c a.1 * c a.2 * ((∫ (x : ℝ) in 0..rr A l (nr A l), tm (l + (a.1.2 + a.2.2)) … x) + ∫ (x : ℝ) in Set.Ioi (rr A l (nr A l)), tm (l + (a.1.2 + a.2.2)) … x ∂volume - ∫ (x : ℝ) in 0..rr A l (nr A l), tm (l + (a.1.2 + a.2.2)) (ex (pe A l a.1.1) + ex (pe A l a.2.1)) x) -/ ring
  --> S : ∀ {ι : Type} (s : Finset ι) (f : ι → ℝ → ℝ), …
  --> ⊢ ∑ i ∈ range (nr A l + 1), (∑ a ∈ P ×ˢ P, c a.1 * c a.2 * (q a (i + 1) - q a i)) / kk A l i + ∑ i ∈ range (nr A l), (z i * gnn A l i * z i + 2 * ∑ p ∈ range (npr A l), z i * gnp A l i p * z (nr A l + p)) ≤ quad (nz A l) (Gam0 A l) z
  · have g (e f t) : G2M A l e f t = G2 A l (l + t) (ex e + ex f) := by unfold G2M G2T; /-> ⊢ (if f ≤ e ∧ e < ehi A l then if f ≤ e ∧ e < ehi A l then G2 A l (l + t) (ex e + ex f) else 0 else if e ≤ f ∧ f < ehi A l then if e ≤ f ∧ f < ehi A l then G2 A l (l + t) (ex f + ex e) else 0 else G2 A l (l + t) (ex e + ex f)) = G2 A l (l + t) (ex e + ex f) -/ split_ifs <;> simp only [add_comm]
    have ab (a) : ∑ i ∈ range (nr A l + 1), c a.1 * c a.2 * (q a (i + 1) - q a i) / kk A l i = c a.1 * c a.2 * G2M A l (pe A l a.1.1) (pe A l a.2.1) (a.1.2 + a.2.2) := by
      trans c a.1 * c a.2 * ∑ i ∈ range (nr A l + 1), (1 / kk A l i * q a (i + 1) - 1 / kk A l i * q a i)
      --> ⊢ … = c a.1 * c a.2 * ∑ i ∈ range (nr A l + 1), (1 / kk A l i * q a (i + 1) - 1 / kk A l i * q a i)
      · rw [mul_sum]; /-> ⊢ … = ∑ i ∈ range (nr A l + 1), c a.1 * c a.2 * … -/ exact sc fun _ _ => by ring
      --> ⊢ c a.1 * c a.2 * ∑ i ∈ range (nr A l + 1), (1 / kk A l i * q a (i + 1) - 1 / kk A l i * q a i) = …
      rw [abel _ (1 / kk A l ·) (1 / kk A l ·), g, G2]; congr 2
      --> ⊢ 1 / kk A l (nr A l) * q a (nr A l + 1) - 1 / kk A l 0 * q a 0 = gmo (l + (a.1.2 + a.2.2)) (ex (pe A l a.1.1) + ex (pe A l a.2.1)) / kk A l (nr A l)
      · simp [q, r0, inc]; /-> ⊢ (kk A l (nr A l))⁻¹ * … = gmo (l + (a.1.2 + a.2.2)) (ex (pe A l a.1.1) + ex (pe A l a.2.1)) / kk A l (nr A l) -/ ring
      --> ⊢ ∑ i ∈ range (nr A l), (1 / kk A l i - 1 / kk A l (i + 1)) * q a (i + 1) = ∑ i ∈ range (nr A l), if kk A l i = kk A l (i + 1) then 0 else (1 / kk A l i - 1 / kk A l (i + 1)) * inc (l + (a.1.2 + a.2.2)) (ex (pe A l a.1.1) + ex (pe A l a.2.1)) (rr A l (i + 1))
      · exact sc fun i hi => by simp only [q, if_pos (Nat.succ_le_of_lt hi)]; /-> i : ℕ;  hi : i < nr A l  ⊢ … = if kk A l i = kk A l (i + 1) then 0 else (1 / kk A l i - 1 / kk A l (i + 1)) * inc (l + (a.1.2 + a.2.2)) (ex (pe A l a.1.1) + ex (pe A l a.2.1)) (rr A l (i + 1)) -/ split_ifs with c <;> simp [c]
    simp only [sum_div]; rw [sum_comm]; simp only [ab]
    --> ⊢ ∑ x ∈ P ×ˢ P, c x.1 * c x.2 * G2M A l (pe A l x.1.1) (pe A l x.2.1) (x.1.2 + x.2.2) + … ≤ quad (nz A l) (Gam0 A l) z
    have n (p) : ¬nr A l + p < nr A l := by omega
    simp +contextual only [quad, nz, sum_range_add (n := nr A l), Gam0, n, if_false, Nat.add_sub_cancel_left, sum_add_distrib]
    rw [sc (n := nr A l) (f := fun x => ∑ y ∈ range (nr A l), _) (g := fun i => z i * gnn A l i * z i) fun i hi => by
      --> i : ℕ;  hi : i < nr A l
      --> ⊢ ∑ y ∈ range (nr A l), (z i * if i < nr A l then if y < nr A l then if i = y then gnn A l y else 0 else gnp A l i (y - nr A l) else if y < nr A l then gnp A l y (i - nr A l) else gpq A l (i - nr A l) (y - nr A l)) * z y = z i * gnn A l i * z i
      rw [sc fun j hj => by rw [if_pos hi, if_pos hj]]; /-> ⊢ ∑ i_1 ∈ range (nr A l), (z i * if i = i_1 then gnn A l i_1 else 0) * z i_1 = z i * gnn A l i * z i -/ simp [hi],
      sc (n := nr A l) (f := fun x => ∑ y ∈ range (npr A l), _ * ite .. * _) fun i hi => sc fun p _ => by rw [if_pos hi],
      sum_comm (s := range (npr A l)) (t := range (nr A l)),
      sc (n := nr A l) (f := fun x => ∑ y ∈ range (npr A l), _ * ite .. * _) (g := fun i => ∑ p ∈ range (npr A l), z i * gnp A l i p * z (nr A l + p))
        fun i hi => sc fun p _ => by rw [if_pos hi]; ring, ← mul_sum]
    --> ⊢ … + (∑ x ∈ range (nr A l), z x * gnn A l x * z x + 2 * ∑ i ∈ range (nr A l), …) ≤ ∑ i ∈ range (nr A l), z i * gnn A l i * z i + ∑ i ∈ range (nr A l), ∑ i_1 ∈ range (npr A l), z i * gnp A l i i_1 * z (nr A l + i_1) + (∑ i ∈ range (nr A l), ∑ p ∈ range (npr A l), z i * gnp A l i p * z (nr A l + p) + ∑ x ∈ range (npr A l), ∑ x_1 ∈ range (npr A l), z (nr A l + x) * gpq A l x x_1 * z (nr A l + x_1))
    have : ∑ a ∈ P ×ˢ P, c a.1 * c a.2 * G2M A l (pe A l a.1.1) (pe A l a.2.1) (a.1.2 + a.2.2) = ∑ p ∈ range (npr A l), ∑ q ∈ range (npr A l), z (nr A l + p) * gpq A l p q * z (nr A l + q) := by
      simp only [P, sum_product, gpq, sum_div_mul_aux, c]; refine sc fun _ _ => ?_
      --> x✝ : x✝¹ < npr A l
      --> ⊢ ∑ x ∈ range 3, ∑ x_1 ∈ range (npr A l), ∑ x_2 ∈ range 3, z (nr A l + x✝¹) * sgc A l x✝¹ x * (z (nr A l + x_1) * sgc A l x_1 x_2) * G2M A l (pe A l x✝¹) (pe A l x_1) (x + x_2) = ∑ q ∈ range (npr A l), ∑ x ∈ range 3, ∑ i ∈ range 3, z (nr A l + x✝¹) * (sgc A l x✝¹ x * sgc A l q i * G2M A l (pe A l x✝¹) (pe A l q) (x + i)) * z (nr A l + q)
      rw [sum_comm]; /-> ⊢ ∑ y ∈ range (npr A l), ∑ x ∈ range 3, ∑ x_1 ∈ range 3, z (nr A l + x✝¹) * sgc A l x✝¹ x * (z (nr A l + y) * sgc A l y x_1) * G2M A l (pe A l x✝¹) (pe A l y) (x + x_1) = … -/ exact sc fun _ _ => sc fun _ _ => sc fun _ _ => by ring
    linarith

theorem rad_energy {R : ℝ → ℝ} (hR : Test R) : ∃ z : ℕ → ℝ,
    (∀ p < npr A l, ∫ r in Set.Ioi 0, r ^ 2 * (r ^ l * prim A l p r * R r) = ∑ x ∈ range (nz A l), z x * Gam A l (nr A l + p) x) ∧
    quad (nz A l) (Gam A l) z - ∑ j ∈ range (nr A l), (∑ x ∈ range (nz A l), SN A l x j * z x) * ∑ x ∈ range (nz A l), Sm A l x j * z x ≤
      radialEnergy (wt A) (fun r => rf A 1 r + kap A) l R := by
  obtain ⟨r0, p, -, -, -, j3, k, c⟩ := F.2.2.2.2.1 A hA l hl
  --> r0 : rr A l 0 = 0;  p : 0 < rr A l (nr A l);  j3 : ∀ p < npr A l, pj A l p < 3
  --> k : ∀ i < nr A l + 1, 0 ≤ rr A l i ∧ 0 < kk A l i ∧ kk A l i < wc A l i / 2
  --> c : ∀ i < nr A l, rr A l i < rr A l (i + 1) ∧ 0 ≤ cell A l i (rr A l i) ∧ 0 ≤ cell A l i (rr A l (i + 1))
  have cR := hR.continuous
  --> cR : Continuous R
  have cR' : Continuous (deriv R) := hR.smooth.continuous_deriv (by simp)
  have dR (r) : HasDerivAt R (deriv R r) r := (hR.smooth.differentiable (by simp) r).hasDerivAt
  obtain ⟨B, hB, B0⟩ : ∃ B, rr A l (nr A l) ≤ B ∧ ∀ r, B ≤ r → R r = 0 ∧ deriv R r = 0 := by
    obtain ⟨b, hb⟩ := hR.compact.isCompact.bddAbove
    --> b : ℝ;  hb : b ∈ upperBounds (tsupport R)
    refine ⟨max (rr A l (nr A l)) (b + 1), le_max_left _ _, fun r h => ?_⟩
    --> r : ℝ;  h : max (rr A l (nr A l)) (b + 1) ≤ r
    have : r ∉ tsupport R := fun m => by linarith [hb m, le_max_right (rr A l (nr A l)) (b + 1)]
    exact ⟨image_eq_zero_of_notMem_tsupport this, deriv_of_notMem_tsupport this⟩
  obtain ⟨ρ, hρ⟩ : ∃ ρ : ℕ → ℝ, ∀ i, ρ i = if i ≤ nr A l then rr A l i else B := ⟨_, fun _ => rfl⟩
  have ρ0 : ρ 0 = 0 := by simp [hρ, r0]
  have ρB : ρ (nr A l + 1) = B := by simp [hρ]
  have split (f : ℝ → ℝ) (I : ∀ a b, IntervalIntegrable f volume a b) (z : ∀ r, B ≤ r → f r = 0) :
      ∫ r in Set.Ioi 0, f r = ∑ i ∈ range (nr A l + 1), ∫ r in ρ i..ρ (i + 1), f r := by
    rw [intervalIntegral.sum_integral_adjacent_intervals fun _ _ => I _ _, ρ0, ρB, intervalIntegral.integral_of_le (by linarith)]
    --> ⊢ ∫ (r : ℝ) in Set.Ioi 0, f r = ∫ (x : ℝ) in Set.Ioc 0 B, f x ∂volume
    exact setIntegral_eq_of_subset_of_forall_sdiff_eq_zero measurableSet_Ioi Set.Ioc_subset_Ioi_self fun r h => z r (le_of_not_ge fun e => h.2 ⟨h.1, e⟩)
  let S (i) := ρ i ^ (l + 1) * R (ρ i)
  obtain ⟨z, hz⟩ := solvable (by positivity) (F.2.2.2.2.2.1 A hA l hl).1 fun x =>
    if x < nr A l then S (x + 1) - S x else ∫ r in Set.Ioi 0, r ^ 2 * (r ^ l * prim A l (x - nr A l) r * R r)
  --> z : ℕ → ℝ
  --> hz : ∀ i < nz A l, ∑ j ∈ range (nz A l), Gam A l i j * z j = if i < nr A l then S (i + 1) - S i else ∫ (r : ℝ) in Set.Ioi 0, r ^ 2 * (r ^ l * prim A l (i - nr A l) r * R r)
  have z1 (i) (hi : i < nr A l) := (hz i (by unfold nz; omega)).trans (if_pos hi)
  --> z1 : ∀ i < nr A l, ∑ j ∈ range (nz A l), Gam A l i j * z j = S (i + 1) - S i
  have z2 (p) (hp : p < npr A l) := (hz (nr A l + p) (by unfold nz; omega)).trans (if_neg (by omega))
  --> z2 : ∀ p < npr A l, ∑ j ∈ range (nz A l), Gam A l (nr A l + p) j * z j = ∫ (r : ℝ) in Set.Ioi 0, r ^ 2 * (r ^ l * prim A l (nr A l + p - nr A l) r * R r)
  simp only [Nat.add_sub_cancel_left] at z2
  --> z2 : ∀ p < npr A l, … = ∫ (r : ℝ) in Set.Ioi 0, r ^ 2 * (r ^ l * prim A l p r * R r)
  refine ⟨z, fun p hp => by rw [← z2 p hp]; simp only [mul_comm], ?_⟩
  --> ⊢ quad (nz A l) (Gam A l) z - ∑ j ∈ range (nr A l), (∑ x ∈ range (nz A l), SN A l x j * z x) * ∑ x ∈ range (nz A l), Sm A l x j * z x ≤ radialEnergy (wt A) (fun r => rf A 1 r + kap A) l R
  have G := gram_le F hA hl hB ρ hρ z
  --> G : ∑ i ∈ range (nr A l + 1), (∫ (r : ℝ) in ρ i..ρ (i + 1), (r ^ l * (∑ p ∈ range (npr A l), z (nr A l + p) * sig A l p r + if i < nr A l then z i else 0)) ^ 2) / kk A l i ≤ quad (nz A l) (Gam0 A l) z
  obtain ⟨σ, hσ⟩ : ∃ σ : ℝ → ℝ, σ = fun r => ∑ p ∈ range (npr A l), z (nr A l + p) * sig A l p r := ⟨_, rfl⟩
  obtain ⟨φ, hφ⟩ : ∃ φ : ℝ → ℝ, φ = fun r => ∑ p ∈ range (npr A l), z (nr A l + p) * prim A l p r := ⟨_, rfl⟩
  obtain ⟨τ, hτ⟩ : ∃ τ : ℕ → ℝ, τ = fun i => if i < nr A l then z i else 0 := ⟨_, rfl⟩
  replace G : ∑ i ∈ range (nr A l + 1), (∫ r in ρ i..ρ (i + 1), (r ^ l * (σ r + τ i)) ^ 2) / kk A l i ≤ quad (nz A l) (Gam0 A l) z := by rw [hσ, hτ]; /-> ⊢ ∑ i ∈ range (nr A l + 1), (∫ (r : ℝ) in ρ i..ρ (i + 1), (r ^ l * ((fun r => ∑ p ∈ range (npr A l), z (nr A l + p) * sig A l p r) r + (fun i => if i < nr A l then z i else 0) i)) ^ 2) / kk A l i ≤ quad (nz A l) (Gam0 A l) z -/ exact G
  have cσ : Continuous σ := by rw [hσ]; /-> ⊢ Continuous fun r => ∑ p ∈ range (npr A l), z (nr A l + p) * sig A l p r -/ fun_prop
  have cφ : Continuous φ := by rw [hφ]; /-> ⊢ Continuous fun r => ∑ p ∈ range (npr A l), z (nr A l + p) * prim A l p r -/ fun_prop
  have dσ (r) : HasDerivAt σ (-r * φ r) r := by
    rw [hσ, hφ]; refine (HasDerivAt.fun_sum fun p hp => (sig_deriv (j3 p (mem_range.1 hp)) r).const_mul _).congr_deriv ?_
    --> ⊢ ∑ i ∈ range (npr A l), z (nr A l + i) * (-r * prim A l i r) = -r * (fun r => ∑ p ∈ range (npr A l), z (nr A l + p) * prim A l p r) r
    simp only [mul_sum]; /-> ⊢ … = ∑ i ∈ range (npr A l), -r * (z (nr A l + i) * prim A l i r) -/ exact sc fun _ _ => by ring
  have IE (a b) : IntervalIntegrable (fun r => wt A r * ((r ^ 2 * deriv R r ^ 2 + l * (l + 1) * R r ^ 2) / 2) + r ^ 2 * (rf A 1 r + kap A) * R r ^ 2) volume a b :=
    ((wt_anti F hA).intervalIntegrable.mul_continuousOn (by fun_prop)).add (Continuous.intervalIntegrable (by fun_prop) _ _)
  have one (i) (hi : i < nr A l + 1) : 2 * (σ (ρ (i + 1)) * S (i + 1) - σ (ρ i) * S i) + 2 * (τ i * (S (i + 1) - S i)) -
      (GG A l i (ρ (i + 1)) * (ρ (i + 1) * R (ρ (i + 1)) ^ 2) - GG A l i (ρ i) * (ρ i * R (ρ i) ^ 2)) +
      (2 * (∫ r in ρ i..ρ (i + 1), r ^ 2 * (r ^ l * φ r * R r)) - (∫ r in ρ i..ρ (i + 1), (r ^ l * (σ r + τ i)) ^ 2) / kk A l i) ≤
      ∫ r in ρ i..ρ (i + 1), wt A r * ((r ^ 2 * deriv R r ^ 2 + l * (l + 1) * R r ^ 2) / 2) + r ^ 2 * (rf A 1 r + kap A) * R r ^ 2 := by
    obtain ⟨-, k0, k1⟩ := k i hi
    --> k0 : 0 < kk A l i;  k1 : kk A l i < wc A l i / 2
    have le : ρ i ≤ ρ (i + 1) := by
      rw [hρ, hρ, if_pos (by omega)]; split_ifs with e
      --> e : i + 1 ≤ nr A l  ⊢ rr A l i ≤ rr A l (i + 1)
      · exact (c i e).1.le
      --> e : ¬i + 1 ≤ nr A l  ⊢ rr A l i ≤ B
      · rwa [show i = nr A l by omega]
    have d (r) := ((((dσ r).add_const (τ i)).fun_mul ((hasDerivAt_pow (l + 1) r).fun_mul (dR r))).const_mul 2).fun_sub
      (((((hasDerivAt_pow 2 r).const_mul (Fc A l i)).sub_const (Fm A l i)).const_add (wc A l i * (l + 1) / 2)).fun_mul ((hasDerivAt_id' r).fun_mul ((dR r).fun_pow 2)))
    rw [← intervalIntegral.integral_const_mul, ← intervalIntegral.integral_div, ← intervalIntegral.integral_sub (Continuous.intervalIntegrable (by fun_prop) _ _)
      (Continuous.intervalIntegrable (by fun_prop) _ _), ← le_sub_iff_add_le, ← intervalIntegral.integral_sub (IE _ _) (Continuous.intervalIntegrable (by fun_prop) _ _)]
    --> ⊢ … ≤ ∫ (x : ℝ) in ρ i..ρ (i + 1), wt A x * ((x ^ 2 * deriv R x ^ 2 + ↑l * (↑l + 1) * R x ^ 2) / 2) + x ^ 2 * (rf A 1 x + kap A) * R x ^ 2 - (2 * (x ^ 2 * (x ^ l * φ x * R x)) - (x ^ l * (σ x + τ i)) ^ 2 / kk A l i)
    refine le_trans (le_of_eq ?_) ((intervalIntegral.integral_eq_sub_of_hasDerivAt (a := ρ i) (b := ρ (i + 1)) (fun r _ => d r) (Continuous.intervalIntegrable (by fun_prop) _ _)).ge.trans
      (intervalIntegral.integral_mono_on le (Continuous.intervalIntegrable (by fun_prop) _ _) ((IE _ _).sub (Continuous.intervalIntegrable (by fun_prop) _ _)) fun r hr => ?_))
    --> ⊢ … = 2 * ((σ (ρ (i + 1)) + τ i) * (ρ (i + 1) ^ (l + 1) * R (ρ (i + 1)))) - (wc A l i * (↑l + 1) / 2 + (Fc A l i * ρ (i + 1) ^ 2 - Fm A l i)) * (ρ (i + 1) * R (ρ (i + 1)) ^ 2) - (2 * ((σ (ρ i) + τ i) * (ρ i ^ (l + 1) * R (ρ i))) - (wc A l i * (↑l + 1) / 2 + (Fc A l i * ρ i ^ 2 - Fm A l i)) * (ρ i * R (ρ i) ^ 2))
    · simp only [S, GG, FF]; ring
    --> r : ℝ;  hr : r ∈ Set.Icc (ρ i) (ρ (i + 1))  ⊢ (long)
    obtain ⟨w, v⟩ := cell_pt F hA hl hi (r := r) (by have := hr.1; rwa [hρ, if_pos (by omega)] at this) fun e => by have := hr.2; /-> e : i < nr A l;  this : r ≤ ρ (i + 1)  ⊢ r ≤ rr A l (i + 1) -/ rwa [hρ, if_pos (by omega)] at this
    --> w : wc A l i ≤ wt A r
    --> v : FF A l i r ^ 2 / (wc A l i / 2 - kk A l i) ≤ (rf A 1 r + kap A + 2 * Fc A l i) * r ^ 2 - (2 * ↑l + 1) * FF A l i r
    --> ⊢ (long)
    have q {k : ℝ} (hk : 0 < k) (a D : ℝ) : 2 * a * D - a ^ 2 / k ≤ k * D ^ 2 := by rw [sub_le_comm, le_div_iff₀ hk]; /-> ⊢ (2 * a * D - k * D ^ 2) * k ≤ a ^ 2 -/ nlinarith only [sq_nonneg (a - k * D)]
    have q1 := q k0 (r ^ l * (σ r + τ i)) (r * deriv R r + (l + 1) * R r)
    --> q1 : 2 * (r ^ l * (σ r + τ i)) * (r * deriv R r + (↑l + 1) * R r) - (r ^ l * (σ r + τ i)) ^ 2 / kk A l i ≤ kk A l i * (r * deriv R r + (↑l + 1) * R r) ^ 2
    --> ⊢ (long)
    have q2 := q (sub_pos.2 k1) (-FF A l i r * R r) (r * deriv R r + (l + 1) * R r)
    --> q2 : 2 * (-FF A l i r * R r) * (r * deriv R r + (↑l + 1) * R r) - (-FF A l i r * R r) ^ 2 / (wc A l i / 2 - kk A l i) ≤ (wc A l i / 2 - kk A l i) * (r * deriv R r + (↑l + 1) * R r) ^ 2
    --> ⊢ (long)
    have q3 := mul_le_mul_of_nonneg_right w (show 0 ≤ (r ^ 2 * deriv R r ^ 2 + l * (l + 1) * R r ^ 2) / 2 by positivity)
    --> q3 : wc A l i * ((r ^ 2 * deriv R r ^ 2 + ↑l * (↑l + 1) * R r ^ 2) / 2) ≤ wt A r * ((r ^ 2 * deriv R r ^ 2 + ↑l * (↑l + 1) * R r ^ 2) / 2)
    --> ⊢ (long)
    have q4 := mul_le_mul_of_nonneg_right v (sq_nonneg (R r))
    --> q4 : FF A l i r ^ 2 / (wc A l i / 2 - kk A l i) * R r ^ 2 ≤ ((rf A 1 r + kap A + 2 * Fc A l i) * r ^ 2 - (2 * ↑l + 1) * FF A l i r) * R r ^ 2
    --> ⊢ (long)
    simp only [FF] at q2 q4
    --> q2 : 2 * (-(Fc A l i * r ^ 2 - Fm A l i) * R r) * (r * deriv R r + (↑l + 1) * R r) - (-(Fc A l i * r ^ 2 - Fm A l i) * R r) ^ 2 / (wc A l i / 2 - kk A l i) ≤ …
    --> q4 : (Fc A l i * r ^ 2 - Fm A l i) ^ 2 / (wc A l i / 2 - kk A l i) * R r ^ 2 ≤ (… - (2 * ↑l + 1) * (Fc A l i * r ^ 2 - Fm A l i)) * R r ^ 2
    --> ⊢ (long)
    simp only [Nat.add_sub_cancel, Nat.add_one_sub_one, pow_one]; push_cast
    linear_combination q1 + q2 + q3 + q4
  rw [radialEnergy, split _ IE fun r h => by simp [B0 r h]]
  --> ⊢ … ≤ ∑ i ∈ range (nr A l + 1), ∫ (r : ℝ) in ρ i..ρ (i + 1), wt A r * ((r ^ 2 * deriv R r ^ 2 + ↑l * (↑l + 1) * R r ^ 2) / 2) + r ^ 2 * (rf A 1 r + kap A) * R r ^ 2
  refine le_trans ?_ (sle one)
  --> ⊢ … ≤ ∑ i ∈ range (nr A l + 1), (2 * (σ (ρ (i + 1)) * S (i + 1) - σ (ρ i) * S i) + 2 * (τ i * (S (i + 1) - S i)) - (GG A l i (ρ (i + 1)) * (ρ (i + 1) * R (ρ (i + 1)) ^ 2) - GG A l i (ρ i) * (ρ i * R (ρ i) ^ 2)) + ((2 * ∫ (r : ℝ) in ρ i..ρ (i + 1), r ^ 2 * (r ^ l * φ r * R r)) - (∫ (r : ℝ) in ρ i..ρ (i + 1), (r ^ l * (σ r + τ i)) ^ 2) / kk A l i))
  rw [sum_add_distrib, sum_sub_distrib, sum_add_distrib, ← mul_sum, ← mul_sum, sum_range_sub fun i => σ (ρ i) * S i,
    abel _ (fun i => GG A l i (ρ i)) (fun i => GG A l i (ρ (i + 1))) fun i => ρ i * R (ρ i) ^ 2, sum_sub_distrib (s := range (nr A l + 1)), ← mul_sum]
  have S0 : S 0 = 0 := by simp [S, ρ0]
  have SB : S (nr A l + 1) = 0 := by simp [S, ρB, B0 B le_rfl]
  have f1 : quad (nz A l) (Gam A l) z = ∑ i ∈ range (nr A l + 1), τ i * (S (i + 1) - S i) + ∑ i ∈ range (nr A l + 1), ∫ r in ρ i..ρ (i + 1), r ^ 2 * (r ^ l * φ r * R r) := by
    simp only [quad, mul_assoc (z _), ← mul_sum]; nth_rewrite 1 [nz]; rw [sum_range_add]; congr 1
    --> ⊢ ∑ x ∈ range (nr A l), z x * ∑ i ∈ range (nz A l), Gam A l x i * z i = …
    · rw [sum_range_succ, hτ]; simp only [lt_irrefl, if_false, zero_mul, add_zero]; /-> ⊢ … = ∑ x ∈ range (nr A l), (if x < nr A l then z x else 0) * (S (x + 1) - S x) -/ exact sc fun i hi => by rw [z1 i hi, if_pos hi]
    --> ⊢ ∑ x ∈ range (npr A l), z (nr A l + x) * ∑ i ∈ range (nz A l), Gam A l (nr A l + x) i * z i = …
    · rw [sc fun p hp => by rw [z2 p hp, split _ (Continuous.intervalIntegrable (by fun_prop)) fun r h => by simp [B0 r h], mul_sum], sum_comm]
      --> ⊢ ∑ y ∈ range (nr A l + 1), ∑ x ∈ range (npr A l), z (nr A l + x) * ∫ (r : ℝ) in ρ y..ρ (y + 1), r ^ 2 * (r ^ l * prim A l x r * R r) = …
      refine sc fun i _ => ?_
      --> i : ℕ;  x✝ : i < nr A l + 1
      --> ⊢ ∑ x ∈ range (npr A l), z (nr A l + x) * ∫ (r : ℝ) in ρ i..ρ (i + 1), … = …
      simp only [← intervalIntegral.integral_const_mul]
      --> ⊢ ∑ x ∈ range (npr A l), ∫ (x_1 : ℝ) in ρ i..ρ (i + 1), z (nr A l + x) * (x_1 ^ 2 * (x_1 ^ l * prim A l x x_1 * R x_1)) = …
      rw [← intervalIntegral.integral_finsetSum fun _ _ => Continuous.intervalIntegrable (by fun_prop) _ _]
      --> ⊢ ∫ (x : ℝ) in ρ i..ρ (i + 1), ∑ i ∈ range (npr A l), z (nr A l + i) * (x ^ 2 * (x ^ l * prim A l i x * R x)) = …
      congr 1; ext r; simp only [hφ, mul_sum, sum_mul]; /-> r : ℝ  ⊢ ∑ i ∈ range (npr A l), z (nr A l + i) * (r ^ 2 * (r ^ l * prim A l i r * R r)) = ∑ i ∈ range (npr A l), r ^ 2 * (r ^ l * (z (nr A l + i) * prim A l i r) * R r) -/ exact sc fun _ _ => by ring
  have f2 : quad (nz A l) (Gam0 A l) z ≤ quad (nz A l) (Gam A l) z := sle fun x hx => sle fun y hy => by
    --> x : ℕ;  hx : x < nz A l;  y : ℕ;  hy : y < nz A l
    --> ⊢ z x * Gam0 A l x y * z y ≤ z x * Gam A l x y * z y
    rw [Gam, if_pos ⟨hx, hy⟩]; split_ifs with e
    --> e : x = y  ⊢ z x * Gam0 A l x y * z y ≤ z x * (Gam0 A l x y + |Gam0 A l x x| / 10 ^ 21) * z y
    · subst e; have : 0 ≤ |Gam0 A l x x| / 10 ^ 21 * z x ^ 2 := by positivity
      --> hy : x < nz A l  ⊢ z x * Gam0 A l x x * z x ≤ z x * (Gam0 A l x x + |Gam0 A l x x| / 10 ^ 21) * z x
      linear_combination this
    --> e : ¬x = y  ⊢ z x * Gam0 A l x y * z y ≤ z x * (Gam0 A l x y + 0) * z y
    · simp
  have f3 : ∑ j ∈ range (nr A l), (∑ x ∈ range (nz A l), SN A l x j * z x) * ∑ x ∈ range (nz A l), Sm A l x j * z x =
      ∑ i ∈ range (nr A l), (GG A l i (ρ (i + 1)) - GG A l (i + 1) (ρ (i + 1))) * (ρ (i + 1) * R (ρ (i + 1)) ^ 2) := sc fun j hj => by
    --> j : ℕ;  hj : j < nr A l
    --> ⊢ … = (GG A l j (ρ (j + 1)) - GG A l (j + 1) (ρ (j + 1))) * (ρ (j + 1) * R (ρ (j + 1)) ^ 2)
    have e : ∑ x ∈ range (nz A l), Sm A l x j * z x = S (j + 1) := by
      simp only [Sm, sum_mul]; /-> ⊢ ∑ x ∈ range (nz A l), ∑ i ∈ range (j + 1), Gam A l i x * z x = S (j + 1) -/ rw [sum_comm, sc fun i hi => z1 i (by omega), sum_range_sub S, S0, sub_zero]
    have : 0 < rr A l (j + 1) := (k j (by omega)).1.trans_lt (c j hj).1
    simp only [SN, if_pos hj, mul_assoc, ← mul_sum, e, S, hρ, if_pos (Nat.succ_le_of_lt hj)]; field_simp; /-> ⊢ (GG A l j (rr A l (j + 1)) - GG A l (j + 1) (rr A l (j + 1))) * (rr A l (j + 1) ^ (l + 1)) ^ 2 * R (rr A l (j + 1)) ^ 2 = (GG A l j (rr A l (j + 1)) - GG A l (j + 1) (rr A l (j + 1))) * rr A l (j + 1) ^ (2 * l + 1) * R (rr A l (j + 1)) ^ 2 * rr A l (j + 1) -/ ring
  simp only [S0, SB, ρ0, ρB, (B0 B le_rfl).1]
  --> ⊢ … ≤ 2 * (σ B * 0 - σ 0 * 0) + 2 * ∑ i ∈ range (nr A l + 1), τ i * (S (i + 1) - S i) - (GG A l (nr A l) B * (B * 0 ^ 2) - GG A l 0 0 * (0 * R 0 ^ 2) + ∑ i ∈ range (nr A l), (GG A l i (ρ (i + 1)) - GG A l (i + 1) (ρ (i + 1))) * (ρ (i + 1) * R (ρ (i + 1)) ^ 2)) + ((2 * ∑ i ∈ range (nr A l + 1), …) - ∑ x ∈ range (nr A l + 1), (∫ (r : ℝ) in ρ x..ρ (x + 1), (r ^ l * (σ r + τ x)) ^ 2) / kk A l x)
  linarith

def rowQ (A l : ℕ) (g : ℕ → ℝ) : ℝ := 2 * ∑ r ∈ range (npos A l), (∑ p ∈ range (npr A l), row A l r p * g p) ^ 2 - ∑ r ∈ range (npr A l), (∑ p ∈ range (npr A l), row A l r p * g p) ^ 2
def radQ (A l : ℕ) (g0 g : ℕ → ℝ) : ℝ := rowQ A l g0 - quad (npr A l) (om A l) (fun p => g0 p + g p) -
  2 * ∑ p ∈ range (npr A l), ∑ q ∈ range (npr A l), g p * (if p < nE A l then La A l p q else 0) * g0 q -
  ∑ c ∈ range (nch A l), pen A l c * (∑ p ∈ range (npr A l), fcc A l c p * g p) ^ 2

omit F hA hl in
theorem quad_out (n) (a b x : ℕ → ℝ) : quad n (fun i j => a i * b j) x = (∑ i ∈ range n, a i * x i) * ∑ i ∈ range n, b i * x i := by
  rw [sum_mul_sum]; exact sc fun _ _ => sc fun _ _ => by ring

theorem rad_le {R : ℝ → ℝ} (hR : Test R) (g0 g : ℕ → ℝ) (hg : ∀ p, g p = ∫ r in Set.Ioi 0, r ^ 2 * (r ^ l * prim A l p r * R r)) :
    radQ A l g0 g ≤ radialEnergy (wt A) (fun r => rf A 1 r + kap A) l R := by
  obtain ⟨z, hz, E⟩ := rad_energy F hA hl hR
  --> z : ℕ → ℝ
  --> hz : ∀ p < npr A l, ∫ (r : ℝ) in Set.Ioi 0, r ^ 2 * (r ^ l * prim A l p r * R r) = ∑ x ∈ range (nz A l), z x * Gam A l (nr A l + p) x
  --> E : quad (nz A l) (Gam A l) z - ∑ j ∈ range (nr A l), (∑ x ∈ range (nz A l), SN A l x j * z x) * ∑ x ∈ range (nz A l), Sm A l x j * z x ≤ radialEnergy (wt A) (fun r => rf A 1 r + kap A) l R
  simp only [← hg] at hz
  --> hz : ∀ p < npr A l, g p = ∑ x ∈ range (nz A l), z x * Gam A l (nr A l + p) x
  refine le_trans ?_ E
  --> ⊢ radQ A l g0 g ≤ quad (nz A l) (Gam A l) z - ∑ j ∈ range (nr A l), (∑ x ∈ range (nz A l), SN A l x j * z x) * ∑ x ∈ range (nz A l), Sm A l x j * z x
  have P := psd_schur (F.2.2.2.2.2.1 A hA l hl).2 z g0
  --> P : 2 * ∑ i ∈ range (nz A l), ∑ j ∈ range (npr A l), z i * RCc A l i j * g0 j ≤ quad (nz A l) (RA A l) z + quad (npr A l) (RB A l) g0
  have a : quad (nz A l) (RA A l) z = quad (nz A l) (Gam A l) z - ∑ j ∈ range (nr A l), (∑ x ∈ range (nz A l), SN A l x j * z x) * (∑ x ∈ range (nz A l), Sm A l x j * z x) + quad (npr A l) (omP A l) g := by
    unfold RA; rw [quad_add, quad_sub, quad_sum]; simp only [quad_out]; congr 1
    --> ⊢ quad (nz A l) (fun x y => ∑ p ∈ range (npr A l), Gam A l (nr A l + p) x * omG A l y p) z = quad (npr A l) (omP A l) g
    rw [show quad (npr A l) (omP A l) g = quad (npr A l) (omP A l) fun p => ∑ x ∈ range (nz A l), z x * Gam A l (nr A l + p) x from
      sc fun p hp => sc fun q hq => by rw [hz p hp, hz q hq], quad_conj _ fun x p => Gam A l (nr A l + p) x]
    --> ⊢ … = ∑ a ∈ range (nz A l), ∑ b ∈ range (nz A l), (z a * ∑ i ∈ range (npr A l), ∑ j ∈ range (npr A l), Gam A l (nr A l + i) a * omP A l i j * Gam A l (nr A l + j) b) * z b
    simp only [quad, omG, mul_sum _ _ (Gam ..), mul_assoc]
  have b : quad (npr A l) (omP A l) g = quad (npr A l) (om A l) g + ∑ c ∈ range (nch A l), pen A l c * (∑ p ∈ range (npr A l), fcc A l c p * g p) ^ 2 := by
    unfold omP; rw [quad_add, quad_sum]; congr 1; /-> ⊢ ∑ a ∈ range (nch A l), quad (npr A l) (fun p q => pen A l a * (fcc A l a p * fcc A l a q)) g = … -/ exact sc fun c _ => by rw [quad_mul, quad_out, sq]
  have c : quad (npr A l) (RB A l) g0 = quad (npr A l) (om A l) g0 - rowQ A l g0 := by
    unfold RB; rw [quad_sub, quad_sub, quad_mul, quad_sum, quad_sum]; /-> ⊢ quad (npr A l) (om A l) g0 - (2 * ∑ a ∈ range (npos A l), quad (npr A l) (fun p q => row A l a p * row A l a q) g0 - ∑ a ∈ range (npr A l), quad (npr A l) (fun p q => row A l a p * row A l a q) g0) = … -/ simp only [quad_out, rowQ, sq]
  have d : ∑ x ∈ range (nz A l), ∑ q ∈ range (npr A l), z x * RCc A l x q * g0 q = ∑ p ∈ range (npr A l), ∑ q ∈ range (npr A l),
      g p * (-((om A l p q + om A l q p) / 2 + if p < nE A l then La A l p q else 0) * g0 q) := by
    simp only [RCc, ← sum_neg_distrib, sum_div_mul_aux]; rw [sum_rot]; refine sc fun p hp => ?_
    --> p : ℕ;  hp : p < npr A l
    --> ⊢ ∑ a ∈ range (nz A l), ∑ b ∈ range (npr A l), z a * -(Gam A l (nr A l + p) a * ((om A l p b + om A l b p) / 2 + if p < nE A l then La A l p b else 0)) * g0 b = …
    rw [sum_comm]; refine sc fun q _ => ?_
    --> q : ℕ;  x✝ : q < npr A l
    --> ⊢ ∑ x ∈ range (nz A l), z x * -(Gam A l (nr A l + p) x * …) * g0 q = g p * (-((om A l p q + om A l q p) / 2 + if p < nE A l then La A l p q else 0) * g0 q)
    rw [hz p hp, sum_mul]; /-> ⊢ … = ∑ i ∈ range (nz A l), z i * Gam A l (nr A l + p) i * … -/ exact sc fun _ _ => by ring
  have e : quad (npr A l) (om A l) (fun p => g0 p + g p) + 2 * ∑ p ∈ range (npr A l), ∑ q ∈ range (npr A l), g p * (if p < nE A l then La A l p q else 0) * g0 q +
      2 * ∑ x ∈ range (nz A l), ∑ q ∈ range (npr A l), z x * RCc A l x q * g0 q + ∑ p ∈ range (npr A l), ∑ q ∈ range (npr A l), g0 q * om A l q p * g p =
      quad (npr A l) (om A l) g + quad (npr A l) (om A l) g0 + ∑ p ∈ range (npr A l), ∑ q ∈ range (npr A l), g0 p * om A l p q * g q := by
    rw [d]; simp only [quad, mul_sum, ← sum_add_distrib]; exact sc fun _ _ => sc fun _ _ => by ring
  rw [sum_comm (f := fun p q => g0 q * om A l q p * g p)] at e
  --> e : … + ∑ y ∈ range (npr A l), ∑ x ∈ range (npr A l), g0 y * om A l y x * g x = …
  rw [radQ]; /-> ⊢ (rowQ A l g0 - quad (npr A l) (om A l) fun p => g0 p + g p) - 2 * ∑ p ∈ range (npr A l), ∑ q ∈ range (npr A l), (g p * if p < nE A l then La A l p q else 0) * g0 q - ∑ c ∈ range (nch A l), pen A l c * (∑ p ∈ range (npr A l), fcc A l c p * g p) ^ 2 ≤ … -/ linarith

theorem atom_le (n0 : npr A (nL A) = 0) {u} (hu : Test u) (g0 : ℕ → ℕ → ℕ → ℝ) :
    ∑ l ∈ range (nL A), ∑ k ∈ range (2 * l + 1), radQ A l (g0 l k) (gp A l k u) ≤
      ∫ x, wt A ‖x - pos A‖ * (gradSq u x / 2) + (rf A 1 ‖x - pos A‖ + kap A) * u x ^ 2 := by
  refine le_trans (sle fun l hl => ?_) (sum_radialEnergy_le (w := wt A) (v := fun r => rf A 1 r + kap A) (pos A) (nL A) hu
    (fun r _ => (F.2.2.1 A hA 0 (by omega)).trans (wt_ge F hA r)) (wt_anti F hA).locallyIntegrable (Continuous.locallyIntegrable (by fun_prop))
    (wt_anti F hA).measurable (Continuous.measurable (by fun_prop)) fun R hR =>
      le_trans (by simp [radQ, rowQ, quad, n0]) (rad_le F hA (Nat.lt_succ_self _) hR 0 _ fun _ => rfl))
  --> hl✝ : l✝ < nL A + 1;  hl : l < nL A
  --> ⊢ … ≤ ∑ m ∈ Icc (-↑l) ↑l, radialEnergy (wt A) (fun r => rf A 1 r + kap A) l (partialWave (pos A) l m u)
  rw [show Icc (-l : ℤ) l = (range (2 * l + 1)).image fun k : ℕ => (k : ℤ) - l by
    ext m; simp only [mem_Icc, mem_image, mem_range]; /-> m : ℤ  ⊢ -↑l ≤ m ∧ m ≤ ↑l ↔ ∃ a < 2 * l + 1, ↑a - ↑l = m -/ exact ⟨fun h => ⟨(m + l).toNat, by omega⟩, fun ⟨k, h⟩ => by omega⟩,
    sum_image fun a _ b _ h => by omega]
  --> ⊢ … ≤ ∑ x ∈ range (2 * l + 1), radialEnergy (wt A) (fun r => rf A 1 r + kap A) l (partialWave (pos A) l (↑x - ↑l) u)
  refine sle fun k hk => rad_le F hA (by omega) (test_partialWave hu ..) _ _ fun p => ?_
  --> k : ℕ;  hk : k < 2 * l + 1;  p : ℕ
  --> ⊢ gp A l k u p = ∫ (r : ℝ) in Set.Ioi 0, r ^ 2 * (r ^ l * prim A l p r * partialWave (pos A) l (↑k - ↑l) u r)
  have := integral_timesHarmonic_mul (R := fun r => r ^ l * prim A l p r) (l := l) (m := k - l) (f := u) (pos A)
  --> this : Integrable (fun x => timesHarmonic (fun r => r ^ l * prim A l p r) l (↑k - ↑l) (x - pos A) * u x) volume → ∫ (x : Space), timesHarmonic (fun r => r ^ l * prim A l p r) l (↑k - ↑l) (x - pos A) * u x = ∫ (r : ℝ) in Set.Ioi 0, r ^ 2 * (r ^ l * prim A l p r * partialWave (pos A) l (↑k - ↑l) u r)
  simp only [timesHarmonic_pow_mul (kmem hk)] at this
  --> this : Integrable (fun x => prim A l p ‖x - pos A‖ * solidHarmonic l (↑k - ↑l) (x - pos A) * u x) volume → ∫ (x : Space), prim A l p ‖x - pos A‖ * solidHarmonic l (↑k - ↑l) (x - pos A) * u x = …
  exact this (HI.ip ((prim_good A l p).ob (pos A) l k) hu.rapid).1
end W
end
end

-- Module Gl
def Gl.Facts : Prop :=
  (((0 : ℝ) < (Numerics.«par» (4 : ℕ))) ∧ ((((Numerics.«par» (4 : ℕ)) + (∑ «A» ∈ Finset.range (5 : ℕ), (Numerics.«kap» «A»))) ≤ (Numerics.«par» (3 : ℕ))) ∧ (((Numerics.«NC» + Numerics.«NC») ≤ Numerics.«NE») ∧ ((Numerics.«nV» ≤ Numerics.«nVT») ∧ (∀ «h» : ℕ, «h» < … (the rest restates the numerics in Lean)
section
noncomputable section
namespace W
open QM Finset Real MeasureTheory Numerics

def PG (a : ℝ) (C : Space) (P : Space → ℝ) (x : Space) : ℝ := P (x - C) * gs a C x
theorem IsP.shift {P} (h : IsP P) (C : Space) : Tempered fun x => P (x - C) := by
  induction h with
  --> c : ℝ  ⊢ Tempered fun x => (fun x => c) (x - C)
  | const c => fun_prop
  --> k : Fin 3  ⊢ Tempered fun x => (fun x => x.ofLp k) (x - C)
  | coord k => simp only [PiLp.sub_apply]; /-> ⊢ Tempered fun x => x.ofLp k - C.ofLp k -/ fun_prop
  --> a✝¹ : IsP f✝;  a✝ : IsP g✝;  a : Tempered fun x => f✝ (x - C);  b : Tempered fun x => g✝ (x - C)
  --> ⊢ Tempered fun x => (fun x => f✝ x + g✝ x) (x - C)
  | add _ _ a b => exact a.add b
  --> a✝¹ : IsP f✝;  a✝ : IsP g✝;  a : Tempered fun x => f✝ (x - C);  b : Tempered fun x => g✝ (x - C)
  --> ⊢ Tempered fun x => (fun x => f✝ x * g✝ x) (x - C)
  | mul _ _ a b => exact a.mul b
theorem PG_trial {a} (ha : 0 < a) (C) {P} (h : IsP P) : Trial (PG a C P) := by
  have k (f : Space → ℝ) (_ : Tempered f) : Trial fun x => f x * exp (-a * ‖x - C‖ ^ 2) := by fun_prop (disch := positivity)
  exact k _ (h.shift C)
theorem gs_diff (a C x) : DifferentiableAt ℝ (gs a C) x := (((differentiableAt_fun_id.sub_const C).norm_sq ℝ).const_mul _).exp
theorem IsP.diff {P} (h : IsP P) (C x : Space) : DifferentiableAt ℝ (fun x => P (x - C)) x :=
  (h.smooth.differentiable (by simp) _).comp x (by fun_prop)
theorem PG_pd (a C) {P} (h : IsP P) (k) : pd (unit k) (PG a C P) = PG a C fun x => pd (unit k) P x + -2 * a * (x k * P x) := by
  ext x; unfold PG; rw [pd_mul (h.diff C x) (gs_diff a C x)]; unfold gs
  --> x : Space
  --> ⊢ pd (unit k) (fun x => P (x - C)) x * rexp (-a * ‖x - C‖ ^ 2) + P (x - C) * pd (unit k) (fun x => rexp (-a * ‖x - C‖ ^ 2)) x = (fun x => …) (x - C) * rexp (-a * ‖x - C‖ ^ 2)
  rw [pd_comp (hasDerivAt_exp _) (((differentiableAt_fun_id.sub_const C).norm_sq ℝ).const_mul _), pd_const_mul, pd_norm_sq, pd_translate]
  --> ⊢ pd (unit k) P (x - C) * rexp (-a * ‖x - C‖ ^ 2) + P (x - C) * (rexp (-a * ‖x - C‖ ^ 2) * (-a * (2 * (x.ofLp k - C.ofLp k)))) = …
  simp only [PiLp.sub_apply]; /-> ⊢ … = (pd (unit k) P (x - C) + -2 * a * ((x.ofLp k - C.ofLp k) * P (x - C))) * rexp (-a * ‖x - C‖ ^ 2) -/ ring
def Eb (f g : Space → ℝ) (x : Space) : ℝ := 0.999997 / 2 * ∑ k, pd (unit k) f x * pd (unit k) g x + par 3 * (f x * g x)
theorem ob_PG (a C l k) : ob C (tm 0 a) l k = PG a C (Y l k) := by ext; simp only [ob, tm, PG, gs]; /-> ⊢ (‖x✝ - C‖ ^ 2) ^ 0 * rexp (-a * ‖x✝ - C‖ ^ 2) * Y l k (x✝ - C) = Y l k (x✝ - C) * rexp (-a * ‖x✝ - C‖ ^ 2) -/ ring
theorem Eb_hi {a} (ha : 0 < a) (C) {l k} (h : k < 2 * l + 1) {w} (hw : Trial w) :
    HI (Eb (ob C (tm 0 a) l k) w) (fal l a * ip (ob C (tm 0 a) l k) w - fbe a * ip (ob C (tm 1 a) l k) w) := by
  have p0 := Y_isP h
  --> p0 : IsP (Y l k)
  have st {P} (h : IsP P) (j) : IsP fun x => pd (unit j) P x + -2 * a * (x j * P x) := (h.der _).add ((IsP.const _).mul ((IsP.coord j).mul h))
  have H0 := HI.ip ((tm_good 0 ha).ob C l k) hw.rapid
  --> H0 : HI (fun x => ob C (tm 0 a) l k x * w x) (ip (ob C (tm 0 a) l k) w)
  have H1 := HI.ip ((tm_good 1 ha).ob C l k) hw.rapid
  --> H1 : HI (fun x => ob C (tm 1 a) l k x * w x) (ip (ob C (tm 1 a) l k) w)
  have Z (j) : HI (fun x => pd (unit j) (PG a C (Y l k)) x * pd (unit j) w x + pd (unit j) (pd (unit j) (PG a C (Y l k))) x * w x) 0 := by
    have t : Trial (pd (unit j) (PG a C (Y l k))) := by rw [PG_pd _ _ p0]; /-> ⊢ Trial (PG a C fun x => pd (unit j) (Y l k) x + -2 * a * (x.ofLp j * Y l k x)) -/ exact PG_trial ha C (st p0 j)
    generalize pd (unit j) (PG a C (Y l k)) = f at t
    --> f : Space → ℝ;  t : Trial f  ⊢ HI (fun x => f x * pd (unit j) w x + pd (unit j) f x * w x) 0
    exact ((HI.of (by fun_prop)).add (HI.of (by fun_prop))).cg (fun _ => rfl) (by rw [by_parts t.tempered hw]; /-> ⊢ 0 = (-∫ (x : Space), pd (unit j) f x * w x) + ∫ (x : Space), pd (unit j) f x * w x -/ ring)
  refine (((H0.mul (fal l a)).sub (H1.mul (fbe a))).add ((HI.sum univ fun j _ => Z j).mul (0.999997 / 2))).cg (fun x => ?_) (by simp)
  --> x : Space
  --> ⊢ Eb (ob C (tm 0 a) l k) w x = fal l a * (ob C (tm 0 a) l k x * w x) - fbe a * (ob C (tm 1 a) l k x * w x) + 0.999997 / 2 * ∑ i, (pd (unit i) (PG a C (Y l k)) x * pd (unit i) w x + pd (unit i) (pd (unit i) (PG a C (Y l k))) x * w x)
  have lp := (Y_harm h).lap (x - C)
  --> lp : lap (Y l k) (x - C) = 0
  have eu : ∑ j, (x - C) j * pd (unit j) (Y l k) (x - C) = l * Y l k (x - C) := pd_solidHarmonic (kmem h) _
  have s (j) : pd (unit j) (pd (unit j) (PG a C (Y l k))) x = (pd (unit j) (pd (unit j) (Y l k)) (x - C) - 4 * a * (x - C) j * pd (unit j) (Y l k) (x - C) +
      (4 * a ^ 2 * (x - C) j ^ 2 - 2 * a) * Y l k (x - C)) * gs a C x := by
    rw [PG_pd _ _ p0, PG_pd _ _ (st p0 j), Harmonic.pd_add_fun (p0.der _).smooth ((IsP.const _).mul ((IsP.coord j).mul p0)).smooth, Harmonic.pd_const_mul_fun,
      Harmonic.pd_mul_fun (IsP.coord j).smooth p0.smooth, Harmonic.pd_coord_fun]
    --> ⊢ PG a C (fun x => (fun x => pd (unit j) (pd (unit j) (Y l k)) x + (fun x => -2 * a * (fun x => (fun x => (unit j).ofLp j) x * Y l k x + x.ofLp j * pd (unit j) (Y l k) x) x) x) x + -2 * a * (x.ofLp j * (pd (unit j) (Y l k) x + -2 * a * (x.ofLp j * Y l k x)))) x = …
    simp only [PG, show unit j j = 1 by simp [unit]]; /-> ⊢ (… + -2 * a * (1 * Y l k (x - C) + (x - C).ofLp j * pd (unit j) (Y l k) (x - C)) + -2 * a * ((x - C).ofLp j * (pd (unit j) (Y l k) (x - C) + -2 * a * ((x - C).ofLp j * Y l k (x - C))))) * gs a C x = (pd (unit j) (pd (unit j) (Y l k)) (x - C) - … + …) * gs a C x -/ ring
  simp only [Eb, s, ob_PG]
  simp only [lap, Fin.sum_univ_three, ob, tm, pow_one, PG, gs] at lp eu ⊢
  --> lp : pd (unit 0) (pd (unit 0) (Y l k)) (x - C) + pd (unit 1) (pd (unit 1) (Y l k)) (x - C) + pd (unit 2) (pd (unit 2) (Y l k)) (x - C) = 0
  --> eu : (x - C).ofLp 0 * pd (unit 0) (Y l k) (x - C) + (x - C).ofLp 1 * pd (unit 1) (Y l k) (x - C) + (x - C).ofLp 2 * pd (unit 2) (Y l k) (x - C) = ↑l * Y l k (x - C)
  --> ⊢ (long)
  generalize exp (-a * ‖x - C‖ ^ 2) = E
  --> E : ℝ  ⊢ (long)
  simp only [Sphere.norm_sq, fal, fbe]
  linear_combination (-0.999997 / 2 * E * w x) * (lp - 4 * a * eu)

def EF (I : ℕ) : Space → ℝ := ob (pos (iA I)) (prim (iA I) (il I) (ipp I)) (il I) (ik I)
theorem EF_rapid (I) : Rapid (EF I) := (prim_good _ _ _).ob _ _ _
def cmb (c : ℕ → ℝ) (x : Space) : ℝ := ∑ a ∈ range NC, c a * EF a x
theorem cmb_rapid (c) : Rapid (cmb c) := Rapid.sum _ fun _ _ => (EF_rapid _).const_mul _
theorem ip_cmb (c) {f} (hf : Rapid f) : ip (cmb c) f = ∑ a ∈ range NC, c a * ip (EF a) f := ip_sum _ _ (fun _ _ => EF_rapid _) hf
def ff (a : ℕ) (w : Space → ℝ) : ℝ := fal (il a) (ex (pe (iA a) (il a) (ipp a))) * ip (EF a) w - fbe (ex (pe (iA a) (il a) (ipp a))) * ip (EF (NC + a)) w
def Vall (x : Space) : ℝ := ∑ v ∈ range nVT, vc v * GV v x
def V2 (x : Space) : ℝ := ∑ A ∈ range 5, (rf A 1 ‖x - pos A‖ + kap A)
theorem Vall_rapid : Rapid Vall := Rapid.sum _ fun v _ => by have := ex_pos (ve v); unfold GV gs; /-> this : 0 < ex (ve v)  ⊢ Rapid fun x => vc v * rexp (-ex (ve v) * ‖x - cpos (vp v)‖ ^ 2) -/ fun_prop (disch := positivity)
theorem V2_weight : Weight V2 := by
  have k (f : ℕ → Space → ℝ) (_ : ∀ A, Weight (f A)) : Weight fun x => ∑ A ∈ range 5, (f A x + kap A) := by fun_prop
  exact k _ fun A => (rf_good A 1 (pos A)).weight

section
variable (F : Gl.Facts)
include F
theorem pr_fn {A l k p} (hA : A < 5) (hl : l < nL A) (hk : k < 2 * l + 1) (hp : p < npr A l) :
    ob (pos A) (prim A l p) l k = fn (psh A (pe A l p)) l k (pj A l p) := by
  obtain ⟨a, b, c, -⟩ := F.2.2.2.2.2.1 A hA l hl k hk p hp
  --> a : sk (psh A (pe A l p)) = 0;  b : se (psh A (pe A l p)) = pe A l p;  c : sp (psh A (pe A l p)) = A
  rw [fn, sx, if_pos a, b, c, cpos_eq hA]; /-> ⊢ ob (pos A) (prim A l p) l k = ob (pos A) (tm (pj A l p) (ex (pe A l p))) l k -/ rfl
theorem EF_fn {I} (h : I < NE) : EF I = fn (ish I) (il I) (ik I) (ij I) := by
  obtain ⟨a, b, c, d, -⟩ := F.2.2.1 I h
  --> a : iA I < 5;  b : il I < nL (iA I);  c : ik I < 2 * il I + 1;  d : ipp I < nE (iA I) (il I)
  exact pr_fn F a b c (d.trans_le ((F.2.2.2.1 _ a).2 _ b).2.1)
theorem ltE {a} (h : a < NC) : a < NE := by have := F.1.2.2.1; /-> this : NC + NC ≤ NE -/ omega
theorem EMat_hi (w) {I J} (hI : I < NE) (hJ : J < NE) : HI (fun x => EF I x * (Wf w x * EF J x)) (EMat w I J) := by
  rw [EF_fn F hI, EF_fn F hJ]; /-> ⊢ HI (fun x => fn (ish I) (il I) (ik I) (ij I) x * (Wf w x * fn (ish J) (il J) (ik J) (ij J) x)) (EMat w I J) -/ exact Mat_hi _ _ _ _ _ (F.2.2.1 I hI).2.2.1 (F.2.2.1 J hJ).2.2.1
theorem ESym_hi (w) {I J} (hI : I < NE) (hJ : J < NE) : HI (fun x => EF I x * (Wf w x * EF J x)) (ESym w I J) := by
  unfold ESym; split_ifs; /-> h✝ : ish J ≤ ish I  ⊢ HI (fun x => EF I x * (Wf w x * EF J x)) (EMat w I J) -/ exacts [EMat_hi F w hI hJ, (EMat_hi F w hJ hI).cg (fun _ => by ring) rfl]
theorem SS_hi {I J} (hI : I < NE) (hJ : J < NE) : HI (fun x => EF I x * EF J x) (SS I J) := by
  unfold SS S0; split_ifs
  --> h✝ : J ≤ I  ⊢ HI (fun x => EF I x * EF J x) (EMat 0 I J)
  · exact (EMat_hi F 0 hI hJ).cg (by simp [Wf]) rfl
  --> h✝¹ : ¬J ≤ I;  h✝ : I ≤ J  ⊢ HI (fun x => EF I x * EF J x) (EMat 0 J I)
  · exact (EMat_hi F 0 hJ hI).cg (by simp [Wf, mul_comm]) rfl
  --> h✝¹ : ¬J ≤ I;  h✝ : ¬I ≤ J  ⊢ HI (fun x => EF I x * EF J x) 0
  · omega
theorem ip_EF {I} (hI : I < NE) (c) : ip (EF I) (cmb c) = ∑ a ∈ range NC, c a * SS I a :=
  ((HI.sum _ fun a ha => (SS_hi F hI (ltE F (mem_range.1 ha))).mul (c a)).cg (fun x => by simp only [cmb, mul_sum, mul_left_comm]) rfl).2
theorem ip_Ph (i c) : ip (cmb (Ph i)) (cmb c) = ∑ a ∈ range NC, c a * hmat i a := by
  rw [ip_cmb _ (cmb_rapid c), sc fun b hb => by rw [ip_EF F (ltE F hb)]]
  --> ⊢ ∑ i_1 ∈ range NC, Ph i i_1 * ∑ a ∈ range NC, c a * SS i_1 a = ∑ a ∈ range NC, c a * hmat i a
  simp only [hmat, mul_sum]; rw [sum_comm]; /-> ⊢ ∑ y ∈ range NC, ∑ x ∈ range NC, Ph i x * (c y * SS x y) = ∑ a ∈ range NC, ∑ i_1 ∈ range NC, c a * (Ph i i_1 * SS i_1 a) -/ simp only [mul_left_comm]
theorem gp_cmb {A l k p} (hA : A < 5) (hl : l < nL A) (hk : k < 2 * l + 1) (hp : p < npr A l) (c) :
    gp A l k (cmb c) p = ∑ a ∈ range NC, c a * BT a (bi A l k p) := by
  have m (a s x y z) : HcM a s x y z = Hc 0 s x y z (ish a) (il a) (ik a) (ij a) := by
    simp only [HcM]; split_ifs with h
    --> h : midx x y z < hdg s ∧ mon (midx x y z) 0 = x ∧ mon (midx x y z) 1 = y ∧ mon (midx x y z) 2 = z
    --> ⊢ HcT a s (midx x y z) = Hc 0 s x y z (ish a) (il a) (ik a) (ij a)
    · simp only [HcT, h, if_true]
    --> h : ¬(midx x y z < hdg s ∧ mon (midx x y z) 0 = x ∧ mon (midx x y z) 1 = y ∧ mon (midx x y z) 2 = z)
    --> ⊢ Hc 0 s x y z (ish a) (il a) (ik a) (ij a) = Hc 0 s x y z (ish a) (il a) (ik a) (ij a)
    · rfl
  simp only [gp, pr_fn F hA hl hk hp, BT, (F.2.2.2.2.2.1 A hA l hl k hk p hp).2.2.2, Bdir, m]
  --> ⊢ ip (fn (psh A (pe A l p)) l k (pj A l p)) (cmb c) = ∑ x ∈ range NC, c x * (hsc l k * ∑ x_1 ∈ range (l + 2 * pj A l p + 1), ∑ x_2 ∈ range (l + 2 * pj A l p + 1 - x_1), if hco l k (pj A l p) x_1 x_2 = 0 then 0 else hco l k (pj A l p) x_1 x_2 * Hc 0 (psh A (pe A l p)) x_1 x_2 (l + 2 * pj A l p - x_1 - x_2) (ish x) (il x) (ik x) (ij x))
  refine ((HI.sum _ fun a ha => (fn_hi hk fun _ _ => Hc_hi 0 _ _ _ _ _ _ (F.2.2.1 a (ltE F (mem_range.1 ha))).2.2.1).mul (c a)).cg (fun x => ?_) rfl).2
  --> x : Space
  --> ⊢ fn (psh A (pe A l p)) l k (pj A l p) x * cmb c x = ∑ i ∈ range NC, c i * (fn (psh A (pe A l p)) l k (pj A l p) x * (Wf 0 x * fn (ish i) (il i) (ik i) (ij i) x))
  rw [cmb, mul_sum]; /-> ⊢ ∑ i ∈ range NC, … * (c i * EF i x) = … -/ exact sc fun a ha => by simp only [EF_fn F (ltE F ha), Wf, if_true]; /-> a : ℕ;  ha : a < NC  ⊢ … * (c a * fn (ish a) (il a) (ik a) (ij a) x) = c a * (… * (1 * fn (ish a) (il a) (ik a) (ij a) x)) -/ ring
theorem EF_chi {a} (h : a < NC) : Trial (EF a) ∧ (∀ x, DifferentiableAt ℝ (EF a) x) ∧ ∀ w, Trial w → HI (Eb (EF a) w) (ff a w) := by
  have k := (F.2.2.1 a (ltE F h)).2.2.1
  --> k : ik a < 2 * il a + 1
  simp only [ff, EF, prim, F.2.2.2.2.2.2.1 a h]
  exact ⟨ob_PG .. ▸ PG_trial (ex_pos _) _ (Y_isP k), fun x => ob_PG .. ▸ ((Y_isP k).diff _ x).mul (gs_diff _ _ x), fun w => Eb_hi (ex_pos _) _ k⟩

theorem V_split (R : Rad.Facts) (x : Space) (a b : ℝ) : V0 x * a ^ 2 + 2 * V1 x * (a * b) + (V2 x + par 4) * b ^ 2 ≤ Vall x * (a + b) ^ 2 + par 3 * b ^ 2 := by
  have k := mul_le_mul_of_nonneg_right F.1.2.1 (sq_nonneg b)
  --> k : (par 4 + ∑ A ∈ range 5, kap A) * b ^ 2 ≤ par 3 * b ^ 2
  suffices V0 x * a ^ 2 + V1 x * (2 * a * b) + (∑ A ∈ range 5, rf A 1 ‖x - pos A‖) * b ^ 2 ≤ Vall x * (a + b) ^ 2 by
    --> this : V0 x * a ^ 2 + V1 x * (2 * a * b) + (∑ A ∈ range 5, rf A 1 ‖x - pos A‖) * b ^ 2 ≤ Vall x * (a + b) ^ 2
    rw [V2, sum_add_distrib]; /-> ⊢ V0 x * a ^ 2 + 2 * V1 x * (a * b) + (∑ x_1 ∈ range 5, rf x_1 1 ‖x - pos x_1‖ + ∑ x ∈ range 5, kap x + par 4) * b ^ 2 ≤ … -/ linarith
  simp only [rf1 R]; rw [sum_comm, V1, ← sum_lt_ite F.1.2.2.2.1]
  --> ⊢ V0 x * a ^ 2 + (∑ i ∈ range nVT, if i < nV then vc i * GV i x else 0) * (2 * a * b) + (∑ y ∈ range nVT, ∑ x_1 ∈ range 5, (if vp y = x_1 then if y < nV then vc y else (1 + 1 / vet y) * vc y else 0) * tm 0 (ex (ve y)) ‖x - pos x_1‖) * b ^ 2 ≤ Vall x * (a + b) ^ 2
  simp only [ite_mul (vp _ = _), zero_mul, sum_ite_eq, mem_range]
  --> ⊢ … + (∑ x_1 ∈ range nVT, if vp x_1 < 5 then (if x_1 < nV then vc x_1 else (1 + 1 / vet x_1) * vc x_1) * tm 0 (ex (ve x_1)) ‖x - pos (vp x_1)‖ else 0) * b ^ 2 ≤ Vall x * (a + b) ^ 2
  simp only [V0, Vall, sum_mul, ← sum_add_distrib]; refine sle fun v hv => ?_
  --> v : ℕ;  hv : v < nVT
  --> ⊢ vc0 v * GV v x * a ^ 2 + (if v < nV then vc v * GV v x else 0) * (2 * a * b) + (if vp v < 5 then (if v < nV then vc v else (1 + 1 / vet v) * vc v) * tm 0 (ex (ve v)) ‖x - pos (vp v)‖ else 0) * b ^ 2 ≤ vc v * GV v x * (a + b) ^ 2
  obtain ⟨c1, c2⟩ := F.2.1 v hv
  --> c1 : v < nV ∨ vc v ≤ 0 ∧ 0 < vet v;  c2 : vp v < 5 ∨ v < nV ∧ vd v = 0 ∧ 0 ≤ vc v
  have g : 0 ≤ GV v x := (exp_pos _).le
  by_cases p : vp v < 5
  --> p : vp v < 5
  · rw [show tm 0 (ex (ve v)) ‖x - pos (vp v)‖ = GV v x by simp [GV, gs, tm, cpos_eq p]]
    --> ⊢ … + (if vp v < 5 then … * GV v x else 0) * b ^ 2 ≤ vc v * GV v x * (a + b) ^ 2
    by_cases q : v < nV <;> simp only [vc0, p, q, if_true, if_false]
    --> q : v < nV
    --> ⊢ vc v * GV v x * a ^ 2 + vc v * GV v x * (2 * a * b) + vc v * GV v x * b ^ 2 ≤ vc v * GV v x * (a + b) ^ 2
    · linarith
    --> q : ¬v < nV
    --> ⊢ (1 + vet v) * vc v * GV v x * a ^ 2 + 0 * (2 * a * b) + (1 + 1 / vet v) * vc v * GV v x * b ^ 2 ≤ vc v * GV v x * (a + b) ^ 2
    · obtain ⟨c1, e⟩ := c1.resolve_left q
      --> c1 : vc v ≤ 0;  e : 0 < vet v
      exact sub_nonneg.1 ((mul_nonneg (mul_nonneg (neg_nonneg.2 c1) g) (div_nonneg (sq_nonneg (vet v * a - b)) e.le)).trans_eq (by field_simp; /-> ⊢ -(vc v * GV v x * (vet v * a - b) ^ 2) = vc v * GV v x * vet v * (a + b) ^ 2 - (vet v * a * (vc v * GV v x * a * (1 + vet v) + b * 0 * 2) + vc v * GV v x * b ^ 2 * (vet v + 1)) -/ ring))
  --> p : ¬vp v < 5
  · obtain ⟨q, -, c⟩ := c2.resolve_left p
    --> q : v < nV;  c : 0 ≤ vc v
    simp only [vc0, p, q, if_true, if_false]; /-> ⊢ vc v * GV v x * a ^ 2 + vc v * GV v x * (2 * a * b) + 0 * b ^ 2 ≤ vc v * GV v x * (a + b) ^ 2 -/ nlinarith [mul_nonneg (mul_nonneg c g) (sq_nonneg b)]

theorem atoms_le (R : Rad.Facts) {w} (hw : Trial w) (g0 : ℕ → ℕ → ℕ → ℕ → ℝ) :
    ∑ A ∈ range 5, ∑ l ∈ range (nL A), ∑ k ∈ range (2 * l + 1), radQ A l (g0 A l k) (gp A l k w) ≤ 0.999997 / 2 * (∫ x, gradSq w x) + ∫ x, V2 x * w x ^ 2 := by
  obtain ⟨U, hU⟩ := hw.exists_approximates
  --> U : ℕ → Space → ℝ;  hU : Approximates U w
  have v := V2_weight
  --> v : Weight V2
  refine le_of_tendsto_of_tendsto' (tendsto_finsetSum _ fun A _ => tendsto_finsetSum _ fun l _ => tendsto_finsetSum _ fun k _ =>
    (Continuous.tendsto (f := radQ A l (g0 A l k)) (by unfold radQ quad; fun_prop) _).comp (tendsto_pi_nhds.2 fun p => hU.value.integral_mul ((prim_good A l p).ob (pos A) l k).weight))
    ((hU.gradSq.integral.const_mul _).add (hU.value.sq.integral_mul v)) fun n => ?_
  --> n : ℕ
  --> ⊢ ∑ c ∈ range 5, ∑ c_1 ∈ range (nL c), ∑ c_2 ∈ range (2 * c_1 + 1), (radQ c c_1 (g0 c c_1 c_2) ∘ fun i p => ∫ (x : Space), ob (pos c) (prim c c_1 p) c_1 c_2 x * U i x) n ≤ (0.999997 / 2 * ∫ (x : Space), gradSq (U n) x) + ∫ (x : Space), V2 x * U n x ^ 2
  have hu := hU.test n
  --> hu : Test (U n)
  refine (sle fun A hA => atom_le R hA (Nat.succ_pos _) (F.2.2.2.1 A hA).1 hu (g0 A)).trans ?_
  --> ⊢ ∑ i ∈ range 5, ∫ (x : Space), wt i ‖x - pos i‖ * (gradSq (U n) x / 2) + (rf i 1 ‖x - pos i‖ + kap i) * U n x ^ 2 ≤ …
  generalize U n = u at hu
  --> u : Space → ℝ;  hu : Test u
  --> ⊢ ∑ i ∈ range 5, ∫ (x : Space), wt i ‖x - pos i‖ * (gradSq u x / 2) + (rf i 1 ‖x - pos i‖ + kap i) * u x ^ 2 ≤ (0.999997 / 2 * ∫ (x : Space), gradSq u x) + ∫ (x : Space), V2 x * u x ^ 2
  refine (HI.sum _ fun A hA => HI.of ?_).le (((HI.of (by fun_prop)).mul _).add (HI.of (by fun_prop))) fun x => ?_
  --> A : ℕ;  hA : A ∈ range 5
  --> ⊢ Integrable (fun x => wt A ‖x - pos A‖ * (gradSq u x / 2) + (rf A 1 ‖x - pos A‖ + kap A) * u x ^ 2) volume
  · have hA := mem_range.1 hA
    --> hA : A < 5
    have k (f : Space → ℝ) (_ : Rapid f) : Integrable fun x => (f x + kap A) * u x ^ 2 := by fun_prop
    refine (Integrable.bdd_mul (c := wt A 0) (by fun_prop) ((wt_anti R hA).measurable.comp (by fun_prop)).aestronglyMeasurable (.of_forall fun x => ?_)).add (k _ (rf_good A 1 _))
    --> x : Space  ⊢ ‖(wt A ∘ fun x => ‖x - pos A‖) x‖ ≤ wt A 0
    exact (Real.norm_of_nonneg ((R.2.2.1 A hA 0 (by omega)).trans (wt_ge R hA _))).trans_le (wt_anti R hA (norm_nonneg _))
  --> x : Space
  --> ⊢ ∑ i ∈ range 5, (wt i ‖x - pos i‖ * (gradSq u x / 2) + …) ≤ 0.999997 / 2 * gradSq u x + V2 x * u x ^ 2
  · obtain ⟨z, hz, d⟩ := zd_ex x
    --> z : ℕ;  hz : z < 1300;  d : ∀ (A : ℕ), zd A z ≤ ‖x - pos A‖
    have := mul_le_mul_of_nonneg_right ((sle fun A hA => wt_anti R hA (d A)).trans (R.2.2.2.1 z hz)) (show 0 ≤ gradSq u x / 2 by unfold gradSq; /-> ⊢ 0 ≤ (∑ k, pd (unit k) u x ^ 2) / 2 -/ positivity)
    --> this : (∑ i ∈ range 5, wt i ‖x - pos i‖) * (gradSq u x / 2) ≤ 0.999997 * (gradSq u x / 2)
    rw [sum_add_distrib, ← sum_mul, ← sum_mul, V2]; /-> ⊢ (∑ i ∈ range 5, wt i ‖x - pos i‖) * (gradSq u x / 2) + (∑ i ∈ range 5, (rf i 1 ‖x - pos i‖ + kap i)) * u x ^ 2 ≤ 0.999997 / 2 * gradSq u x + (∑ A ∈ range 5, (rf A 1 ‖x - pos A‖ + kap A)) * u x ^ 2 -/ linarith

theorem dm_sum (c : ℕ → ℝ) {w} (hw : Rapid w) (z : ∀ a < NC, ff a w = 0) :
    ∑ a ∈ range NC, c a * ∑ I ∈ range NE, dm a I * ip (EF I) w = ∑ A ∈ range 5, ∑ l ∈ range (nL A), ∑ k ∈ range (2 * l + 1),
      ∑ p ∈ range (npr A l), ∑ q ∈ range (npr A l), gp A l k w p * (if p < nE A l then La A l p q else 0) * gp A l k (cmb c) q -
      ∑ i ∈ range NH, ip (cmb (Ph i)) (cmb c) * ip (cmb (Ph i)) w := by
  simp only [dm, add_mul, sum_add_distrib, mul_add]; rw [sub_eq_add_neg]; congr 1
  --> ⊢ ∑ x ∈ range NC, c x * ∑ x_1 ∈ range NE, (∑ q ∈ range (npr (iA x_1) (il x_1)), La (iA x_1) (il x_1) (ipp x_1) q * BT x (bi (iA x_1) (il x_1) (ik x_1) q)) * ip (EF x_1) w = …
  · trans ∑ t ∈ (range 5).sigma fun A => (range (nL A)).sigma fun l => range (2 * l + 1) ×ˢ range (nE A l),
      ∑ q ∈ range (npr t.1 t.2.1), gp t.1 t.2.1 t.2.2.1 w t.2.2.2 * La t.1 t.2.1 t.2.2.2 q * gp t.1 t.2.1 t.2.2.1 (cmb c) q
    --> ⊢ … = ∑ t ∈ (range 5).sigma fun A => (range (nL A)).sigma fun l => range (2 * l + 1) ×ˢ range (nE A l), ∑ q ∈ range (npr t.fst t.snd.fst), gp t.fst t.snd.fst t.snd.snd.1 w t.snd.snd.2 * La t.fst t.snd.fst t.snd.snd.2 q * gp t.fst t.snd.fst t.snd.snd.1 (cmb c) q
    · simp only [mul_sum]; rw [sum_comm]
      --> ⊢ ∑ y ∈ range NE, ∑ x ∈ range NC, c x * ((∑ q ∈ range (npr (iA y) (il y)), La (iA y) (il y) (ipp y) q * BT x (bi (iA y) (il y) (ik y) q)) * ip (EF y) w) = …
      refine sum_nbij' (fun I => ⟨iA I, il I, ik I, ipp I⟩) (fun t => enc t.1 t.2.1 t.2.2.1 t.2.2.2) ?_ ?_ ?_ ?_ ?_ <;> simp only [mem_sigma, mem_product, mem_range]
      --> ⊢ ∀ a < NE, iA a < 5 ∧ il a < nL (iA a) ∧ ik a < 2 * il a + 1 ∧ ipp a < nE (iA a) (il a)
      · intro I h; have := F.2.2.1 I h; /-> I : ℕ;  h : I < NE;  this : iA I < 5 ∧ il I < nL (iA I) ∧ ik I < 2 * il I + 1 ∧ ipp I < nE (iA I) (il I) ∧ enc (iA I) (il I) (ik I) (ipp I) = I  ⊢ iA I < 5 ∧ il I < nL (iA I) ∧ ik I < 2 * il I + 1 ∧ ipp I < nE (iA I) (il I) -/ tauto
      --> ⊢ ∀ (a : (_ : ℕ) × (_ : ℕ) × ℕ × ℕ), a.fst < 5 ∧ a.snd.fst < nL a.fst ∧ a.snd.snd.1 < 2 * a.snd.fst + 1 ∧ a.snd.snd.2 < nE a.fst a.snd.fst → enc a.fst a.snd.fst a.snd.snd.1 a.snd.snd.2 < NE
      · intro t h; /-> t : (_ : ℕ) × (_ : ℕ) × ℕ × ℕ;  h : t.fst < 5 ∧ t.snd.fst < nL t.fst ∧ t.snd.snd.1 < 2 * t.snd.fst + 1 ∧ t.snd.snd.2 < nE t.fst t.snd.fst  ⊢ enc t.fst t.snd.fst t.snd.snd.1 t.snd.snd.2 < NE -/ exact (F.2.2.2.2.1 _ h.1 _ h.2.1 _ h.2.2.1 _ h.2.2.2).1
      --> ⊢ ∀ a < NE, enc (iA a) (il a) (ik a) (ipp a) = a
      · intro I h; /-> I : ℕ;  h : I < NE  ⊢ enc (iA I) (il I) (ik I) (ipp I) = I -/ exact (F.2.2.1 I h).2.2.2.2
      --> ⊢ ∀ (a : (_ : ℕ) × (_ : ℕ) × ℕ × ℕ), a.fst < 5 ∧ a.snd.fst < nL a.fst ∧ a.snd.snd.1 < 2 * a.snd.fst + 1 ∧ a.snd.snd.2 < nE a.fst a.snd.fst → ⟨iA (enc a.fst a.snd.fst a.snd.snd.1 a.snd.snd.2), ⟨il (enc a.fst a.snd.fst a.snd.snd.1 a.snd.snd.2), (ik (enc a.fst a.snd.fst a.snd.snd.1 a.snd.snd.2), ipp (enc a.fst a.snd.fst a.snd.snd.1 a.snd.snd.2))⟩⟩ = a
      · intro t h; /-> t : (_ : ℕ) × (_ : ℕ) × ℕ × ℕ;  h : t.fst < 5 ∧ t.snd.fst < nL t.fst ∧ t.snd.snd.1 < 2 * t.snd.fst + 1 ∧ t.snd.snd.2 < nE t.fst t.snd.fst  ⊢ ⟨iA (enc t.fst t.snd.fst t.snd.snd.1 t.snd.snd.2), ⟨il (enc t.fst t.snd.fst t.snd.snd.1 t.snd.snd.2), (ik (enc t.fst t.snd.fst t.snd.snd.1 t.snd.snd.2), ipp (enc t.fst t.snd.fst t.snd.snd.1 t.snd.snd.2))⟩⟩ = t -/ simp only [(F.2.2.2.2.1 _ h.1 _ h.2.1 _ h.2.2.1 _ h.2.2.2).2.2]
      --> ⊢ ∀ a < NE, ∑ x ∈ range NC, c x * ((∑ q ∈ range (npr (iA a) (il a)), La (iA a) (il a) (ipp a) q * BT x (bi (iA a) (il a) (ik a) q)) * ip (EF a) w) = ∑ x ∈ range (npr (iA a) (il a)), gp (iA a) (il a) (ik a) w (ipp a) * La (iA a) (il a) (ipp a) x * gp (iA a) (il a) (ik a) (cmb c) x
      · intro I h; obtain ⟨a, b, d, -⟩ := F.2.2.1 I h
        --> I : ℕ;  h : I < NE;  a : iA I < 5;  b : il I < nL (iA I);  d : ik I < 2 * il I + 1
        --> ⊢ ∑ x ∈ range NC, c x * ((∑ q ∈ range (npr (iA I) (il I)), La (iA I) (il I) (ipp I) q * BT x (bi (iA I) (il I) (ik I) q)) * ip (EF I) w) = ∑ x ∈ range (npr (iA I) (il I)), gp (iA I) (il I) (ik I) w (ipp I) * La (iA I) (il I) (ipp I) x * gp (iA I) (il I) (ik I) (cmb c) x
        simp only [sum_mul, mul_sum]; rw [sum_comm]; refine sc fun q hq => ?_
        --> q : ℕ;  hq : q < npr (iA I) (il I)
        --> ⊢ ∑ x ∈ range NC, c x * (… * ip (EF I) w) = gp (iA I) (il I) (ik I) w (ipp I) * La (iA I) (il I) (ipp I) q * gp (iA I) (il I) (ik I) (cmb c) q
        rw [gp_cmb F a b d hq, mul_sum]; /-> ⊢ … = ∑ i ∈ range NC, … * (c i * BT i (bi (iA I) (il I) (ik I) q)) -/ exact sc fun _ _ => by simp only [gp, EF]; /-> x✝ : x✝¹ < NC  ⊢ c x✝¹ * (La (iA I) (il I) (ipp I) q * BT x✝¹ (bi (iA I) (il I) (ik I) q) * ip (ob (pos (iA I)) (prim (iA I) (il I) (ipp I)) (il I) (ik I)) w) = ip (ob (pos (iA I)) (prim (iA I) (il I) (ipp I)) (il I) (ik I)) w * La (iA I) (il I) (ipp I) q * (c x✝¹ * BT x✝¹ (bi (iA I) (il I) (ik I) q)) -/ ring
    --> ⊢ ∑ t ∈ (range 5).sigma fun A => (range (nL A)).sigma fun l => range (2 * l + 1) ×ˢ range (nE A l), ∑ q ∈ range (npr t.fst t.snd.fst), gp t.fst t.snd.fst t.snd.snd.1 w t.snd.snd.2 * La t.fst t.snd.fst t.snd.snd.2 q * gp t.fst t.snd.fst t.snd.snd.1 (cmb c) q = …
    · simp only [sum_sigma, sum_product]; refine sc fun A hA => sc fun l hl => sc fun k _ => ?_
      --> A : ℕ;  hA : A < 5;  l : ℕ;  hl : l < nL A;  k : ℕ;  x✝ : k < 2 * l + 1
      --> ⊢ ∑ x ∈ range (nE A l), ∑ x_1 ∈ range (npr A l), gp A l k w x * La A l x x_1 * gp A l k (cmb c) x_1 = …
      rw [← sum_lt_ite ((F.2.2.2.1 A hA).2 l hl).2.1]; /-> ⊢ (∑ i ∈ range (npr A l), if i < nE A l then ∑ x ∈ range (npr A l), gp A l k w i * La A l i x * gp A l k (cmb c) x else 0) = … -/ exact sc fun p _ => by split_ifs <;> simp
  --> ⊢ ∑ x ∈ range NC, c x * ∑ x_1 ∈ range NE, (if x_1 < NC + NC then if x_1 < NC then Bf x_1 x * fal (il x_1) (ex (pe (iA x_1) (il x_1) (ipp x_1))) - ∑ i ∈ range NH, hmat i x * Ph i x_1 else -Bf (x_1 - NC) x * fbe (ex (pe (iA (x_1 - NC)) (il (x_1 - NC)) (ipp (x_1 - NC)))) else 0) * ip (EF x_1) w = -…
  · simp only [ite_mul (_ < NC + NC), zero_mul, sum_lt_ite F.1.2.2.1, sum_range_add (n := NC), ip_Ph F, sum_mul]
    rw [sum_comm (s := range NH), ← sum_neg_distrib]; refine sc fun a _ => ?_
    --> a : ℕ;  x✝ : a < NC  ⊢ (long)
    simp only [mul_assoc (c a), ← mul_sum, ← mul_neg]; congr 1
    simp only [ip_cmb _ hw, mul_sum]; rw [sum_comm (s := range NH), ← sum_neg_distrib, ← sum_add_distrib]; refine sc fun b hb => ?_
    --> b : ℕ;  hb : b < NC  ⊢ (long)
    rw [if_pos hb, if_neg (by omega), Nat.add_sub_cancel_left]
    --> ⊢ (Bf b a * fal (il b) (ex (pe (iA b) (il b) (ipp b))) - ∑ i ∈ range NH, hmat i a * Ph i b) * ip (EF b) w + -Bf b a * fbe (ex (pe (iA b) (il b) (ipp b))) * ip (EF (NC + b)) w = -∑ x ∈ range NH, hmat x a * (Ph x b * ip (EF b) w)
    have := z b hb; rw [ff] at this
    --> this : fal (il b) (ex (pe (iA b) (il b) (ipp b))) * ip (EF b) w - fbe (ex (pe (iA b) (il b) (ipp b))) * ip (EF (NC + b)) w = 0
    simp only [← mul_assoc, ← sum_mul]; /-> ⊢ … = -((∑ i ∈ range NH, hmat i a * Ph i b) * ip (EF b) w) -/ linear_combination Bf b a * this

theorem one_body (R : Rad.Facts) {u} (hu : Test u) : 0 ≤ 0.999997 / 2 * (∫ x, gradSq u x) + (∫ x, (Vall x + par 3) * u x ^ 2) +
    ∑ A ∈ range 5, ∑ l ∈ range (nL A), ∑ k ∈ range (2 * l + 1), quad (npr A l) (om A l) (gp A l k u) + ∑ i ∈ range NH, ip (cmb (Ph i)) u ^ 2 := by
  obtain ⟨-, -, F3, F4, F5, F6, F7, F8, F9, -⟩ := id F
  --> F3 : ∀ I < NE, iA I < 5 ∧ il I < nL (iA I) ∧ ik I < 2 * il I + 1 ∧ ipp I < nE (iA I) (il I) ∧ enc (iA I) (il I) (ik I) (ipp I) = I
  --> F4 : ∀ A < 5, npr A (nL A) = 0 ∧ ∀ l < nL A, npos A l ≤ npr A l ∧ nE A l ≤ npr A l ∧ nch A l + nch A l ≤ nE A l
  --> F5 : ∀ A < 5, ∀ l < nL A, ∀ k < 2 * l + 1, ∀ p < nE A l, enc A l k p < NE ∧ (nch A l ≤ p ∨ enc A l k p < NC) ∧ iA (enc A l k p) = A ∧ il (enc A l k p) = l ∧ ik (enc A l k p) = k ∧ ipp (enc A l k p) = p
  --> F6 : ∀ A < 5, ∀ l < nL A, ∀ k < 2 * l + 1, ∀ p < npr A l, sk (psh A (pe A l p)) = 0 ∧ se (psh A (pe A l p)) = pe A l p ∧ sp (psh A (pe A l p)) = A ∧ bd (bi A l k p) 0 = A ∧ bd (bi A l k p) 1 = l ∧ bd (bi A l k p) 2 = k ∧ bd (bi A l k p) 3 = p
  --> F7 : ∀ a < NC, iA (NC + a) = iA a ∧ il (NC + a) = il a ∧ ik (NC + a) = ik a ∧ ipp (NC + a) = nch (iA a) (il a) + ipp a ∧ pj (iA a) (il a) (ipp a) = 0 ∧ pj (iA a) (il a) (nch (iA a) (il a) + ipp a) = 1 ∧ pe (iA a) (il a) (nch (iA a) (il a) + ipp a) = pe (iA a) (il a) (ipp a)
  --> F8 : psd NC fun a b => EM a b - if a = b then 1 / 10 ^ 250 else 0;  F9 : psd NC fun a b => GM a b
  obtain ⟨c, hc⟩ := solvable (by positivity) F8 fun a => ff a u
  --> c : ℕ → ℝ;  hc : ∀ i < NC, ∑ j ∈ range NC, EM i j * c j = ff i u
  have t0 : Trial (cmb c) := Trial.sum _ fun a ha => by have := (EF_chi F (mem_range.1 ha)).1; /-> a : ℕ;  ha : a ∈ range NC;  this : Trial (EF a)  ⊢ Trial fun x => c a * EF a x -/ fun_prop
  have d0 (x) : ∀ a ∈ range NC, DifferentiableAt ℝ (fun x => c a * EF a x) x := fun a ha => ((EF_chi F (mem_range.1 ha)).2.1 x).const_mul _
  obtain ⟨w, hw⟩ : ∃ w : Space → ℝ, w = fun x => u x - cmb c x := ⟨_, rfl⟩
  have tw : Trial w := by rw [hw]; /-> ⊢ Trial fun x => u x - cmb c x -/ fun_prop
  have add {f} (hf : Rapid f) : ip f u = ip f (cmb c) + ip f w := (((HI.ip hf t0.rapid).add (HI.ip hf tw.rapid)).cg (fun x => by rw [hw]; ring) rfl).2
  have e0 (a) (ha : a < NC) : ff a (cmb c) = ∑ b ∈ range NC, EM a b * c b := by
    rw [ff, ip_EF F (ltE F ha), ip_EF F (by have := F.1.2.2.1; omega), mul_sum, mul_sum, ← sum_sub_distrib]; /-> ⊢ ∑ x ∈ range NC, (fal (il a) (ex (pe (iA a) (il a) (ipp a))) * (c x * SS a x) - fbe (ex (pe (iA a) (il a) (ipp a))) * (c x * SS (NC + a) x)) = ∑ b ∈ range NC, EM a b * c b -/ exact sc fun _ _ => by rw [EM]; /-> x✝ : x✝¹ < NC  ⊢ … * (c x✝¹ * SS a x✝¹) - fbe (ex (pe (iA a) (il a) (ipp a))) * (c x✝¹ * SS (NC + a) x✝¹) = (fal (il a) (ex (pe (iA a) (il a) (ipp a))) * SS a x✝¹ - fbe (ex (pe (iA a) (il a) (ipp a))) * SS (NC + a) x✝¹) * c x✝¹ -/ ring
  have z (a) (ha : a < NC) : ff a w = 0 := by
    have := (e0 a ha).trans (hc a ha); simp only [ff, add (EF_rapid _)] at this ⊢; linarith
  have v2 := V2_weight; have va := Vall_rapid
  --> v2 : Weight V2;  va : Rapid Vall
  have m {a} (h : a ∈ range NC) := ltE F (mem_range.1 h)
  --> m : ∀ {a : ℕ}, a ∈ range NC → a < NE
  have H1 := HI.sum (range NC) fun a ha => (((EF_chi F (mem_range.1 ha)).2.2 _ t0).add (((EF_chi F (mem_range.1 ha)).2.2 _ tw).mul 2)).mul (c a)
  --> H1 : HI (fun x => ∑ i ∈ range NC, c i * (Eb (EF i) (cmb c) x + 2 * Eb (EF i) w x)) (∑ i ∈ range NC, c i * (ff i (cmb c) + 2 * ff i w))
  let D (a x) := ∑ I ∈ range NE, dm a I * EF I x
  have H2 : HI (fun x => V0 x * cmb c x ^ 2 - 1 / par 4 * (V1 x * cmb c x - ∑ a ∈ range NC, c a * D a x) ^ 2) (quad NC VR c) := by
    refine (HI.sum (range NC) fun a ha => HI.sum (range NC) fun b hb => ((ESym_hi F 2 (m ha) (m hb)).sub (((ESym_hi F 3 (m ha) (m hb)).add
      (HI.sum (range NE) fun I hI => (((HI.sum (range NE) fun J hJ => (SS_hi F (mem_range.1 hI) (mem_range.1 hJ)).mul (dm b J)).sub
        ((EMat_hi F 1 (mem_range.1 hI) (m hb)).mul 2)).cg (g := fun x => EF I x * (D b x - 2 * V1 x * EF b x)) (b := Sd b I)
          (fun x => by simp only [D, mul_sub, mul_sum, mul_left_comm (EF I x) (dm _ _), Wf, one_ne_zero, if_true, if_false]; ring) rfl).mul (dm a I))).mul (1 / par 4))).mul (c a * c b)).cg (fun x => ?_)
      (sc fun _ _ => sc fun _ _ => by rw [VR]; /-> x✝³ : ℕ;  x✝² : x✝³ < NC;  x✝¹ : ℕ;  x✝ : x✝¹ < NC  ⊢ c x✝³ * (ESym 2 x✝³ x✝¹ - 1 / par 4 * (ESym 3 x✝³ x✝¹ + ∑ I ∈ range NE, dm x✝³ I * Sd x✝¹ I)) * c x✝¹ = c x✝³ * c x✝¹ * (ESym 2 x✝³ x✝¹ - 1 / par 4 * (ESym 3 x✝³ x✝¹ + ∑ i ∈ range NE, dm x✝³ i * Sd x✝¹ i)) -/ ring)
    --> x : Space
    --> ⊢ … = ∑ i ∈ range NC, ∑ i_1 ∈ range NC, c i * c i_1 * (EF i x * (Wf 2 x * EF i_1 x) - 1 / par 4 * (EF i x * (Wf 3 x * EF i_1 x) + ∑ i_2 ∈ range NE, dm i i_2 * (EF i_2 x * (D i_1 x - 2 * V1 x * EF i_1 x))))
    simp only [← mul_assoc (dm _ _), ← sum_mul]
    --> ⊢ … = ∑ x_1 ∈ range NC, ∑ x_2 ∈ range NC, c x_1 * c x_2 * (EF x_1 x * (Wf 2 x * EF x_2 x) - 1 / par 4 * (EF x_1 x * (Wf 3 x * EF x_2 x) + (∑ i ∈ range NE, dm x_1 i * EF i x) * (D x_2 x - 2 * V1 x * EF x_2 x)))
    trans (V0 x - 1 / par 4 * V1 x ^ 2) * (cmb c x * cmb c x) + 2 / par 4 * V1 x * ((∑ a ∈ range NC, c a * D a x) * cmb c x) +
      -1 / par 4 * ((∑ a ∈ range NC, c a * D a x) * ∑ a ∈ range NC, c a * D a x)
    --> ⊢ … = (V0 x - 1 / par 4 * V1 x ^ 2) * (cmb c x * cmb c x) + 2 / par 4 * V1 x * ((∑ a ∈ range NC, c a * D a x) * cmb c x) + -1 / par 4 * ((∑ a ∈ range NC, c a * D a x) * ∑ a ∈ range NC, c a * D a x)
    · ring
    --> ⊢ (V0 x - 1 / par 4 * V1 x ^ 2) * (cmb c x * cmb c x) + 2 / par 4 * V1 x * ((∑ a ∈ range NC, c a * D a x) * cmb c x) + -1 / par 4 * ((∑ a ∈ range NC, c a * D a x) * ∑ a ∈ range NC, c a * D a x) = …
    simp only [cmb, sum_mul_sum]; simp only [mul_sum (range NC), ← sum_add_distrib]
    --> ⊢ ∑ x_1 ∈ range NC, ∑ x_2 ∈ range NC, ((V0 x - 1 / par 4 * V1 x ^ 2) * (c x_1 * EF x_1 x * (c x_2 * EF x_2 x)) + 2 / par 4 * V1 x * (c x_1 * D x_1 x * (c x_2 * EF x_2 x)) + -1 / par 4 * (c x_1 * D x_1 x * (c x_2 * D x_2 x))) = …
    exact sc fun _ _ => sc fun _ _ => by simp only [Wf, Nat.reduceEqDiff, if_true, if_false, D]; /-> x✝³ : ℕ;  x✝² : x✝³ < NC;  x✝¹ : ℕ;  x✝ : x✝¹ < NC  ⊢ (long) -/ ring
  have H3 := (HI.sum (range NC) fun a _ => (HI.sum (range NE) fun I _ => (HI.ip (EF_rapid I) tw.rapid).mul (dm a I)).mul (c a)).mul 2
  --> H3 : HI (fun x => 2 * ∑ i ∈ range NC, c i * ∑ i_1 ∈ range NE, dm i i_1 * (EF i_1 x * w x)) (2 * ∑ i ∈ range NC, c i * ∑ i_1 ∈ range NE, dm i i_1 * ip (EF i_1) w)
  have I := (((H1.add H2).add H3).add (((HI.of (f := gradSq w) (by fun_prop)).mul (0.999997 / 2)).add (HI.of (f := fun x => V2 x * w x ^ 2) (by fun_prop)))).le
    (((HI.of (f := gradSq u) (by fun_prop)).mul (0.999997 / 2)).add (HI.of (f := fun x => (Vall x + par 3) * u x ^ 2) (by fun_prop))) fun x => by
      --> x : Space
      --> ⊢ ∑ i ∈ range NC, c i * (Eb (EF i) (cmb c) x + 2 * Eb (EF i) w x) + (V0 x * cmb c x ^ 2 - 1 / par 4 * (V1 x * cmb c x - ∑ a ∈ range NC, c a * D a x) ^ 2) + 2 * ∑ i ∈ range NC, c i * ∑ i_1 ∈ range NE, dm i i_1 * (EF i_1 x * w x) + (0.999997 / 2 * gradSq w x + V2 x * w x ^ 2) ≤ 0.999997 / 2 * gradSq u x + (Vall x + par 3) * u x ^ 2
      have p0 (k) : pd (unit k) (cmb c) x = ∑ a ∈ range NC, c a * pd (unit k) (EF a) x := by unfold cmb; rw [pd_sum _ (d0 x)]; /-> ⊢ ∑ i ∈ range NC, pd (unit k) (fun x => c i * EF i x) x = ∑ a ∈ range NC, c a * pd (unit k) (EF a) x -/ simp only [pd_const_mul]
      have p1 (k) : pd (unit k) u x = pd (unit k) (cmb c) x + pd (unit k) w x := by
        rw [hw, pd_sub (hu.smooth.differentiable (by simp) x) (g := cmb c) (DifferentiableAt.fun_sum (d0 x))]; /-> ⊢ pd (unit k) u x = pd (unit k) (cmb c) x + (pd (unit k) u x - pd (unit k) (cmb c) x) -/ ring
      have b (g) : ∑ a ∈ range NC, c a * Eb (EF a) g x = Eb (cmb c) g x := by
        simp only [Eb, Fin.sum_univ_three, p0]; simp only [cmb, sum_mul, ← sum_add_distrib, mul_sum]; exact sc fun _ _ => by ring
      have d : ∑ a ∈ range NC, c a * ∑ I ∈ range NE, dm a I * (EF I x * w x) = (∑ a ∈ range NC, c a * D a x) * w x := by simp only [D, sum_mul, mul_assoc]
      simp only [mul_add (c _), sum_add_distrib, mul_left_comm (c _) 2, ← mul_sum, b, d]
      --> ⊢ Eb (cmb c) (cmb c) x + 2 * Eb (cmb c) w x + … + 2 * ((∑ a ∈ range NC, c a * D a x) * w x) + … ≤ …
      generalize ∑ a ∈ range NC, c a * D a x = d
      --> d : ℝ  ⊢ … + (V0 x * cmb c x ^ 2 - 1 / par 4 * (V1 x * cmb c x - d) ^ 2) + 2 * (d * w x) + … ≤ …
      have s := V_split F R x (cmb c x) (w x)
      --> s : V0 x * cmb c x ^ 2 + 2 * V1 x * (cmb c x * w x) + (V2 x + par 4) * w x ^ 2 ≤ Vall x * (cmb c x + w x) ^ 2 + par 3 * w x ^ 2
      have q : 0 ≤ 1 / par 4 * (V1 x * cmb c x - d) ^ 2 + 2 * (V1 x * cmb c x - d) * w x + par 4 * w x ^ 2 := by
        have := F.1.1
        --> this : 0 < par 4
        exact (show 0 ≤ (V1 x * cmb c x - d + par 4 * w x) ^ 2 / par 4 by positivity).trans_eq (by field_simp; /-> ⊢ (V1 x * cmb c x - d + par 4 * w x) ^ 2 = (V1 x * cmb c x - d) * (V1 x * cmb c x - d + par 4 * w x * 2) + par 4 ^ 2 * w x ^ 2 -/ ring)
      simp only [Eb, gradSq, Fin.sum_univ_three, p1, show u x = cmb c x + w x by rw [hw]; /-> ⊢ u x = cmb c x + (fun x => u x - cmb c x) x -/ ring]
      linarith
  --> I : ∑ i ∈ range NC, c i * (ff i (cmb c) + 2 * ff i w) + quad NC VR c + 2 * ∑ i ∈ range NC, c i * ∑ i_1 ∈ range NE, dm i i_1 * ip (EF i_1) w + ((0.999997 / 2 * ∫ (x : Space), gradSq w x) + ∫ (x : Space), V2 x * w x ^ 2) ≤ (0.999997 / 2 * ∫ (x : Space), gradSq u x) + ∫ (x : Space), (Vall x + par 3) * u x ^ 2
  rw [dm_sum F c tw.rapid z, show ∑ a ∈ range NC, c a * (ff a (cmb c) + 2 * ff a w) = quad NC EM c from
    sc fun a ha => by simp only [z a ha, e0 a ha, mul_zero, add_zero, mul_sum, mul_assoc]] at I
  --> I : quad NC EM c + quad NC VR c + 2 * (∑ A ∈ range 5, ∑ l ∈ range (nL A), ∑ k ∈ range (2 * l + 1), ∑ p ∈ range (npr A l), ∑ q ∈ range (npr A l), (gp A l k w p * if p < nE A l then La A l p q else 0) * gp A l k (cmb c) q - ∑ i ∈ range NH, ip (cmb (Ph i)) (cmb c) * ip (cmb (Ph i)) w) + … ≤ …
  have T := atoms_le F R tw fun A l k => gp A l k (cmb c)
  --> T : ∑ A ∈ range 5, ∑ l ∈ range (nL A), ∑ k ∈ range (2 * l + 1), radQ A l (gp A l k (cmb c)) (gp A l k w) ≤ (0.999997 / 2 * ∫ (x : Space), gradSq w x) + ∫ (x : Space), V2 x * w x ^ 2
  rw [sc fun A hA => sc fun l hl => sc fun k hk => show radQ A l _ _ = quad NC (fun a b => 2 * Rdot a b (bo A l + k * npr A l) (npos A l) - Rdot a b (bo A l + k * npr A l) (npr A l)) c -
      quad (npr A l) (om A l) (gp A l k u) - 2 * ∑ p ∈ range (npr A l), ∑ q ∈ range (npr A l), gp A l k w p * (if p < nE A l then La A l p q else 0) * gp A l k (cmb c) q by
    obtain ⟨n1, n2, n3⟩ := (F4 A hA).2 l hl
    --> n1 : npos A l ≤ npr A l;  n2 : nE A l ≤ npr A l;  n3 : nch A l + nch A l ≤ nE A l
    rw [radQ, sum_eq_zero (s := range (nch A l)) fun p hp => by
      --> p : ℕ;  hp : p ∈ range (nch A l)
      --> ⊢ pen A l p * (∑ p_1 ∈ range (npr A l), fcc A l p p_1 * gp A l k w p_1) ^ 2 = 0
      have hp := mem_range.1 hp
      --> hp : p < nch A l
      obtain ⟨-, a, e⟩ := F5 A hA l hl k hk p (by omega)
      --> a : nch A l ≤ p ∨ enc A l k p < NC
      --> e : iA (enc A l k p) = A ∧ il (enc A l k p) = l ∧ ik (enc A l k p) = k ∧ ipp (enc A l k p) = p
      have a := a.resolve_left (by omega)
      --> a : enc A l k p < NC
      have := z _ a
      --> this : ff (enc A l k p) w = 0
      simp only [ff, EF, (F7 _ a).1, (F7 _ a).2.1, (F7 _ a).2.2.1, (F7 _ a).2.2.2.1, e] at this
      --> this : fal l (ex (pe A l p)) * ip (ob (pos A) (prim A l p) l k) w - fbe (ex (pe A l p)) * ip (ob (pos A) (prim A l (nch A l + p)) l k) w = 0
      simp only [fcc, sub_mul, ite_mul, zero_mul, sum_sub_distrib, sum_ite_eq, mem_range, show p < npr A l by omega, show nch A l + p < npr A l by omega, if_true, gp, this]; simp, sub_zero]
    --> ⊢ (rowQ A l (gp A l k (cmb c)) - quad (npr A l) (om A l) fun p => gp A l k (cmb c) p + gp A l k w p) - … = quad NC (fun a b => 2 * Rdot a b (bo A l + k * npr A l) (npos A l) - Rdot a b (bo A l + k * npr A l) (npr A l)) c - quad (npr A l) (om A l) (gp A l k u) - 2 * ∑ p ∈ range (npr A l), ∑ q ∈ range (npr A l), (gp A l k w p * if p < nE A l then La A l p q else 0) * gp A l k (cmb c) q
    congr 2
    --> ⊢ rowQ A l (gp A l k (cmb c)) = …
    · have r (n) (hn : n ≤ npr A l) : quad NC (fun a b => Rdot a b (bo A l + k * npr A l) n) c = ∑ r ∈ range n, (∑ p ∈ range (npr A l), row A l r p * gp A l k (cmb c) p) ^ 2 := by
        simp only [Rdot, quad_sum, quad_out, ← sq]; refine sc fun r hr => ?_
        --> r : ℕ;  hr : r < n  ⊢ (∑ i ∈ range NC, RT i (bo A l + k * npr A l + r) * c i) ^ 2 = …
        have e := (F6 A hA l hl k hk r (by omega)).2.2.2; rw [bi] at e
        --> e : bd (bo A l + k * npr A l + r) 0 = A ∧ bd (bo A l + k * npr A l + r) 1 = l ∧ bd (bo A l + k * npr A l + r) 2 = k ∧ bd (bo A l + k * npr A l + r) 3 = r
        congr 1; simp only [RT, e, sum_mul]; rw [sum_comm]; refine sc fun p hp => ?_
        --> p : ℕ;  hp : p < npr A l
        --> ⊢ ∑ x ∈ range NC, row A l r p * BT x (bi A l k p) * c x = row A l r p * gp A l k (cmb c) p
        rw [gp_cmb F hA hl hk hp, mul_sum]; /-> ⊢ … = ∑ i ∈ range NC, row A l r p * (c i * BT i (bi A l k p)) -/ exact sc fun _ _ => by ring
      rw [quad_sub, quad_mul, r _ n1, r _ le_rfl, rowQ]
    --> ⊢ (quad (npr A l) (om A l) fun p => gp A l k (cmb c) p + gp A l k w p) = quad (npr A l) (om A l) (gp A l k u)
    · congr 1; ext p; exact (add ((prim_good _ _ _).ob _ _ _)).symm] at T
  --> T : ∑ i ∈ range 5, ∑ i_1 ∈ range (nL i), ∑ i_2 ∈ range (2 * i_1 + 1), (quad NC (fun a b => 2 * Rdot a b (bo i i_1 + i_2 * npr i i_1) (npos i i_1) - Rdot a b (bo i i_1 + i_2 * npr i i_1) (npr i i_1)) c - quad (npr i i_1) (om i i_1) (gp i i_1 i_2 u) - 2 * ∑ p ∈ range (npr i i_1), ∑ q ∈ range (npr i i_1), (gp i i_1 i_2 w p * if p < nE i i_1 then La i i_1 p q else 0) * gp i i_1 i_2 (cmb c) q) ≤ …
  simp only [sum_sub_distrib, ← mul_sum _ _ (2 : ℝ)] at T
  --> T : ∑ x ∈ range 5, ∑ x_1 ∈ range (nL x), ∑ x_2 ∈ range (2 * x_1 + 1), quad NC (fun a b => 2 * Rdot a b (bo x x_1 + x_2 * npr x x_1) (npos x x_1) - Rdot a b (bo x x_1 + x_2 * npr x x_1) (npr x x_1)) c - ∑ x ∈ range 5, ∑ x_1 ∈ range (nL x), ∑ x_2 ∈ range (2 * x_1 + 1), quad (npr x x_1) (om x x_1) (gp x x_1 x_2 u) - 2 * ∑ i ∈ range 5, ∑ i_1 ∈ range (nL i), ∑ i_2 ∈ range (2 * i_1 + 1), … ≤ …
  have rw' (a b) : (if b ≤ a then RW a b else RW b a) = RW0 a b := by
    unfold RW; split_ifs
    --> h✝ : b ≤ a  ⊢ RW0 a b = RW0 a b
    · rfl
    --> h✝¹ : ¬b ≤ a;  h✝ : a ≤ b  ⊢ RW0 b a = RW0 a b
    · simp only [RW0, Rdot, mul_comm (RT b _)]
    --> h✝¹ : ¬b ≤ a;  h✝ : ¬a ≤ b  ⊢ 0 = RW0 a b
    · omega
  have P : 0 ≤ quad NC (fun a b => GM a b) c := F9 c
  simp only [GM, rw', quad_add, RW0, quad_sum, quad_out] at P
  --> P : 0 ≤ quad NC EM c + quad NC VR c + ∑ x ∈ range NH, (∑ i ∈ range NC, hmat x i * c i) * ∑ i ∈ range NC, hmat x i * c i + ∑ x ∈ range 5, ∑ x_1 ∈ range (nL x), ∑ a ∈ range (2 * x_1 + 1), quad NC (fun i j => 2 * Rdot i j (bo x x_1 + a * npr x x_1) (npos x x_1) - Rdot i j (bo x x_1 + a * npr x x_1) (npr x x_1)) c
  have N : ∑ i ∈ range NH, ((∑ a ∈ range NC, hmat i a * c a) * (∑ a ∈ range NC, hmat i a * c a) + 2 * (ip (cmb (Ph i)) (cmb c) * ip (cmb (Ph i)) w)) ≤ ∑ i ∈ range NH, ip (cmb (Ph i)) u ^ 2 :=
    sle fun i _ => by simp only [mul_comm (hmat _ _), ← ip_Ph F, add (cmb_rapid _)]; /-> i : ℕ;  x✝ : i < NH  ⊢ ip (cmb (Ph i)) (cmb c) * ip (cmb (Ph i)) (cmb c) + 2 * (ip (cmb (Ph i)) (cmb c) * ip (cmb (Ph i)) w) ≤ (ip (cmb (Ph i)) (cmb c) + ip (cmb (Ph i)) w) ^ 2 -/ nlinarith only [sq_nonneg (ip (cmb (Ph i)) w)]
  rw [sum_add_distrib, ← mul_sum] at N
  --> N : ∑ x ∈ range NH, (∑ a ∈ range NC, hmat x a * c a) * ∑ a ∈ range NC, hmat x a * c a + 2 * ∑ i ∈ range NH, ip (cmb (Ph i)) (cmb c) * ip (cmb (Ph i)) w ≤ …
  linarith

theorem lower (R : Rad.Facts) (K : Ke.Facts) (T : At.Facts) (O : Od.Facts) : Elow ≤ quantity := by
  rw [quantity_eq, sys_regular.le_groundEnergy_iff_states]
  --> ⊢ ∀ (ψ : (Fin 28 → Space) → ℝ), Sys.IsState ψ → Elow ≤ Sys.energy ψ
  rintro ψ ⟨h1, h2, h3, h4⟩
  --> ψ : (Fin 28 → Space) → ℝ;  h1 : ContDiff ℝ (↑⊤) ψ;  h2 : HasCompactSupport ψ;  h3 : Sys.Allowed ψ
  --> h4 : ∫ (x : Fin 28 → Space), ψ x ^ 2 = 1
  have ht : Test ψ := ⟨h1, h2⟩
  have hψ : St ψ := ⟨ht, h3, h4⟩
  clear h1 h2
  obtain ⟨c, hc⟩ := pair_le K
  --> c : ℕ → ℕ → ℕ → ℕ → ℝ
  --> hc : ∀ (x : Config 28), (∀ (i j : Fin 28), i ≠ j → x i ≠ x j) → ∑ i, (∑ h ∈ range nHa, hx h * GV (hv h) (x i) + ∑ A ∈ range 5, JA A ‖x i - pos A‖) + (∑ A ∈ range 5, ∑ L ∈ range (nL A), ∑ m ∈ range (nm A L), ∑ M ∈ range (2 * L + 1), (∑ i, ob (pos A) (Xm A L m) L M (x i) - c A L m M) ^ 2) / 2 - (cHg / 2 + cHa / 2 + 14 * ∑ k ∈ range nG, gw k + 378 * par 2) ≤ ∑ i, ∑ j < i, yuk ‖x i - x j‖
  have va := Vall_rapid
  --> va : Rapid Vall
  obtain ⟨V, hV⟩ : ∃ V : Space → ℝ, V = fun y => Vall y + par 3 - ∑ A ∈ range 5, nucZ A * 0.00000001 * (1 / ‖y - pos A‖ ^ 2) := ⟨_, rfl⟩
  have wV : Weight V := by rw [hV]; /-> ⊢ Weight fun y => Vall y + par 3 - ∑ A ∈ range 5, nucZ A * 1e-8 * (1 / ‖y - pos A‖ ^ 2) -/ fun_prop
  have L1 : Lift ψ (fun u => ∫ y, gradSq u y) (∑ i, ∫ x, gradSqOf i ψ x) := ⟨_, fun i => by simpa using lifts_gradSq ht i (w := fun _ => 1) (by fun_prop), rfl⟩
  have L2 : Lift ψ (fun u => ∫ y, V y * u y ^ 2) (∑ i, ∫ x, V (x i) * ψ x ^ 2) := ⟨_, fun i => (Slice.one i).lifts_mean ht.rapid wV, rfl⟩
  have D := ((((L1.mul (1 / 2)).add L2).dom.add (Dom.sum (range 5) fun A hA => dom_atom T hψ (mem_range.1 hA) (c A))).add
    (Dom.sum (range NH) fun i _ => dom_pauli hψ (cmb_rapid (Ph i)))).nonneg (fun u hu => by
      --> u : Space → ℝ;  hu : Test u
      --> ⊢ 0 ≤ ((1 / 2 * ∫ (y : Space), gradSq u y) + ∫ (y : Space), V y * u y ^ 2) + ∑ i ∈ range 5, ∑ l ∈ range (nL i), ∑ k ∈ range (2 * l + 1), quad (npr i l) (om i l) (gp i l k u) + ∑ i ∈ range NH, ip (cmb (Ph i)) u ^ 2
      have e := (((HI.of (f := fun x => (Vall x + par 3) * u x ^ 2) (by fun_prop)).sub (HI.sum (range 5) fun A _ =>
        (HI.of (f := fun x => 1 / ‖x - pos A‖ ^ 2 * u x ^ 2) (by fun_prop)).mul (nucZ A * 0.00000001))).cg (g := fun y => V y * u y ^ 2)
          (fun x => by simp only [hV, sub_mul, sum_mul, mul_assoc]) rfl).2
      --> e : ∫ (x : Space), (fun y => V y * u y ^ 2) x = (∫ (x : Space), (Vall x + par 3) * u x ^ 2) - ∑ i ∈ range 5, nucZ i * 1e-8 * ∫ (x : Space), 1 / ‖x - pos i‖ ^ 2 * u x ^ 2
      have h := sle (n := 5) fun A _ => mul_le_mul_of_nonneg_left (hardy hu (pos A)) (show 0 ≤ nucZ A * 0.00000001 by linarith [nucZ_pos A])
      --> h : ∑ i ∈ range 5, nucZ i * 1e-8 * ∫ (x : Space), 1 / ‖x - pos i‖ ^ 2 * u x ^ 2 ≤ ∑ i ∈ range 5, nucZ i * 1e-8 * (4 * ∫ (x : Space), gradSq u x)
      rw [← sum_mul, ← sum_mul, nucZ_sum] at h
      --> h : … ≤ 28 * 1e-8 * (4 * ∫ (x : Space), gradSq u x)
      have g : 0 ≤ ∫ x, gradSq u x := integral_nonneg fun x => by unfold gradSq; /-> x : Space  ⊢ 0 x ≤ ∑ k, pd (unit k) u x ^ 2 -/ positivity
      linarith [one_body F R hu]) hψ
  --> D : 0 ≤ ((1 / 2 * ∑ i, ∫ (x : Config 28), gradSqOf i ψ x) + ∑ i, ∫ (x : Fin 28 → Space), V (x i) * ψ x ^ 2) + ∑ i ∈ range 5, (Var ψ (c i) i / 2 + cAt i) + ∑ i ∈ range NH, 2 * ip (cmb (Ph i)) (cmb (Ph i))
  have one (y : Space) : V y - (par 3 + ∑ A ∈ range 5, (dV A + nucZ A * par 0)) ≤
      (∑ h ∈ range nHa, hx h * GV (hv h) y + ∑ A ∈ range 5, JA A ‖y - pos A‖) + -∑ A ∈ range 5, nucZ A * yuk ‖y - pos A‖ := by
    have a := sle (n := 5) fun A hA => show nucZ A * yuk ‖y - pos A‖ - (dV A + nucZ A * par 0) - nucZ A * 0.00000001 * (1 / ‖y - pos A‖ ^ 2) - JA A ‖y - pos A‖ ≤
        ∑ v ∈ range nVT, (if vp v = A then -vd v else 0) * tm 0 (ex (ve v)) ‖y - pos A‖ by
      have p := V_le R hA (norm_nonneg (y - pos A))
      --> p : -dV A ≤ JA A ‖y - pos A‖ + ∑ k ∈ range nU, -nucZ A * uw k * tm 0 (ex (ue k)) ‖y - pos A‖ + ∑ v ∈ range nVT, (if vp v = A then -vd v else 0) * tm 0 (ex (ve v)) ‖y - pos A‖
      rw [sc (n := nU) (g := fun k => -nucZ A * (uw k * exp (-ex (ue k) * ‖y - pos A‖ ^ 2))) fun _ _ => by rw [tm]; ring, ← mul_sum] at p
      --> p : -dV A ≤ JA A ‖y - pos A‖ + -nucZ A * ∑ i ∈ range nU, uw i * rexp (-ex (ue i) * ‖y - pos A‖ ^ 2) + …
      linear_combination p + mul_le_mul_of_nonneg_left (yuk_upper O (norm_nonneg (y - pos A))) (nucZ_pos A).le
    --> a : ∑ i ∈ range 5, (nucZ i * yuk ‖y - pos i‖ - (dV i + nucZ i * par 0) - nucZ i * 1e-8 * (1 / ‖y - pos i‖ ^ 2) - JA i ‖y - pos i‖) ≤ ∑ i ∈ range 5, ∑ v ∈ range nVT, (if vp v = i then -vd v else 0) * tm 0 (ex (ve v)) ‖y - pos i‖
    have b : ∑ A ∈ range 5, ∑ v ∈ range nVT, (if vp v = A then -vd v else 0) * tm 0 (ex (ve v)) ‖y - pos A‖ = ∑ h ∈ range nHa, hx h * GV (hv h) y - Vall y := by
      simp only [Vall, vc, add_mul, sum_add_distrib, sum_mul, ite_mul, zero_mul]
      --> ⊢ (∑ x ∈ range 5, ∑ x_1 ∈ range nVT, if vp x_1 = x then -vd x_1 * tm 0 (ex (ve x_1)) ‖y - pos x‖ else 0) = ∑ h ∈ range nHa, hx h * GV (hv h) y - ((∑ x ∈ range nVT, ∑ x_1 ∈ range nHa, if hv x_1 = x then hx x_1 * GV x y else 0) + ∑ x ∈ range nVT, vd x * GV x y)
      rw [scat fun h hh => F.1.2.2.2.2 h (mem_range.1 hh), sub_add_cancel_left, ← sum_neg_distrib, sum_comm]; refine sc fun v hv => ?_
      --> v : ℕ;  hv : v < nVT
      --> ⊢ (∑ x ∈ range 5, if vp v = x then -vd v * tm 0 (ex (ve v)) ‖y - pos x‖ else 0) = -(vd v * GV v y)
      simp only [sum_ite_eq, mem_range]; split_ifs with p
      --> p : vp v < 5  ⊢ -vd v * tm 0 (ex (ve v)) ‖y - pos (vp v)‖ = -(vd v * GV v y)
      · simp [GV, gs, tm, cpos_eq p]
      --> p : ¬vp v < 5  ⊢ 0 = -(vd v * GV v y)
      · simp [((F.2.1 v hv).2.resolve_left p).2.1]
    simp only [sum_sub_distrib, b] at a
    --> a : ∑ x ∈ range 5, nucZ x * yuk ‖y - pos x‖ - ∑ x ∈ range 5, (dV x + nucZ x * par 0) - ∑ x ∈ range 5, nucZ x * 1e-8 * (1 / ‖y - pos x‖ ^ 2) - ∑ x ∈ range 5, JA x ‖y - pos x‖ ≤ ∑ h ∈ range nHa, hx h * GV (hv h) y - Vall y
    simp only [hV]; /-> ⊢ Vall y + par 3 - ∑ A ∈ range 5, nucZ A * 1e-8 * (1 / ‖y - pos A‖ ^ 2) - … ≤ … -/ linarith
  have IX (A L m M) : Integrable fun x : Config 28 => (∑ i, ob (pos A) (Xm A L m) L M (x i) - c A L m M) ^ 2 * ψ x ^ 2 := by
    have := ((Xm_good A L m).ob (pos A) L M).slow; generalize ob (pos A) (Xm A L m) L M = X at *; /-> X : Space → ℝ;  this : Slow X  ⊢ Integrable (fun x => (∑ i, X (x i) - c A L m M) ^ 2 * ψ x ^ 2) volume -/ fun_prop
  have wp := sys_regular.weight
  --> wp : Weight Sys.potential
  obtain ⟨e, he⟩ : ∃ e, e = Enuc - (cHg / 2 + cHa / 2 + 14 * ∑ k ∈ range nG, gw k + 378 * par 2) - 28 * (par 3 + ∑ A ∈ range 5, (dV A + nucZ A * par 0)) := ⟨_, rfl⟩
  have S {f : ℕ → Config 28 → ℝ} {z : ℕ → ℝ} (n) (h : ∀ i, Integrable (fun x => f i x * ψ x ^ 2) ∧ ∫ x, f i x * ψ x ^ 2 = z i) :
      Integrable (fun x => (∑ i ∈ range n, f i x) * ψ x ^ 2) ∧ ∫ x, (∑ i ∈ range n, f i x) * ψ x ^ 2 = ∑ i ∈ range n, z i := by
    simp only [sum_mul]; /-> ⊢ Integrable (fun x => ∑ i ∈ range n, f i x * ψ x ^ 2) volume ∧ ∫ (x : Config 28), ∑ i ∈ range n, f i x * ψ x ^ 2 = ∑ i ∈ range n, z i -/ exact ⟨integrable_finsetSum _ fun i _ => (h i).1, (integral_finsetSum _ fun i _ => (h i).1).trans (sc fun i _ => (h i).2)⟩
  obtain ⟨i1, i2⟩ := S 5 fun A => S (nL A) fun L => S (nm A L) fun m => S (2 * L + 1) fun M => ⟨IX A L m M, rfl⟩
  --> i1 : Integrable (fun x => (∑ i ∈ range 5, ∑ i_1 ∈ range (nL i), ∑ i_2 ∈ range (nm i i_1), ∑ i_3 ∈ range (2 * i_1 + 1), (∑ i_4, ob (pos i) (Xm i i_1 i_2) i_1 i_3 (x i_4) - c i i_1 i_2 i_3) ^ 2) * ψ x ^ 2) volume
  --> i2 : ∫ (x : Config 28), (∑ i ∈ range 5, ∑ i_1 ∈ range (nL i), ∑ i_2 ∈ range (nm i i_1), ∑ i_3 ∈ range (2 * i_1 + 1), (∑ i_4, ob (pos i) (Xm i i_1 i_2) i_1 i_3 (x i_4) - c i i_1 i_2 i_3) ^ 2) * ψ x ^ 2 = ∑ i ∈ range 5, ∑ i_1 ∈ range (nL i), ∑ i_2 ∈ range (nm i i_1), ∑ i_3 ∈ range (2 * i_1 + 1), ∫ (x : Config 28), (∑ i_4, ob (pos i) (Xm i i_1 i_2) i_1 i_3 (x i_4) - c i i_1 i_2 i_3) ^ 2 * ψ x ^ 2
  have i3 : Integrable fun x : Config 28 => ∑ i, V (x i) * ψ x ^ 2 + e * ψ x ^ 2 := by fun_prop
  have I := integral_mono_ae ((i1.div_const 2).fun_add i3) (g := fun x => Sys.potential x * ψ x ^ 2) (by fun_prop) (by
    --> ⊢ (fun i => (∑ i_1 ∈ range 5, ∑ i_2 ∈ range (nL i_1), ∑ i_3 ∈ range (nm i_1 i_2), ∑ i_4 ∈ range (2 * i_2 + 1), (∑ i_5, ob (pos i_1) (Xm i_1 i_2 i_3) i_2 i_4 (i i_5) - c i_1 i_2 i_3 i_4) ^ 2) * ψ i ^ 2 / 2 + (∑ i_1, V (i i_1) * ψ i ^ 2 + e * ψ i ^ 2)) ≤ᵐ[volume] fun x => Sys.potential x * ψ x ^ 2
    filter_upwards [ae_distinct] with x hx
    --> x : Fin 28 → Space;  hx : ∀ (i j : Fin 28), i ≠ j → x i ≠ x j
    --> ⊢ (∑ i ∈ range 5, ∑ i_1 ∈ range (nL i), ∑ i_2 ∈ range (nm i i_1), ∑ i_3 ∈ range (2 * i_1 + 1), (∑ i_4, ob (pos i) (Xm i i_1 i_2) i_1 i_3 (x i_4) - c i i_1 i_2 i_3) ^ 2) * ψ x ^ 2 / 2 + (∑ i, V (x i) * ψ x ^ 2 + e * ψ x ^ 2) ≤ Sys.potential x * ψ x ^ 2
    rw [← sum_mul, ← add_mul, mul_div_right_comm, ← add_mul]; refine mul_le_mul_of_nonneg_right ?_ (sq_nonneg _)
    --> ⊢ … / 2 + (∑ i, V (x i) + e) ≤ Sys.potential x
    have a := sum_le_sum (s := univ) fun i _ => one (x i)
    --> a : ∑ i, (V (x i) - (par 3 + ∑ A ∈ range 5, (dV A + nucZ A * par 0))) ≤ ∑ i, (∑ h ∈ range nHa, Numerics.hx h * GV (hv h) (x i) + ∑ A ∈ range 5, JA A ‖x i - pos A‖ + -∑ A ∈ range 5, nucZ A * yuk ‖x i - pos A‖)
    rw [sum_sub_distrib, sum_const, sum_add_distrib (s := univ)] at a
    --> a : ∑ x_1, V (x x_1) - #univ • … ≤ ∑ x_1, (∑ h ∈ range nHa, Numerics.hx h * GV (hv h) (x x_1) + ∑ A ∈ range 5, JA A ‖x x_1 - pos A‖) + ∑ x_1, -∑ A ∈ range 5, nucZ A * yuk ‖x x_1 - pos A‖
    simp only [card_univ, Fintype.card_fin, nsmul_eq_mul, Nat.cast_ofNat] at a
    --> a : ∑ x_1, V (x x_1) - 28 * … ≤ …
    rw [pot_eq]; /-> ⊢ … ≤ Enuc + ∑ i, -∑ A ∈ range 5, nucZ A * yuk ‖x i - pos A‖ + ∑ i, ∑ j < i, yuk ‖x i - x j‖ -/ linarith [hc x hx])
  --> I : ∫ (x : Fin 28 → Space), (∑ i ∈ range 5, ∑ i_1 ∈ range (nL i), ∑ i_2 ∈ range (nm i i_1), ∑ i_3 ∈ range (2 * i_1 + 1), (∑ i_4, ob (pos i) (Xm i i_1 i_2) i_1 i_3 (x i_4) - c i i_1 i_2 i_3) ^ 2) * ψ x ^ 2 / 2 + (∑ i, V (x i) * ψ x ^ 2 + e * ψ x ^ 2) ≤ ∫ (x : Fin 28 → Space), Sys.potential x * ψ x ^ 2
  rw [integral_add (i1.div_const 2) i3, integral_div, i2, integral_add (by fun_prop) (by fun_prop), integral_const_mul, h4, integral_finsetSum _ fun _ _ => by fun_prop] at I
  --> I : (∑ i ∈ range 5, ∑ i_1 ∈ range (nL i), ∑ i_2 ∈ range (nm i i_1), ∑ i_3 ∈ range (2 * i_1 + 1), ∫ (x : Config 28), … * ψ x ^ 2) / 2 + ((∑ i, ∫ (a : Config 28), V (a i) * ψ a ^ 2) + e * 1) ≤ …
  rw [energy_eq wp ht.trial, Elow, ← he]
  --> ⊢ e - ∑ A ∈ range 5, cAt A - ∑ i ∈ range NH, 2 * ∑ a ∈ range NC, Ph i a * hmat i a ≤ ∑ i, (∫ (x : Config 28), gradSqOf i ψ x) / (2 * Sys.mass i) + ∫ (x : Fin 28 → Space), Sys.potential x * ψ x ^ 2
  simp only [sum_add_distrib, ← sum_div, Var, ip_Ph F] at D
  --> D : 0 ≤ … + ((∑ i ∈ range 5, ∑ L ∈ range (nL i), ∑ m ∈ range (nm i L), ∑ M ∈ range (2 * L + 1), ∫ (x : Config 28), (∑ i_1, ob (pos i) (Xm i L m) L M (x i_1) - c i L m M) ^ 2 * ψ x ^ 2) / 2 + ∑ x ∈ range 5, cAt x) + ∑ x ∈ range NH, 2 * ∑ a ∈ range NC, Ph x a * hmat x a
  simp only [show ∀ i, Sys.mass i = 1 from fun _ => rfl, ← sum_div]; /-> ⊢ … ≤ (∑ i, ∫ (x : Config 28), gradSqOf i ψ x) / (2 * 1) + … -/ linarith
end
end W
end
end

-- Module Main
def Main.Facts : Prop :=
  ((-(327.956082 : ℝ)) ≤ Numerics.«Elow») ∧
  (Numerics.«Eup» < (-(321.047384 : ℝ))) ∧
  True
theorem Facts.Od (h : _root_.Facts) : Od.Facts :=
  ⟨h.1, h.2.1, h.2.2.1, trivial⟩
theorem Facts.Ui (h : _root_.Facts) : Ui.Facts := …  -- left out, as it's much like another proof
theorem Facts.At (h : _root_.Facts) : At.Facts := …  -- left out, as it's much like another proof
theorem Facts.Ke (h : _root_.Facts) : Ke.Facts := …  -- left out, as it's much like another proof
theorem Facts.Rad (h : _root_.Facts) : Rad.Facts := …  -- left out, as it's much like another proof
theorem Facts.Gl (h : _root_.Facts) : Gl.Facts :=
  ⟨h.2.2.2.2.2.2.2.2.2.2.2.2.2.2.2.2.2.2.2.2.2.2.2.2.2.2.2.2.2.2.1, h.2.2.2.2.2.2.2.2.2.2.2.2.2.2.2.2.2.2.2.2.2.2.2.2.2.2.2.2.2.2.2.1, h.2.2.2.2.2.2.2.2.2.2.2.2.2.2.2.2.2.2.2.2.2.2.2.2.2.2.2.2.2.2.2.2.1, h.2.2.2.2.2.2.2.2.2.2.2.2.2.2.2.2.2.2.2.2.2.2.2.2.2.2.2.2.2.2.2.2.2.1, h.2.2.2.2.2.2.2.2.2.2.2.2.2.2.2.2.2.2.2.2.2.2.2.2.2.2.2.2.2.2.2.2.2.2.1, h.2.2.2.2.2.2.2.2.2.2.2.2.2.2.2.2.2.2.2.2.2.2.2.2.2.2.2.2.2.2.2.2.2.2.2.1, h.2.2.2.2.2.2.2.2.2.2.2.2.2.2.2.2.2.2.2.2.2.2.2.2.2.2.2.2.2.2.2.2.2.2.2.2.1, h.2.2.2.2.2.2.2.2.2.2.2.2.2.2.2.2.2.2.2.2.2.2.2.2.2.2.2.2.2.2.2.2.2.2.2.2.2.1, h.2.2.2.2.2.2.2.2.2.2.2.2.2.2.2.2.2.2.2.2.2.2.2.2.2.2.2.2.2.2.2.2.2.2.2.2.2.2.1, trivial⟩
theorem Facts.Main (h : _root_.Facts) : Main.Facts := …  -- left out, as it's much like another proof
section
theorem main : Facts → Claim (-327.956082) ∧ ¬Claim (-321.047384) := fun h =>
  ⟨le_trans h.Main.1 (W.lower h.Gl h.Rad h.Ke h.At h.Od), not_le.2 (lt_of_le_of_lt (W.upper h.Ui h.Od) h.Main.2.1)⟩
end
```
